# Cr²⁰⁺: spin 2: bounds proved in Lean

## Problem

I want rigorous lower and upper bounds on the lowest energy, in hartree, of the chromium ion Cr²⁰⁺, among states with all its electrons' spins parallel. The Hamiltonian is the nonrelativistic Coulomb one, with a fixed point nucleus.

## Result

The exact value is between -479.010674069 and -479.010662609. The bounds differ by 2.4e-8 of the size of the lower one.

## The claim in Lean 4

```lean
import Mathlib

open MeasureTheory

abbrev Space := EuclideanSpace ℝ (Fin 3)

/-- `N` quantum particles: their masses, their potential energy, and a condition on their wave function. -/
structure Particles (N : ℕ) where
  mass : Fin N → ℝ
  potential : (Fin N → Space) → ℝ
  Allowed : ((Fin N → Space) → ℝ) → Prop

def Particles.IsState {N : ℕ} (S : Particles N) (ψ : (Fin N → Space) → ℝ) : Prop :=
  ContDiff ℝ (⊤ : ℕ∞) ψ ∧ HasCompactSupport ψ ∧ S.Allowed ψ ∧ ∫ x, ψ x ^ 2 = 1

noncomputable def kinetic {N : ℕ} (mass : Fin N → ℝ) (ψ : (Fin N → Space) → ℝ)
    (x : Fin N → Space) : ℝ :=
  ∑ i, ∑ k, fderiv ℝ ψ x (Pi.single i (EuclideanSpace.single k 1)) ^ 2 / (2 * mass i)

noncomputable def Particles.energy {N : ℕ} (S : Particles N) (ψ : (Fin N → Space) → ℝ) : ℝ :=
  ∫ x, (kinetic S.mass ψ x + S.potential x * ψ x ^ 2)

noncomputable def Particles.groundEnergy {N : ℕ} (S : Particles N) : ℝ :=
  sInf (S.energy '' {ψ | S.IsState ψ})

/-- The Pauli principle for electrons, of which the first `up` have spin up and the rest spin down. -/
def Pauli {N : ℕ} (up : ℕ) (ψ : (Fin N → Space) → ℝ) : Prop :=
  ∀ i j : Fin N, i ≠ j → (i.val < up ↔ j.val < up) → ∀ x, ψ (x ∘ Equiv.swap i j) = -ψ x

/-- The Coulomb energy of electrons at `x`, among nuclei given as (charge, position). -/
noncomputable def coulomb {N : ℕ} (nuclei : List (ℝ × Space)) (x : Fin N → Space) : ℝ :=
  ∑ i, ((∑ j ∈ Finset.Iio i, 1 / ‖x i - x j‖) - (nuclei.map fun n => n.1 / ‖x i - n.2‖).sum)

/-- The Coulomb repulsion of the nuclei, with each pair counted once. -/
noncomputable def nuclearRepulsion : List (ℝ × Space) → ℝ
  | [] => 0
  | n :: rest => (rest.map fun m => n.1 * m.1 / ‖n.2 - m.2‖).sum + nuclearRepulsion rest

/-- `N` electrons, `up` of them with spin up, among fixed nuclei. -/
noncomputable def molecule (N up : ℕ) (nuclei : List (ℝ × Space)) : Particles N where
  mass _ := 1
  potential x := coulomb nuclei x + nuclearRepulsion nuclei
  Allowed := Pauli up

/-- The same particles, with a further condition on their wave function. -/
def Particles.restrict {N : ℕ} (S : Particles N) (P : ((Fin N → Space) → ℝ) → Prop) : Particles N :=
  { S with Allowed := fun ψ => S.Allowed ψ ∧ P ψ }

/-- The same particles, with `V` added to their potential energy. -/
def Particles.perturb {N : ℕ} (S : Particles N) (V : (Fin N → Space) → ℝ) : Particles N :=
  { S with potential := fun x => S.potential x + V x }

/-- The energy levels, by the min-max principle. They are counted from 0, with multiplicity. -/
noncomputable def Particles.level {N : ℕ} (S : Particles N) (k : ℕ) : ℝ :=
  sInf {E | ∃ ψ : Fin (k + 1) → (Fin N → Space) → ℝ, ∀ c : Fin (k + 1) → ℝ, ∑ a, c a ^ 2 = 1 →
    S.IsState (∑ a, c a • ψ a) ∧ S.energy (∑ a, c a • ψ a) ≤ E}

noncomputable def mean {N : ℕ} (f ψ : (Fin N → Space) → ℝ) : ℝ :=
  ∫ x, f x * ψ x ^ 2

/-- The value of `A` in the ground state, or its least value if there are several: the lower limit of
`A ψ` as the energy of `ψ` tends to the lowest. -/
noncomputable def Particles.groundValue {N : ℕ} (S : Particles N) (A : ((Fin N → Space) → ℝ) → ℝ) : ℝ :=
  sSup {a | ∃ ε > 0, ∀ ψ, S.IsState ψ → S.energy ψ ≤ S.groundEnergy + ε → a ≤ A ψ}

noncomputable def nuclei : List (ℝ × Space) :=
  [(24, !₂[0, 0, 0])]

noncomputable def quantity : ℝ :=
  (molecule 4 4 nuclei).groundEnergy

def Claim (bound : ℝ) : Prop :=
  bound ≤ quantity
```

## Numerical facts

These assertions were checked in ball arithmetic. The proof assumes them, as the proposition `Facts` about exact real numbers, with their definitions in the namespace `Numerics`. A body of `...` stands for an array in the certificate.

```python
def zgn(g: Nat) -> Nat: ...
def znK(P: Nat) -> Nat: ...
def znU(P: Nat) -> Nat: ...
def znC(P: Nat) -> Nat: ...
def zN(f: Nat) -> Nat: ...
def zm(f: Nat) -> Nat: ...
def zge(g: Nat, i: Nat) -> Real: ...
def zoc0(o: Nat, a: Nat, i: Nat) -> Real: ...
def zn(a: Nat, b: Nat, i: Nat) -> Real: ...
def zpa(P: Nat, i: Nat) -> Real: ...
def zeps(a: Nat) -> Real: ...
def zcs(P: Nat) -> Real: ...
def zK(P: Nat, j: Nat, k: Nat) -> Real: ...
def zU(P: Nat, j: Nat, k: Nat) -> Real: ...
def zcub(P: Nat, j: Nat) -> Real: ...
def zcb(P: Nat, j: Nat) -> Real: ...
def zcu(P: Nat, j: Nat) -> Real: ...
def zA0(f: Nat, j: Nat, a: Nat, b: Nat) -> Real: ...
def zW0(f: Nat, j: Nat, a: Nat, b: Nat) -> Real: ...
def zx(t: Nat, j: Nat) -> Real: ...
def zfe(f: Nat, i: Nat) -> Real: ...
def zf1(c: Nat, P: Nat, q: Nat, d: Nat, h: Nat, i: Nat) -> Real: ...
def zf2(c: Nat, P: Nat, q: Nat, d: Nat, i: Nat) -> Real: ...
def zrd(f: Nat, i: Nat, l: Nat, t: Nat) -> Real: ...
zsp = sqrt(pi)
ztol = 0.0000000000000000001
zSE = zeps(0)+zeps(1)+2*zeps(2)
zc = zcs(0)+2*zcs(1)+2*zcs(2)+zcs(3)
def zdat(f: Nat, i: Nat, l: Nat) -> Real:
    return zrd(f,i,l,0)+zrd(f,i,l,1)
def zchk(f: Nat, i: Nat, l: Nat, x: Real) -> Real:
    return abs(x-zdat(f,i,l))
def ztot(f: Nat, n: Nat, l: Nat) -> Real:
    return sum(zdat(f,i,l) for i in range(n))
def zvvf(F: Real, f: Real, g: Real, y: Real) -> Real:
    w = sqrt(1-y)
    r = sqrt(y)
    F2 = F+F
    return F2*w+(2/3 if y == 0 else (arcsin(r)/r-w)/y)*(F2*y+f-F-g)+g/w
def zc4(a: Real, h: Real, v: Real, u: Nat) -> Real:
    return a if u == 0 else h if u == 1 else -24*h if u == 2 else v
def zhi(a: Nat) -> Nat:
    return 1 if a < 1 else 2 if a < 3 else 3
def zlo(a: Nat) -> Nat:
    return 0 if a < 1 else a-1 if a < 3 else a-3
# Orbitals: sets 0 crude, 1 crude (h-eps)phi, 2 medium, 3 fine, 4 fine (h-eps)phi, 5 those of the trial function.
def zgi(o: Nat, a: Nat) -> Nat:
    return a if o < 2 else 3+a if o < 3 else 6+a//2 if o < 5 else 8+a
def zon(o: Nat, a: Nat) -> Nat:
    return zgn(zgi(o,a))
def zoe(o: Nat, a: Nat, i: Nat) -> Real:
    return zge(zgi(o,a),i)
def zoc(o: Nat, a: Nat, i: Nat) -> Real:
    return (zn(0,1,i)+2*zn(0,2,i) if a == 0 else zn(1,0,i)+2*zn(1,2,i) if a == 1 else zn(2,0,i)+zn(2,1,i)+zn(2,2,i)) if o == 4 else zoc0(o,a,i)
assert all(0 < zge(g,i) for g in range(11) for i in range(zgn(g)))
def zg1(l: Nat, x: Real) -> Real:
    return (zsp/sqrt(x))**3*(1 if l == 0 else 1/x/2)
@table(6, 4, 6, 4)
def zS(o: Nat, a: Nat, p: Nat, b: Nat) -> Real:
    return sum(zoc(o,min(a,2),i)*zoc(p,min(b,2),j)*zg1(a//2,zoe(o,min(a,2),i)+zoe(p,min(b,2),j)) for i in range(zon(o,min(a,2))) for j in range(zon(p,min(b,2)))) if a-1 == b-1 else 0
def ze1(o: Nat, a: Nat, j: Nat) -> Real:
    return zoe(o,a,j) if j < zon(o,a) else zoe(4,a,j-zon(o,a))
def zco1(o: Nat, a: Nat, l: Nat, j: Nat, u: Nat) -> Real:
    return zc4(-zeps(a)*zoc(o,a,j),zoc(o,a,j),0,u) if j < zon(o,a) else zc4(-zoc(4,a,j-zon(o,a)),0,0,u)
def zt1(a: Nat, x: Real, t: Nat) -> Real:
    return 1 if t == 0 else (3+2*(a//2))*x
def zq1(x: Real) -> Real:
    return -2*x*x
def zrow1(o: Nat, n: Nat, i: Nat) -> Real:
    cp = (zsp**1)**3
    @table(i+1, 1)
    def dt(j: Nat, p: Nat) -> Real:
        return ze1(o,n,i)+ze1(o,n,j)
    def cc(j: Nat, p: Nat, a: Nat, b: Nat) -> Real:
        return 1
    @table(i+1, 1, 4)
    def tt(j: Nat, p: Nat, e: Nat) -> Real:
        return zt1(n,ze1(o,n,i),e%2)*zt1(n,ze1(o,n,j),e//2)
    @table(i+1, 1, 4)
    def Fv(j: Nat, p: Nat, e: Nat) -> Real:
        return tt(j,p,e)*(dt(j,p) if n//2 == 0 else 0.5)
    def Fa(j: Nat, p: Nat, e: Nat, a: Nat) -> Real:
        return tt(j,p,e)*(1 if n//2 == 0 else 0)
    def Fb(j: Nat, p: Nat, a: Nat, b: Nat) -> Real:
        return 0
    def q(j: Nat, p: Nat, e: Nat, a: Nat) -> Real:
        return zq1(ze1(o,n,i) if e == 0 else ze1(o,n,j))
    @table(i+1, 1, 1)
    def iv(j: Nat, p: Nat, a: Nat) -> Real:
        return 1/cc(j,p,a,a)
    @table(i+1, 1, 1)
    def js(j: Nat, p: Nat, a: Nat) -> Real:
        return dt(j,p)*iv(j,p,a)
    @table(i+1, 1, 1)
    def r(j: Nat, p: Nat, a: Nat) -> Real:
        return sqrt(js(j,p,a))/zsp
    @table(i+1, 1, 3, 1)
    def f(j: Nat, p: Nat, e: Nat, a: Nat) -> Real:
        return Fa(j,p,e,a)*js(j,p,a)
    @table(i+1, 1, 2, 1)
    def Q(j: Nat, p: Nat, e: Nat, a: Nat) -> Real:
        return q(j,p,e,a)/js(j,p,a)
    @table(i+1, 1, 1, 1)
    def y(j: Nat, p: Nat, a: Nat, b: Nat) -> Real:
        return cc(j,p,a,b)**2*iv(j,p,a)*iv(j,p,b) if b < a else 1
    @table(i+1, 1, 1, 1)
    def g(j: Nat, p: Nat, a: Nat, b: Nat) -> Real:
        return Fb(j,p,a,b)*js(j,p,a)*js(j,p,b) if b < a else 0
    @table(i+1, 1, 2)
    def SQ(j: Nat, p: Nat, e: Nat) -> Real:
        return sum(Q(j,p,e,a) for a in range(1))
    @table(i+1, 1, 2, 3)
    def SF(j: Nat, p: Nat, e: Nat, k: Nat) -> Real:
        return sum(Q(j,p,e,a)*f(j,p,k,a) for a in range(1))
    @table(i+1, 1, 2, 1)
    def ZQ(j: Nat, p: Nat, e: Nat, a: Nat) -> Real:
        return sum(Q(j,p,e,b)*y(j,p,max(a,b),min(a,b)) for b in range(1))
    @table(i+1, 1, 2, 1)
    def GQ(j: Nat, p: Nat, e: Nat, a: Nat) -> Real:
        return sum(Q(j,p,e,b)*g(j,p,max(a,b),min(a,b)) for b in range(1))
    @table(i+1, 1, 2, 3)
    def LQ(j: Nat, p: Nat, e: Nat, k: Nat) -> Real:
        return 2.5*Fv(j,p,k)*SQ(j,p,e)-SF(j,p,e,k)
    @table(i+1, 1, 3, 1)
    def V(j: Nat, p: Nat, k: Nat, a: Nat) -> Real:
        return Fv(j,p,k)+Fv(j,p,k)+f(j,p,k,a)
    @table(i+1, 1, 1, 1)
    def VV(j: Nat, p: Nat, a: Nat, b: Nat) -> Real:
        return zvvf(Fv(j,p,0),f(j,p,0,a)+f(j,p,0,b),g(j,p,a,b),y(j,p,a,b))*r(j,p,a)*r(j,p,b) if b < a else (Fv(j,p,0)+f(j,p,0,a)+f(j,p,0,a))*js(j,p,a)/2 if a == b else 0
    def V1(j: Nat, p: Nat, w: Nat) -> Real:
        return sum(V(j,p,0,(w-2)*1+a)*r(j,p,(w-2)*1+a) for a in range((1 if w == 2 else 1-1)))/1.5
    def TV(j: Nat, p: Nat, e: Nat, a: Nat) -> Real:
        return (V(j,p,e+1,a)+2.5*V(j,p,0,a)*SQ(j,p,e)-2*SF(j,p,e,0)-GQ(j,p,e,a)-(Fv(j,p,0)+1.5*f(j,p,0,a))*ZQ(j,p,e,a))*r(j,p,a)
    def T1(j: Nat, p: Nat, e: Nat, w: Nat) -> Real:
        return sum(TV(j,p,e,(w-2)*1+a) for a in range((1 if w == 2 else 1-1)))/1.5
    @table(i+1, 1)
    def pre(j: Nat, p: Nat) -> Real:
        return cp/sqrt(dt(j,p))**5
    def el(j: Nat, p: Nat, u: Nat, v: Nat) -> Real:
        return pre(j,p)*((Fv(j,p,0) if v == 0 else Fv(j,p,2)+LQ(j,p,1,0) if v == 1 else V1(j,p,v)) if u == 0 else (Fv(j,p,1)+LQ(j,p,0,0) if v == 0 else Fv(j,p,3)+LQ(j,p,1,1)+LQ(j,p,0,2)+sum(Q(j,p,0,a)*(GQ(j,p,1,a)+2.5*(Fv(j,p,0)*ZQ(j,p,1,a)+LQ(j,p,1,0)-f(j,p,0,a)*SQ(j,p,1))) for a in range(1)) if v == 1 else T1(j,p,0,v)) if u == 1 else V1(j,p,u) if v == 0 else T1(j,p,1,u) if v == 1 else sum(VV(j,p,max((u-2)*1+a,(v-2)*1+b),min((u-2)*1+a,(v-2)*1+b)) for a in range((1 if u == 2 else 1-1)) for b in range((1 if v == 2 else 1-1)))/0.75)
    @table(i+1, 4, 4)
    def M(j: Nat, u: Nat, v: Nat) -> Real:
        return sum(el(j,p,u,v) for p in range(1))
    return sum(zchk((o-3)//2*3+n,i,l,sum((zco1(o,n,l,i,u) if zco1(o,n,l,i,u) == 0 else zco1(o,n,l,i,u)*sum((1 if j == i else 2)*sum(M(j,u,v)*zco1(o,n,l,j,v) for v in range(4)) for j in range(i+1))) for u in range(4))) for l in range(1))
assert all(zrow1(5-2*t,a,i) <= ztol/1000 for t in range(2) for a in range(3) for i in range(zon(5-2*t,a)+zon(4,a)))
@table(8, 4)
def zrs(o: Nat, a: Nat) -> Real:
    return 0 if o < 6 else sqrt(ztot((5-2*(o-6)-3)//2*3+min(a,2),zon(5-2*(o-6),min(a,2))+zon(4,min(a,2)),0)+(zon(5-2*(o-6),min(a,2))+zon(4,min(a,2)))*(ztol/1000))
def zob(o: Nat) -> Nat:
    return o if o < 6 else 4
def zno(o: Nat, a: Nat) -> Real:
    return sqrt(zS(zob(o),a,zob(o),a))+zrs(o,a)
def zdo(o: Nat, p: Nat, a: Nat) -> Real:
    return zrs(o,a)+sqrt(zS(zob(o),a,zob(o),a)-2*zS(zob(o),a,zob(p),a)+zS(zob(p),a,zob(p),a))+zrs(p,a)
# Pair functions: sets 0 crude u, 1 b, 2 u, 3 hu+y-b, 4 hu-b, 5 u-crude u, 6 hu+2y-b, 7 y.
def zkd(P: Nat) -> Nat:
    return (P+1)//2
def zra(P: Nat) -> Nat:
    return 0 if P == 0 else 2
def zrb(P: Nat) -> Nat:
    return (1 if P == 0 else 0 if P == 1 else 1 if P == 2 else 2)
def znb(P: Nat) -> Nat:
    return zon(3,zrb(P))
def znT(P: Nat) -> Nat:
    return znK(P)+(znU(P)+zon(3,zra(P))*znb(P))
zMX = sum(znT(P) for P in range(4))
def zat(P: Nat, j: Nat, k: Nat) -> Real:
    return zK(P,j,k) if j < znK(P) else zU(P,j-znK(P),k) if j-znK(P) < znU(P) else (zoe(3,zra(P),(j-znK(P)-znU(P))//znb(P)) if k == 0 else zoe(3,zrb(P),(j-znK(P)-znU(P))%znb(P)) if k == 1 else 0 if k == 2 else (0.5 if P == 3 else 1) if k == 3 else 0)
assert all(0 < zat(P,j,0)+zat(P,j,2) and 0 < zat(P,j,0)*zat(P,j,1)+(zat(P,j,0)+zat(P,j,1))*zat(P,j,2) for P in range(4) for j in range(znT(P)))
assert all(znT(P) == znC(P)*8 for P in range(4))
def zal(l: Nat, t: Nat) -> Real:
    return ((1 if l == 0 else -1 if l == 5 else 0) if t == 0 else (1 if l == 1 else -1 if l == 3 or l == 4 or l == 6 else 0) if t == 1 else (1 if l == 2 or l == 5 else 0) if t == 2 else (1 if l == 3 or l == 4 or l == 6 else 0) if t == 3 else (1 if l == 3 or l == 7 else 2 if l == 6 else 0))
def zjk(P: Nat, i: Nat, j: Nat) -> Real:
    return (zn(zra(P),zrb(P),i)-zcs(P)*zoc(3,zra(P),i))*zoc(3,zrb(P),j)+zoc(3,zra(P),i)*zn(zrb(P),zra(P),j)+(zpa(P,i)*zoc(3,1-zrb(P),j) if zkd(P) == 1 else 0)
def zcf0(P: Nat, l: Nat, j: Nat, t: Nat) -> Real:
    return (zal(l,0)*zcub(P,j)+zal(l,1)*zcb(P,j) if t == 0 else 0) if j < znK(P) else ((zal(l,2)-zal(l,3)*(zeps(zra(P))+zeps(zrb(P))))*zcu(P,j-znK(P)) if t == 0 else zal(l,3)*zcu(P,j-znK(P)) if t == 1 else 0) if j-znK(P) < znU(P) else (zal(l,4)*zjk(P,(j-znK(P)-znU(P))//znb(P),(j-znK(P)-znU(P))%znb(P)) if t == 0 else 0 if t == 1 else zal(l,4)*(zoc(3,zra(P),(j-znK(P)-znU(P))//znb(P))*zoc(3,zrb(P),(j-znK(P)-znU(P))%znb(P))))
@table(4, 8, zMX, 3)
def zcf(P: Nat, l: Nat, j: Nat, t: Nat) -> Real:
    return zcf0(P,l,j,t) if j < znT(P) else 0
@table(4, 6, zMX, 4)
def zco2(P: Nat, l: Nat, j: Nat, u: Nat) -> Real:
    return zc4(zcf(P,l,j,0),zcf(P,l,j,1),zcf(P,l,j,2),u)
@table(4, zMX, 2, 5)
def zap(P: Nat, j: Nat, p: Nat, k: Nat) -> Real:
    return (zat(P,j,k) if p == 0 else (zat(P,j,1) if k == 0 else zat(P,j,0) if k == 1 else zat(P,j,2) if k == 2 else (-zat(P,j,3) if zkd(P) == 0 else -zat(P,j,4) if zkd(P) == 1 else zat(P,j,3)) if k == 3 else -zat(P,j,3))) if j < znT(P) else 0
def zwT(n: Nat, a: Real, b: Real, c: Real, u: Real, v: Real, t: Nat, k: Nat) -> Real:
    return (u if k == 0 else v) if t == 0 else (5 if n == 2 else 3)*(a+b+2*c)*(u if k == 0 else v)+(2*(a*u+c*(u-v) if k == 0 else b*v+c*(v-u)) if n == 1 else 0)
def zqq(a: Real, b: Real, c: Real, k: Nat) -> Real:
    return (-2*(a*a+(a-b)*c) if k == 0 else -2*(b*b+(b-a)*c) if k == 1 else -2*c*(a+b+2*c))
@table(4, zMX, 2, 2, 2)
def zw2(P: Nat, j: Nat, p: Nat, t: Nat, k: Nat) -> Real:
    return zwT(zkd(P),zap(P,j,p,0),zap(P,j,p,1),zap(P,j,p,2),zap(P,j,p,3),zap(P,j,p,4),t,k)
@table(4, zMX, 2, 3)
def zq2(P: Nat, j: Nat, p: Nat, k: Nat) -> Real:
    return zqq(zap(P,j,p,0),zap(P,j,p,1),zap(P,j,p,2),k)
def zD(a: Real, b: Real, c: Real) -> Real:
    return a*b+(a+b)*c
def zC2(a: Real, b: Real, c: Real, i: Nat, j: Nat) -> Real:
    return (b+c if i == 0 else a+c if i == 1 else a+b) if i == j else c if i+j == 1 else -b if i+j == 2 else a
def zF2(n: Nat, a: Real, b: Real, c: Real, u: Real, v: Real, x: Real, y: Real) -> Real:
    return (u*x*zD(a,b,c) if n == 0 else (v*y*a+u*x*b+(u+v)*(x+y)*c)*0.5 if n == 1 else u*x*0.5)
def zF2a(n: Nat, a: Real, b: Real, c: Real, u: Real, v: Real, x: Real, y: Real, k: Nat) -> Real:
    return (u*x*zC2(a,b,c,k,k) if n == 0 else (v*y if k == 0 else u*x if k == 1 else (u+v)*(x+y))*0.5 if n == 1 else 0)
# Left out here: 76 repetitive lines, which define zrow2.

assert all(zrow2(P,i) <= ztol for P in range(4) for i in range(znT(P)))
@table(4, 6)
def zn2(P: Nat, l: Nat) -> Real:
    return sqrt(ztot(6+P,znT(P),l)+znT(P)*ztol)
def znp(P: Nat, l: Nat) -> Real:
    return zn2(P,l) if l < 6 else (2 if l == 6 else 1)*zn2(P,3)+zn2(P,4)
# Four-electron Gaussians: family 0 is the quintet P, family 1 the quintet S.
def zpk(p: Nat, a: Nat) -> Nat:
    return (281452064624640 if a == 0 else 181485201657765 if a == 1 else 79803940923870 if a == 2 else 20208746215035)//4**p%4
def zsk(a: Nat, r: Nat) -> Nat:
    return r if r < a else r+1
def zA(f: Nat, j: Nat, a: Nat, b: Nat) -> Real:
    return zA0(f,j,max(a,b),min(a,b))
assert all(psd(4, lambda a, b: zA(f,j,a,b)-(0.001 if a == b else 0)) for f in range(2) for j in range(zN(f)))
zNX = max(zN(0),zN(1))
@table(2, zNX, 24, 4, 4)
def zAp(f: Nat, j: Nat, p: Nat, a: Nat, b: Nat) -> Real:
    return zA(f,j,zpk(p,a),zpk(p,b))
def zB(f: Nat, j: Nat, p: Nat, a: Nat, b: Nat) -> Real:
    return sum(zAp(f,j,p,a,k)*zAp(f,j,p,k,b) for k in range(4))
@table(2, zNX, 24, 10)
def zq4(f: Nat, j: Nat, p: Nat, a: Nat) -> Real:
    return -2*sum(zB(f,j,p,a,k) for k in range(4)) if a < 4 else 2*zB(f,j,p,zhi(a-4),zlo(a-4))
@table(zNX, 24, 4, 4)
def zW(j: Nat, p: Nat, a: Nat, b: Nat) -> Real:
    return zW0(0,j,zpk(p,a),zpk(p,b))-zW0(0,j,zpk(p,b),zpk(p,a))
@table(zNX, 24, 2, 4, 4)
def zWt(j: Nat, p: Nat, t: Nat, a: Nat, b: Nat) -> Real:
    return zW(j,p,a,b) if t == 0 else sum(5*zAp(0,j,p,k,k)*zW(j,p,a,b)-2*(zW(j,p,a,k)*zAp(0,j,p,k,b)-zW(j,p,b,k)*zAp(0,j,p,k,a)) for k in range(4))
def zWd(j: Nat, p: Nat, a: Nat, b: Nat) -> Real:
    return (zWt(j,p,0,a,b) if b < 4 else zWt(j,p,0,a,zhi(b-4))-zWt(j,p,0,a,zlo(b-4)))
@table(zNX, 24, 10, 10)
def zWc(j: Nat, p: Nat, a: Nat, b: Nat) -> Real:
    return (zWd(j,p,a,b) if a < 4 else zWd(j,p,zhi(a-4),b)-zWd(j,p,zlo(a-4),b))
def zV(j: Nat, p: Nat, a: Nat) -> Real:
    return zW0(1,j,0,zpk(p,a))
@table(zNX, 24, 2, 4)
def zVt(j: Nat, p: Nat, t: Nat, a: Nat) -> Real:
    return zV(j,p,a) if t == 0 else sum(5*zAp(1,j,p,k,k)*zV(j,p,a)-2*zAp(1,j,p,a,k)*zV(j,p,k) for k in range(4))
def zVc(j: Nat, p: Nat, t: Nat, a: Nat) -> Real:
    return (zVt(j,p,t,a) if a < 4 else zVt(j,p,t,zhi(a-4))-zVt(j,p,t,zlo(a-4)))
def zbe(l: Nat, t: Nat) -> Real:
    return ((1 if l == 3 or l == 7 or l == 8 or l == 11 else 0) if t == 0 else (1 if l == 0 or l == 4 else 0) if t == 1 else (1 if l == 5 or l == 7 or l == 8 or l == 9 or l == 10 else 0) if t == 2 else (-1 if l == 1 else 1 if l == 6 or l == 11 else 0) if t == 3 else (1 if l == 0 or l == 1 or l == 7 else -1 if l == 8 else 0) if t == 4 else (1 if l == 0 or l == 9 else -1 if l == 10 else 0) if t == 5 else (1 if l == 2 else 0))
@table(12, zNX, 4)
def zco4(l: Nat, j: Nat, u: Nat) -> Real:
    return zc4(zbe(l,0)*zx(0,j)+zbe(l,1)*zx(1,j)+zbe(l,2)*zx(2,j)+zbe(l,3)*zx(3,j)-zc*zbe(l,4)*(zx(0,j)+zx(2,j))-zSE*(zbe(l,5)*zx(2,j)+zbe(l,6)*zx(0,j)),zbe(l,5)*zx(2,j)+zbe(l,6)*zx(0,j),zbe(l,4)*(zx(0,j)+zx(2,j)),u)
def zco5(l: Nat, j: Nat, u: Nat) -> Real:
    return zc4(((l+1)%2)*zx(4,j),min(l,1)*zx(4,j),min(l,1)*zx(4,j),u)
def zd3(a: Real, b: Real, c: Real, d: Real, e: Real, f: Real, g: Real, h: Real, i: Real) -> Real:
    return a*(e*i-f*h)-b*(d*i-f*g)+c*(d*h-e*g)
def zrow4(i: Nat) -> Real:
    cp = (zsp**4)**3
    @table(i+1, 24, 4, 4)
    def A(j: Nat, p: Nat, a: Nat, b: Nat) -> Real:
        return zAp(0,i,0,a,b)+zAp(0,j,p,a,b)
    @table(i+1, 24, 4, 4)
    def a0(j: Nat, p: Nat, a: Nat, b: Nat) -> Real:
        return zd3(A(j,p,zsk(a,0),zsk(b,0)),A(j,p,zsk(a,0),zsk(b,1)),A(j,p,zsk(a,0),zsk(b,2)),A(j,p,zsk(a,1),zsk(b,0)),A(j,p,zsk(a,1),zsk(b,1)),A(j,p,zsk(a,1),zsk(b,2)),A(j,p,zsk(a,2),zsk(b,0)),A(j,p,zsk(a,2),zsk(b,1)),A(j,p,zsk(a,2),zsk(b,2))) if b <= a else 0
    @table(i+1, 24, 4, 4)
    def ad(j: Nat, p: Nat, a: Nat, b: Nat) -> Real:
        return a0(j,p,max(a,b),min(a,b)) if (a+b)%2 == 0 else -a0(j,p,max(a,b),min(a,b))
    @table(i+1, 24)
    def dt(j: Nat, p: Nat) -> Real:
        return sum(A(j,p,0,k)*ad(j,p,k,0) for k in range(4))
    @table(i+1, 24, 4, 10)
    def cv(j: Nat, p: Nat, a: Nat, b: Nat) -> Real:
        return (ad(j,p,a,b) if b < 4 else ad(j,p,a,zhi(b-4))-ad(j,p,a,zlo(b-4)))
    def cc(j: Nat, p: Nat, a: Nat, b: Nat) -> Real:
        return (cv(j,p,a,b) if a < 4 else cv(j,p,zhi(a-4),b)-cv(j,p,zlo(a-4),b))
    def q(j: Nat, p: Nat, e: Nat, a: Nat) -> Real:
        return zq4(0,i,0,a) if e == 0 else zq4(0,j,p,a)
    @table(i+1, 24, 2, 4, 4)
    def Y(j: Nat, p: Nat, t: Nat, a: Nat, b: Nat) -> Real:
        return zWt(j,p,t,a,zsk(a,0))*A(j,p,zsk(a,0),b)+zWt(j,p,t,a,zsk(a,1))*A(j,p,zsk(a,1),b)+zWt(j,p,t,a,zsk(a,2))*A(j,p,zsk(a,2),b)
    @table(i+1, 24, 4, 4, 4)
    def K(j: Nat, p: Nat, e: Nat, a: Nat, b: Nat) -> Real:
        return zWt(i,0,e%2,a,zsk(a,0))*Y(j,p,e//2,b,zsk(a,0))+zWt(i,0,e%2,a,zsk(a,1))*Y(j,p,e//2,b,zsk(a,1))+zWt(i,0,e%2,a,zsk(a,2))*Y(j,p,e//2,b,zsk(a,2))
    @table(i+1, 24, 4)
    def Fv(j: Nat, p: Nat, e: Nat) -> Real:
        return sum(K(j,p,e,a,b)*A(j,p,a,b) for a in range(4) for b in range(4))*0.25
    def Kd(j: Nat, p: Nat, e: Nat, a: Nat, b: Nat) -> Real:
        return (K(j,p,e,a,b) if b < 4 else K(j,p,e,a,zhi(b-4))-K(j,p,e,a,zlo(b-4)))
    def Fa(j: Nat, p: Nat, e: Nat, a: Nat) -> Real:
        return (Kd(j,p,e,a,a) if a < 4 else Kd(j,p,e,zhi(a-4),a)-Kd(j,p,e,zlo(a-4),a))*0.5
    def Fb(j: Nat, p: Nat, a: Nat, b: Nat) -> Real:
        return zWc(i,0,a,b)*zWc(j,p,a,b)*0.5
    @table(i+1, 24, 10)
    def iv(j: Nat, p: Nat, a: Nat) -> Real:
        return 1/cc(j,p,a,a)
    @table(i+1, 24, 10)
    def js(j: Nat, p: Nat, a: Nat) -> Real:
        return dt(j,p)*iv(j,p,a)
    @table(i+1, 24, 10)
    def r(j: Nat, p: Nat, a: Nat) -> Real:
        return sqrt(js(j,p,a))/zsp
    @table(i+1, 24, 3, 10)
    def f(j: Nat, p: Nat, e: Nat, a: Nat) -> Real:
        return Fa(j,p,e,a)*js(j,p,a)
    @table(i+1, 24, 2, 10)
    def Q(j: Nat, p: Nat, e: Nat, a: Nat) -> Real:
        return q(j,p,e,a)/js(j,p,a)
    @table(i+1, 24, 10, 10)
    def y(j: Nat, p: Nat, a: Nat, b: Nat) -> Real:
        return cc(j,p,a,b)**2*iv(j,p,a)*iv(j,p,b) if b < a else 1
    @table(i+1, 24, 10, 10)
    def g(j: Nat, p: Nat, a: Nat, b: Nat) -> Real:
        return Fb(j,p,a,b)*js(j,p,a)*js(j,p,b) if b < a else 0
    @table(i+1, 24, 2)
    def SQ(j: Nat, p: Nat, e: Nat) -> Real:
        return sum(Q(j,p,e,a) for a in range(10))
    @table(i+1, 24, 2, 3)
    def SF(j: Nat, p: Nat, e: Nat, k: Nat) -> Real:
        return sum(Q(j,p,e,a)*f(j,p,k,a) for a in range(10))
    @table(i+1, 24, 2, 10)
    def ZQ(j: Nat, p: Nat, e: Nat, a: Nat) -> Real:
        return sum(Q(j,p,e,b)*y(j,p,max(a,b),min(a,b)) for b in range(10))
    @table(i+1, 24, 2, 10)
    def GQ(j: Nat, p: Nat, e: Nat, a: Nat) -> Real:
        return sum(Q(j,p,e,b)*g(j,p,max(a,b),min(a,b)) for b in range(10))
    @table(i+1, 24, 2, 3)
    def LQ(j: Nat, p: Nat, e: Nat, k: Nat) -> Real:
        return 2.5*Fv(j,p,k)*SQ(j,p,e)-SF(j,p,e,k)
    @table(i+1, 24, 3, 10)
    def V(j: Nat, p: Nat, k: Nat, a: Nat) -> Real:
        return Fv(j,p,k)+Fv(j,p,k)+f(j,p,k,a)
    @table(i+1, 24, 10, 10)
    def VV(j: Nat, p: Nat, a: Nat, b: Nat) -> Real:
        return zvvf(Fv(j,p,0),f(j,p,0,a)+f(j,p,0,b),g(j,p,a,b),y(j,p,a,b))*r(j,p,a)*r(j,p,b) if b < a else (Fv(j,p,0)+f(j,p,0,a)+f(j,p,0,a))*js(j,p,a)/2 if a == b else 0
    def V1(j: Nat, p: Nat, w: Nat) -> Real:
        return sum(V(j,p,0,(w-2)*4+a)*r(j,p,(w-2)*4+a) for a in range((4 if w == 2 else 10-4)))/1.5
    def TV(j: Nat, p: Nat, e: Nat, a: Nat) -> Real:
        return (V(j,p,e+1,a)+2.5*V(j,p,0,a)*SQ(j,p,e)-2*SF(j,p,e,0)-GQ(j,p,e,a)-(Fv(j,p,0)+1.5*f(j,p,0,a))*ZQ(j,p,e,a))*r(j,p,a)
    def T1(j: Nat, p: Nat, e: Nat, w: Nat) -> Real:
        return sum(TV(j,p,e,(w-2)*4+a) for a in range((4 if w == 2 else 10-4)))/1.5
    @table(i+1, 24)
    def pre(j: Nat, p: Nat) -> Real:
        return cp/sqrt(dt(j,p))**5
    def el(j: Nat, p: Nat, u: Nat, v: Nat) -> Real:
        return pre(j,p)*((Fv(j,p,0) if v == 0 else Fv(j,p,2)+LQ(j,p,1,0) if v == 1 else V1(j,p,v)) if u == 0 else (Fv(j,p,1)+LQ(j,p,0,0) if v == 0 else Fv(j,p,3)+LQ(j,p,1,1)+LQ(j,p,0,2)+sum(Q(j,p,0,a)*(GQ(j,p,1,a)+2.5*(Fv(j,p,0)*ZQ(j,p,1,a)+LQ(j,p,1,0)-f(j,p,0,a)*SQ(j,p,1))) for a in range(10)) if v == 1 else T1(j,p,0,v)) if u == 1 else V1(j,p,u) if v == 0 else T1(j,p,1,u) if v == 1 else sum(VV(j,p,max((u-2)*4+a,(v-2)*4+b),min((u-2)*4+a,(v-2)*4+b)) for a in range((4 if u == 2 else 10-4)) for b in range((4 if v == 2 else 10-4)))/0.75)
    @table(i+1, 4, 4)
    def M(j: Nat, u: Nat, v: Nat) -> Real:
        return sum(el(j,p,u,v) for p in range(24))
    return sum(zchk(10,i,l,sum((zco4(l,i,u) if zco4(l,i,u) == 0 else zco4(l,i,u)*sum((1 if j == i else 2)*sum(M(j,u,v)*zco4(l,j,v) for v in range(4)) for j in range(i+1))) for u in range(4))) for l in range(12))
assert all(zrow4(i) <= ztol for i in range(zN(0)))
# Left out here: 85 repetitive lines, which define zrow5.

assert all(zrow5(i) <= ztol*1000000 for i in range(zN(1)))
# Overlaps of the pair states with the four-electron Gaussians.
def zdet(a00: Real, a11: Real, a22: Real, a33: Real, a01: Real, a02: Real, a03: Real, a12: Real, a13: Real, a23: Real) -> Real:
    return (a00*a11-a01*a01)*(a22*a33-a23*a23)-(a00*a12-a02*a01)*(a12*a33-a23*a13)+(a00*a13-a03*a01)*(a12*a23-a22*a13)+(a01*a12-a02*a11)*(a02*a33-a23*a03)-(a01*a13-a03*a11)*(a02*a23-a22*a03)+(a02*a13-a03*a12)*(a02*a13-a12*a03)
def zFs(P: Nat, u: Real, v: Real, a00: Real, a11: Real, a22: Real, a33: Real, a01: Real, a02: Real, a03: Real, a12: Real, a13: Real, a23: Real, w0: Real, w1: Real, w2: Real, w3: Real, w4: Real, w5: Real) -> Real:
    return (u*(w0*(a00*a11-a01*a01)+w1*(a00*a12-a02*a01)+w2*(a00*a13-a03*a01)+w3*(a01*a12-a02*a11)+w4*(a01*a13-a03*a11)+w5*(a02*a13-a03*a12))*0.25 if P == 0 else (u*(w0*(a01*a12-a11*a02)+w1*(a01*a22-a12*a02)+w2*(a01*a23-a13*a02)+w3*(a11*a22-a12*a12)+w4*(a11*a23-a13*a12)+w5*(a12*a23-a13*a22))-v*(w0*(a00*a12-a01*a02)+w1*(a00*a22-a02*a02)+w2*(a00*a23-a03*a02)+w3*(a01*a22-a02*a12)+w4*(a01*a23-a03*a12)+w5*(a02*a23-a03*a22)))*0.5 if P == 1 else (v*(w0*(a00*a12-a01*a02)+w1*(a00*a22-a02*a02)+w2*(a00*a23-a03*a02)+w3*(a01*a22-a02*a12)+w4*(a01*a23-a03*a12)+w5*(a02*a23-a03*a22))-u*(w0*(a01*a12-a11*a02)+w1*(a01*a22-a12*a02)+w2*(a01*a23-a13*a02)+w3*(a11*a22-a12*a12)+w4*(a11*a23-a13*a12)+w5*(a12*a23-a13*a22)))*0.5 if P == 2 else u*(w0*(a02*a13-a12*a03)+w1*(a02*a23-a22*a03)+w2*(a02*a33-a23*a03)+w3*(a12*a23-a22*a13)+w4*(a12*a33-a23*a13)+w5*(a22*a33-a23*a23))*0.5)
def zrc(P: Nat) -> Nat:
    return (2 if P == 0 else 1 if P == 1 else 0 if P == 2 else 0)
def zre(P: Nat) -> Nat:
    return (2 if P == 0 else 2 if P == 1 else 2 if P == 2 else 1)
def zsv(j: Nat, P: Nat, k: Nat, p: Nat, t: Nat, x: Real, y: Real) -> Real:
    return zdet(zAp(0,j,p,0,0)+(zK(P,k,0)+zK(P,k,2)),zAp(0,j,p,1,1)+(zK(P,k,1)+zK(P,k,2)),zAp(0,j,p,2,2)+x,zAp(0,j,p,3,3)+y,zAp(0,j,p,0,1)-zK(P,k,2),zAp(0,j,p,0,2),zAp(0,j,p,0,3),zAp(0,j,p,1,2),zAp(0,j,p,1,3),zAp(0,j,p,2,3)) if t == 0 else zFs(P,zK(P,k,3),zK(P,k,4),zAp(0,j,p,0,0)+(zK(P,k,0)+zK(P,k,2)),zAp(0,j,p,1,1)+(zK(P,k,1)+zK(P,k,2)),zAp(0,j,p,2,2)+x,zAp(0,j,p,3,3)+y,zAp(0,j,p,0,1)-zK(P,k,2),zAp(0,j,p,0,2),zAp(0,j,p,0,3),zAp(0,j,p,1,2),zAp(0,j,p,1,3),zAp(0,j,p,2,3),zW(j,p,0,1),zW(j,p,0,2),zW(j,p,0,3),zW(j,p,1,2),zW(j,p,1,3),zW(j,p,2,3))
def zbi(d: Real, n: Real) -> Real:
    return n/(d*d*sqrt(d))
def zst(j: Nat, P: Nat) -> Real:
    @table(znK(P), 24, 2, 2, 2)
    def s(k: Nat, p: Nat, t: Nat, x: Nat, y: Nat) -> Real:
        return zsv(j,P,k,p,t,x,y)
    @table(znK(P), 24, 2, 2)
    def s1(k: Nat, p: Nat, t: Nat, y: Nat) -> Real:
        return s(k,p,t,1,y)-s(k,p,t,0,y)
    @table(znK(P), zon(0,zrc(P)), 24, 2)
    def c0(k: Nat, a: Nat, p: Nat, t: Nat) -> Real:
        return s(k,p,t,0,0)+zoe(0,zrc(P),a)*s1(k,p,t,0)
    @table(znK(P), zon(0,zrc(P)), 24, 2)
    def c1(k: Nat, a: Nat, p: Nat, t: Nat) -> Real:
        return s(k,p,t,0,1)+zoe(0,zrc(P),a)*s1(k,p,t,1)-c0(k,a,p,t)
    @table(znK(P), zon(0,zrc(P)), zon(0,zre(P)))
    def e(k: Nat, a: Nat, b: Nat) -> Real:
        y = zoe(0,zre(P),b)
        return sum(zbi(c0(k,a,p,0)+y*c1(k,a,p,0),c0(k,a,p,1)+y*c1(k,a,p,1)) for p in range(24))
    return sum(zchk(12+P,j,l,sum(zcf(P,1 if l == 1 else 0,k,0)*sum(zoc(1 if l == 2 else 0,zrc(P),a)*sum(zoc(1 if l == 3 else 0,zre(P),b)*e(k,a,b) for b in range(zon(0,zre(P)))) for a in range(zon(0,zrc(P)))) for k in range(znK(P)))*(zsp**4)**3) for l in range(4))
assert all(zst(j,P) <= ztol/100000 for j in range(zN(0)) for P in range(4))
def zov(l: Nat, t: Nat) -> Real:
    return sum(zx(t,j)*sum(zdat(12+P,j,l) for P in range(4)) for j in range(zN(0)))
def zoe4(t: Nat) -> Real:
    return sum(abs(zx(t,j))*(4*(ztol/100000)) for j in range(zN(0)))
# Overlaps between pair states.
def zmm(i: Nat, j: Nat, a: Real, b: Real, c: Real, d: Real) -> Real:
    return d if i+j == 0 else (b+c if j == 0 else a+c if i == 0 else c)*0.5
def zNN(n: Nat, i: Nat, j: Nat, k: Nat, l: Nat, u: Real, v: Real, a: Real, b: Real, c: Real) -> Real:
    d = zD(a,b,c)
    return (u*zmm(i,j,a,b,c,d)*zmm(k,l,a,b,c,d) if n == 0 else (u*zmm(i+1,j,a,b,c,d)+v*zmm(i,j+1,a,b,c,d))*zmm(k,l,a,b,c,d) if n == 1 else u*(zmm(i+1,j,a,b,c,d)*zmm(k,l+1,a,b,c,d)-zmm(i,j+1,a,b,c,d)*zmm(k+1,l,a,b,c,d)))
def zch(n: Nat, i: Nat, j: Nat, k: Nat, l: Nat, u: Real, v: Real, a: Real, b: Real, c: Real, d: Real, n0: Real, h: Nat, q: Real, y: Real) -> Real:
    t = d/zC2(a,b,c,h,h)
    def g(x: Real) -> Real:
        return zNN(n,i,j,k,l,u,v,a+x if h == 0 else a,b+x if h == 1 else b,c+x if h == 2 else c)
    p = g(t)
    m = g(-t)
    return q/t*(3.5*n0-(p-m)*0.5)+y*sqrt(t)/zsp*(10*n0+5*p+m)/15
def zte(P: Nat, s: Nat, h: Nat, p: Nat, i: Nat, j: Nat, k: Nat, l: Nat, a0: Real, b0: Real, c0: Real) -> Real:
    a = a0+zap(P,h,p,0)
    b = b0+zap(P,h,p,1)
    c = c0+zap(P,h,p,2)
    d = zD(a,b,c)
    n0 = zNN(zkd(P),i,j,k,l,zw2(P,h,p,0,0),zw2(P,h,p,0,1),a,b,c)
    def ch(m: Nat, q: Real, y: Real) -> Real:
        return zch(zkd(P),i,j,k,l,zw2(P,h,p,0,0),zw2(P,h,p,0,1),a,b,c,d,n0,m,q,y)
    return (zcf(P,s,h,0)*n0+(0 if zcf(P,s,h,1) == 0 else zcf(P,s,h,1)*(zNN(zkd(P),i,j,k,l,zw2(P,h,p,1,0),zw2(P,h,p,1,1),a,b,c)+ch(0,zq2(P,h,p,0),-24)+ch(1,zq2(P,h,p,1),-24)+ch(2,zq2(P,h,p,2),0)))+(0 if zcf(P,s,h,2) == 0 else ch(2,0,zcf(P,s,h,2))))/sqrt(d)**7
@table(4, 8, zMX)
def znz(P: Nat, s: Nat, h: Nat) -> Nat:
    return 0 if zcf(P,s,h,0) == 0 and zcf(P,s,h,1) == 0 and zcf(P,s,h,2) == 0 else 1
def ztst(P: Nat, s: Nat, i: Nat, j: Nat, k: Nat, l: Nat, a: Real, b: Real, c: Real) -> Real:
    return sum(0 if znz(P,s,h) == 0 else sum(zte(P,s,h,p,i,j,k,l,a,b,c) for p in range(2)) for h in range(znT(P)))*(zsp**2)**3 if (i+j+min(zkd(P),1))%2 == 0 and (k+l+zkd(P)//2)%2 == 0 and i+j+min(zkd(P),1) <= 2 and k+l+zkd(P)//2 <= 2 else 0
def zox(a: Nat) -> Nat:
    return 1 if a == 2 else 0
def zoy(a: Nat) -> Nat:
    return 1 if a == 3 else 0
def zto(P: Nat, s: Nat, e: Nat, f: Nat, x: Real, o: Nat, q: Nat) -> Real:
    return sum(zoc(o,min(q,2),t)*ztst(P,s,e,zox(q),f,zoy(q),x,zoe(o,min(q,2),t),0) for t in range(zon(o,min(q,2))))
def zcore(P: Nat, s: Nat, o: Nat, a: Nat, p: Nat, b: Nat) -> Real:
    return sum(zoc(o,min(a,2),t)*zto(P,s,zox(a),zoy(a),zoe(o,min(a,2),t),p,b) for t in range(zon(o,min(a,2))))
def zrr(r: Nat) -> Nat:
    return r if r < 2 else 6
def zco(c: Nat) -> Nat:
    return c%2 if c < 4 else 2
@table(max(zm(1),zm(2)), 5, 4, 4, 3, 3)
def zTS(i: Nat, c: Nat, P: Nat, q: Nat, e: Nat, f: Nat) -> Real:
    return zto(P,zrr(c//2),e,f,zfe(1+c//4,i),zco(c),q) if i < zm(1+c//4) and e+f <= 2 else 0
assert all(0 < zfe(f,i) for f in range(3) for i in range(zm(f)))
def zlf(P: Nat, l: Nat, h: Nat, Q: Nat, s: Nat) -> Real:
    def t(i: Nat, j: Nat, k: Nat, m: Nat) -> Real:
        return ztst(Q,s,i,j,k,m,zat(P,h,0),zat(P,h,1),zat(P,h,2))
    return 0 if zcf(P,l,h,0) == 0 else zcf(P,l,h,0)*(zat(P,h,3)*t(0,0,0,0) if zkd(P) == 0 else zat(P,h,3)*t(1,0,0,0)+zat(P,h,4)*t(0,1,0,0) if zkd(P) == 1 else zat(P,h,3)*(t(1,0,0,1)-t(0,1,1,0)))
@table(3, 3, 4, 4)
def zOV(l: Nat, r: Nat, P: Nat, Q: Nat) -> Real:
    return sum(zlf(P,l,h,Q,zrr(r)) for h in range(znT(P))) if zkd(P) == zkd(Q) and l//2 == r//2 else 0
def zneed(n: Nat, q: Nat, d: Nat) -> Nat:
    return 1 if (n < 2 if d == 0 else (n == 1 and q == 2) or (n == 2 and 2 <= q)) else 0
def zex(n: Nat, q: Nat, d: Nat) -> Nat:
    return n+zox(q) if d == 0 else n//2*zoy(q)
def zey(n: Nat, q: Nat, d: Nat) -> Nat:
    return zoy(q) if d == 0 else n//2*zox(q)
def zce(a: Real, b: Real, c: Real, x: Real) -> Real:
    return a+c-c*c/(b+c+x)
def zcc(n: Nat, q: Nat, d: Nat, b: Real, c: Real, u: Real, v: Real, x: Real) -> Real:
    M = b+c+x
    return (zsp/sqrt(M))**3*((u+n*v*c/M)*(c/M)**(q//2) if d == 0 else (v if n == 1 else -u if q == 2 else u)/M/2)
def zle(c: Nat, P: Nat, q: Nat, j: Nat, p: Nat, t: Nat) -> Real:
    return zce(zap(P,j,p,0),zap(P,j,p,1),zap(P,j,p,2),zoe(zco(c),min(q,2),t))
def zlc(c: Nat, P: Nat, q: Nat, d: Nat, j: Nat, p: Nat, t: Nat) -> Real:
    return zcf(P,c//2,j,0)*zoc(zco(c),min(q,2),t)*zcc(zkd(P),q,d,zap(P,j,p,1),zap(P,j,p,2),zap(P,j,p,3),zap(P,j,p,4),zoe(zco(c),min(q,2),t))
def zr1(c: Nat, P: Nat, q: Nat, d: Nat, h: Nat) -> Real:
    n = 8*2*zon(zco(c),min(q,2))
    @table(n+zm(0))
    def e(i: Nat) -> Real:
        return zle(c,P,q,h*8+i//zon(zco(c),min(q,2))//2,i//zon(zco(c),min(q,2))%2,i%zon(zco(c),min(q,2))) if i < n else zfe(0,i-n)
    @table(n+zm(0))
    def w(i: Nat) -> Real:
        return zlc(c,P,q,d,h*8+i//zon(zco(c),min(q,2))//2,i//zon(zco(c),min(q,2))%2,i%zon(zco(c),min(q,2))) if i < n else -zf1(c,P,q,d,h,i-n)
    L = zex(zkd(P),q,d)+zey(zkd(P),q,d)
    return sqrt(zsp**3*(1 if L == 0 else 1.5 if L == 1 else 3.75)*sum(0 if w(i) == 0 else w(i)*(w(i)/sqrt(e(i)+e(i))**(2*L+3)+2*sum(w(j)/sqrt(e(i)+e(j))**(2*L+3) for j in range(i))) for i in range(n+zm(0))))
def zr2(c: Nat, P: Nat, q: Nat, d: Nat) -> Real:
    n = zm(0)
    @table(n+zm(1+c//4))
    def e(i: Nat) -> Real:
        return zfe(0,i) if i < n else zfe(1+c//4,i-n)
    @table(n+zm(1+c//4))
    def w(i: Nat) -> Real:
        return sum(zf1(c,P,q,d,h,i) for h in range(znC(P))) if i < n else -zf2(c,P,q,d,i-n)
    L = zex(zkd(P),q,d)+zey(zkd(P),q,d)
    return sqrt(zsp**3*(1 if L == 0 else 1.5 if L == 1 else 3.75)*sum(0 if w(i) == 0 else w(i)*(w(i)/sqrt(e(i)+e(i))**(2*L+3)+2*sum(w(j)/sqrt(e(i)+e(j))**(2*L+3) for j in range(i))) for i in range(n+zm(1+c//4))))
@table(5, 4, 4)
def zeta(c: Nat, P: Nat, q: Nat) -> Real:
    return sum(0 if zneed(zkd(P),q,d) == 0 else sum(zr1(c,P,q,d,h) for h in range(znC(P)))+zr2(c,P,q,d) for d in range(2))
def zP(s: Nat) -> Nat:
    return (s+1)//2
def zfl(s: Nat) -> Nat:
    return 1 if s == 2 or s == 4 else 0
def zfo(f: Nat, q: Nat) -> Nat:
    return q if f == 0 or q < 2 else 5-q
def zsa(s: Nat) -> Nat:
    return (0 if s == 0 else 2 if s == 1 else 3 if s == 2 else 2 if s == 3 else 3 if s == 4 else 2)
def zsb(s: Nat) -> Nat:
    return (1 if s == 0 else 0 if s == 1 else 0 if s == 2 else 1 if s == 3 else 1 if s == 4 else 3)
def zsc(s: Nat) -> Nat:
    return (2 if s == 0 else 1 if s == 1 else 2 if s == 2 else 3 if s == 3 else 0 if s == 4 else 0)
def zsd(s: Nat) -> Nat:
    return (3 if s == 0 else 3 if s == 1 else 1 if s == 2 else 0 if s == 3 else 2 if s == 4 else 1)
def zmx(s: Nat, t: Nat, q: Nat, d: Nat) -> Nat:
    return zex(zkd(zP(s)),zfo(zfl(s),q),d) if zfl(s) == zfl(t) else zey(zkd(zP(s)),zfo(zfl(s),q),d)
def zmy(s: Nat, t: Nat, q: Nat, d: Nat) -> Nat:
    return zey(zkd(zP(s)),zfo(zfl(s),q),d) if zfl(s) == zfl(t) else zex(zkd(zP(s)),zfo(zfl(s),q),d)
def zring(c: Nat, s: Nat, q: Nat, k: Nat, t: Nat, p: Nat) -> Real:
    return sum(0 if zneed(zkd(zP(s)),zfo(zfl(s),q),d) == 0 else sum(zf2(c,zP(s),zfo(zfl(s),q),d,i)*zTS(i,k,zP(t),zfo(zfl(t),p),zmx(s,t,q,d),zmy(s,t,q,d)) for i in range(zm(1+c//4))) for d in range(2))
def zci(l: Nat, o: Nat) -> Nat:
    return 2*l+o%2
def zRg(l: Nat, r: Nat, s: Nat, t: Nat, o1: Nat, a: Nat, o2: Nat, b: Nat, o3: Nat, c: Nat, o4: Nat, d: Nat) -> Real:
    return zring(zci(l,o3),s,c,zci(r,o1),t,a)*zS(o2,b,o4,d)
def zRe(l: Nat, r: Nat, s: Nat, t: Nat, o1: Nat, a: Nat, o2: Nat, b: Nat, o3: Nat, c: Nat, o4: Nat, d: Nat) -> Real:
    return zeta(zci(l,o3),zP(s),zfo(zfl(s),c))*zno(o1,a)*(1.415*znp(zP(t),zrr(r)))*abs(zS(o2,b,o4,d))
def zSS(o1: Nat, o2: Nat, o3: Nat, o4: Nat, s: Nat, t: Nat) -> Real:
    return zS(o1,zsc(s),o3,zsc(t))*zS(o2,zsd(s),o4,zsd(t))-zS(o1,zsc(s),o4,zsd(t))*zS(o2,zsd(s),o3,zsc(t))
def zcr(s: Nat, l: Nat, o: Nat, a: Nat, p: Nat, b: Nat) -> Real:
    return zcore(zP(s),l,o,zfo(zfl(s),a),p,zfo(zfl(s),b))
def zGa(l: Nat, o1: Nat, o2: Nat, r: Nat, o3: Nat, o4: Nat) -> Real:
    return sum(zOV(l,r,zP(s),zP(t))*zSS(o1,o2,o3,o4,s,t)-zRg(l,r,s,t,o1,zsc(s),o2,zsd(s),o3,zsc(t),o4,zsd(t))+zRg(l,r,s,t,o1,zsc(s),o2,zsd(s),o4,zsd(t),o3,zsc(t))+zRg(l,r,s,t,o2,zsd(s),o1,zsc(s),o3,zsc(t),o4,zsd(t))-zRg(l,r,s,t,o2,zsd(s),o1,zsc(s),o4,zsd(t),o3,zsc(t))+zcr(s,l,o3,zsc(t),o4,zsd(t))*zcr(t,zrr(r),o1,zsc(s),o2,zsd(s)) for s in range(6) for t in range(6))
def zGe(l: Nat, o1: Nat, o2: Nat, r: Nat, o3: Nat, o4: Nat) -> Real:
    return sum( zRe(l,r,s,t,o1,zsc(s),o2,zsd(s),o3,zsc(t),o4,zsd(t))+zRe(l,r,s,t,o1,zsc(s),o2,zsd(s),o4,zsd(t),o3,zsc(t))+zRe(l,r,s,t,o2,zsd(s),o1,zsc(s),o3,zsc(t),o4,zsd(t))+zRe(l,r,s,t,o2,zsd(s),o1,zsc(s),o4,zsd(t),o3,zsc(t)) for s in range(6) for t in range(6))
def zGN(l: Nat, o: Nat, p: Nat) -> Real:
    return sum(znp(zP(s),l)*zno(o,zsc(s))*zno(p,zsd(s)) for s in range(6))
def zGD(l: Nat, o: Nat, p: Nat, q: Nat, r: Nat) -> Real:
    return sum(znp(zP(s),l)*(zdo(o,q,zsc(s))*zno(p,zsd(s))+zno(q,zsc(s))*zdo(p,r,zsd(s))) for s in range(6))
def zos(m: Nat, o: Nat, k: Nat, a: Nat) -> Nat:
    return k if a == m else o
def zPN(m: Nat, o: Nat, k: Nat) -> Real:
    return zno(zos(m,o,k,0),0)*zno(zos(m,o,k,1),1)*zno(zos(m,o,k,2),2)*zno(zos(m,o,k,3),3)
def zPD(m: Nat, o: Nat, k: Nat, p: Nat, l: Nat) -> Real:
    return zdo(zos(m,o,k,0),zos(m,p,l,0),0)*zno(zos(m,o,k,1),1)*zno(zos(m,o,k,2),2)*zno(zos(m,o,k,3),3)+zno(zos(m,p,l,0),0)*zdo(zos(m,o,k,1),zos(m,p,l,1),1)*zno(zos(m,o,k,2),2)*zno(zos(m,o,k,3),3)+zno(zos(m,p,l,0),0)*zno(zos(m,p,l,1),1)*zdo(zos(m,o,k,2),zos(m,p,l,2),2)*zno(zos(m,o,k,3),3)+zno(zos(m,p,l,0),0)*zno(zos(m,p,l,1),1)*zno(zos(m,p,l,2),2)*zdo(zos(m,o,k,3),zos(m,p,l,3),3)
def zis(g: Nat, k: Nat) -> Nat:
    return 1 if g == k else 0
@table(4, 4)
def zgg(g: Nat, h: Nat) -> Real:
    return zGa(zis(g,1),zis(g,2),zis(g,3),zis(h,1),zis(h,2),zis(h,3))
@table(4, 4)
def zgr(g: Nat, h: Nat) -> Real:
    return zGe(zis(g,1),zis(g,2),zis(g,3),zis(h,1),zis(h,2),zis(h,3))
def zt4(l: Nat) -> Real:
    return ztot(10,zN(0),l)
ze4 = zN(0)*ztol
def zn4(l: Nat) -> Real:
    return sqrt(zt4(l)+ze4)
# The error budget.
zE1 = show(sum(zcr(s,7,3,zsa(t),3,zsb(t))*zSS(3,3,3,3,s,t) for s in range(6) for t in range(6)))
zFF = show(sqrt(sum((zS(3,0,3,zsa(t))*zS(3,1,3,zsb(t))-zS(3,0,3,zsb(t))*zS(3,1,3,zsa(t)))*zSS(3,3,3,3,0,t) for t in range(6))))
zE2 = show(zGa(2,2,2,2,2,2))
zeF = show(zPD(4,5,5,3,3))
zeK = show(sum(zPD(m,5,6,3,4) for m in range(4)))
zeL = show(sum(zPD(m,3,4,3,7) for m in range(4)))
zer = show(zeK+zGD(7,3,3,5,5))
zeU = show(zGD(2,5,5,0,0)+zGN(5,0,0))
zeB = show(zGD(1,5,5,0,0)+(zGD(2,6,5,1,0)+zGN(5,1,0))+(zGD(2,5,6,0,1)+zGN(5,0,1)))
zuu = show(zgg(0,0)+zgr(0,0))
zuE = show(zgr(0,0))
zbb = show(sum(zgg(g+1,h+1)+zgr(g+1,h+1) for g in range(3) for h in range(3)))
znu = show(sqrt(zuu)+zeU)
zne = show(zGN(3,5,5))
zdU = show(zeU+sqrt(zuu-2*(zov(0,0)-zoe4(0))+(zt4(3)+ze4)))
zdB = show(zeB+sqrt(zbb-2*(zov(1,1)+zov(2,1)+zov(3,1)-3*zoe4(1))+(zt4(4)+ze4)))
zBL = show(sqrt(zbb+4*(zov(1,3)+zov(2,3)+zov(3,3)+3*zoe4(3))+4*(zt4(6)+ze4)))
zde = show(zeF+zdU)
zr4 = show(zn4(0))
zrho = show(zer+zne+zdB+zr4+zc*zde)
zbeta = show(zE1+zE2+(zgg(0,1)+zgg(0,2)+zgg(0,3))+2*zov(0,3)+2*(zov(1,2)+zov(2,2)+zov(3,2))+(zt4(7)-zt4(8)+zt4(9)-zt4(10))/4-(zt4(11)-zt4(3)-zt4(6)))
zx1 = show(zeF*zGN(7,3,3)+(zFF+zeF)*zeK+zeF*(zGN(7,3,3)+sum(zPN(m,3,4) for m in range(4)))+2*zeF*(zn4(1)+zn4(6))+2*(znu+zn4(5))*zer+(zgr(0,1)+zgr(0,2)+zgr(0,3))+2*zoe4(3)+6*zoe4(2)+4*ze4)
zx2 = show(zGe(2,2,2,2,2,2))
zx3 = show(zGD(2,5,5,2,2)*zGN(6,2,2)+znu*zGD(6,5,5,2,2))
zx4 = show(zeU*zBL+znu*zeB)
zx5 = show(2*zn4(5)*(zne+zeB))
zx6 = show(2*zdU*zn4(1))
zerr = show(zx1+zx2+zx3+zx4+zx5+zx6)
zKu = show(zGN(4,5,5)+sqrt(zbb)+zeB+zn4(2))
zKd = show(zdU*zKu+zeF*(2*zKu+(zeK+zeL)))
zVd = show((zKd+11520*zde**2)/675+562.5*zde**2)
zFU = show(sum(zcr(s,0,3,zsa(t),3,zsb(t))*zSS(0,0,3,3,s,t) for s in range(6) for t in range(6)))
zn0 = show(sqrt(zFF**2+2*zFU)-(zeF+zeU+zn4(5)))
zn1 = show(sqrt(zFF**2+2*zFU+zuu)+(zeF+zeU+zn4(5)))
zE0 = show(zSE+zc)
zLB = show(-479.010674069)
zUB = show(-479.010662609)
def zt5(l: Nat) -> Real:
    return ztot(11,zN(1),l)
ze5 = zN(1)*(ztol*1000000)
zh5 = (zt5(2)-zt5(0)-zt5(1))/2
assert 0 <= zc and zSE <= 0 and 0 < zn0 and zUB < -464
assert zh5+464*zt5(0)+466*ze5 < 0 and show(zt5(1)+(464-zLB)*zh5-464*zLB*zt5(0)+230000*ze5) < 0 and -480 < zLB and zLB <= zUB
assert (zrho+abs(zLB-zE0)*zn1)**2 <= (-464-zLB+8)*(zbeta-zerr-(zc+300)*zde**2-max((zLB-zE0)*zn0**2,(zLB-zE0)*zn1**2))
assert zbeta+zerr+zVd < min((zUB-zE0)*zn0**2,(zUB-zE0)*zn1**2)
```

The certificate's arrays, by value or by size: zgn = [13, 13, 11, 24, 24, 18, 40, 28, 393, 393, 164]; zge: 11 × 393; zoc0: 6 × 3 × 393; zn: 3 × 3 × 40; zeps = [-287.99459420009384, -71.8425181571877, -71.75876757829485]; zK: 4 × 232 × 5; zcub: 4 × 232; zcb: 4 × 232; zU: 4 × 1104 × 5; zcu: 4 × 1104; zpa: 4 × 28; zcs = [4.333876313026077, 5.150316295448834, 3.0064265984472036, 3.6967254130530613]; znK = [80, 136, 232, 120]; znU = [496, 864, 1104, 432]; znC = [272, 265, 307, 167]; zN = [736, 88]; zx: 5 × 736; zA0: 2 × 736 × 4 × 4; zW0: 2 × 736 × 4 × 4; zm = [91, 69, 51]; zfe: 3 × 91; zf1: 5 × 4 × 4 × 2 × 307 × 91; zf2: 5 × 4 × 4 × 2 × 69; zrd: 16 × 2456 × 12 × 2.

The calls to `show` printed:

```text
[0.02898269225686909322649333 +/- 2.70e-27]
[0.9999999999556902934018521 +/- 2.13e-26]
[-0.02908625993811060348187824 +/- 9.55e-28]
[2.385671503412284108108795e-9 +/- 3.10e-26]
[2.856068871630989620725102e-8 +/- 1.05e-17]
[12.65976495165857869920295 +/- 5.25e-17]
[3.751023430427386682751828e-8 +/- 1.05e-17]
[3.803910180187015945979461e-6 +/- 7.29e-32]
[4.554076331726739176459103e-5 +/- 1.55e-27]
[0.0002408345432541155951087039 +/- 6.48e-27]
[1.076638065118533303161363e-11 +/- 6.48e-27]
[0.01730850917435485226782496 +/- 2.09e-24]
[0.01552264868851712336572556 +/- 2.12e-25]
[0.0009490853370285573613030191 +/- 8.45e-30]
[3.180959345355020022102438e-5 +/- 1.16e-22]
[0.002007823523400433923692483 +/- 5.32e-22]
[0.1779314212443827337349584 +/- 5.88e-24]
[3.181197912505361250513249e-5 +/- 1.16e-22]
[0.006990174130161335111788455 +/- 3.12e-30]
[0.01072155410463438004180980 +/- 1.05e-17]
[-0.0001061840714118026254705289 +/- 3.68e-29]
[9.539777769585353757261990e-8 +/- 1.08e-17]
[1.117271763813517908428239e-7 +/- 1.33e-24]
[1.125325214660722566704552e-7 +/- 2.04e-29]
[1.383748414627501161058273e-6 +/- 5.60e-29]
[3.614047156032295041130578e-7 +/- 5.88e-31]
[3.433662382961052294392441e-7 +/- 1.25e-24]
[2.408176844070113479696474e-6 +/- 1.08e-17]
[10.96389489149211174304406 +/- 8.43e-24]
[0.0003488395537095912468756670 +/- 1.27e-21]
[1.103321973816805649636094e-6 +/- 6.15e-24]
[-6.493655344183264350033865e-6 +/- 4.96e-31]
[0.9998080213026086700072435 +/- 6.33e-26]
[1.000299402060075455842559 +/- 5.60e-26]
[-479.0105600000000278804180 +/- 2.58e-23]
[-479.0106740690000000000000 +/- 1e-27]
[-479.0106626090000000000000 +/- 3e-27]
[-10.85916365081621301139322 +/- 1.38e-24]
```

## Proof

Comments that start with `-->` or `/->` are Lean's own output: what is new in the first goal and its hypotheses before the next tactic, apart from very long entries. In them, … is a subterm that hasn't changed since that goal or hypothesis was last shown.

```lean
noncomputable section
open MeasureTheory Finset Filter Topology
open scoped RealInnerProductSpace Matrix
set_option maxHeartbeats 400000
set_option autoImplicit false
section

section
variable {E F G : Type} [NormedAddCommGroup E] [NormedSpace ℝ E] [NormedAddCommGroup F] [NormedSpace ℝ F] [NormedAddCommGroup G] [NormedSpace ℝ G] {f g : E → ℝ}
def Dec (f : E → ℝ) := ∀ k : ℝ, 0 ≤ k → ∃ C, 0 ≤ C ∧ ∀ x, |f x| ≤ C * Real.exp (-k*‖x‖)
def DD (v : E) (f : E → ℝ) (x : E) : ℝ := deriv (fun t : ℝ => f (x+t•v)) 0
lemma DD_eq (h : Differentiable ℝ f) (v x) : DD v f x = fderiv ℝ f x v := (h x).lineDeriv_eq_fderiv
lemma DD_has (h : Differentiable ℝ f) (v x) : HasDerivAt (fun t : ℝ => f (x+t•v)) (DD v f x) 0 := by
  rw [DD_eq h]; /-> ⊢ HasDerivAt (fun t => f (x + t • v)) ((fderiv ℝ f x) v) 0 -/ exact (h x).hasFDerivAt.hasLineDerivAt v
lemma DD_add (h : Differentiable ℝ f) (k : Differentiable ℝ g) (v) : DD v (fun x => f x+g x) = fun x => DD v f x+DD v g x :=
  funext fun x => ((DD_has h v x).add (DD_has k v x)).deriv
lemma DD_mul (h : Differentiable ℝ f) (k : Differentiable ℝ g) (v) : DD v (fun x => f x*g x) = fun x => DD v f x*g x+f x*DD v g x :=
  funext fun x => ((DD_has h v x).mul (DD_has k v x)).deriv.trans (by simp)
lemma DD_cmul (c : ℝ) (v) : DD v (fun x => c*f x) = fun x => c*DD v f x := by
  ext x; /-> x : E  ⊢ DD v (fun x => c * f x) x = c * DD v f x -/ simp [DD]
lemma DD_comp (L : F →L[ℝ] E) (v) : DD v (fun x => f (L x)) = fun x => DD (L v) f (L x) := by
  ext x; /-> x : F  ⊢ DD v (fun x => f (L x)) x = DD (L v) f (L x) -/ simp [DD]
lemma DD_lin (L : E →L[ℝ] ℝ) (v) : DD v (fun x => L x) = fun _ => L v := by
  ext x; /-> x : E  ⊢ DD v (fun x => L x) x = L v -/ simp [DD]
def Nc : ℕ → (E → ℝ) → Prop
 | 0, _ => True
 | n+1, f => (ContDiff ℝ (⊤:ℕ∞) f ∧ Dec f) ∧ ∀ v, Nc n (DD v f)
@[fun_prop] def Nice (f : E → ℝ) := ∀ n, Nc n f
lemma Nice.sm (h : Nice f) : ContDiff ℝ (⊤:ℕ∞) f := (h 1).1.1
lemma Nice.df (h : Nice f) : Differentiable ℝ f := h.sm.differentiable (by simp)
lemma Nice.ct (h : Nice f) : Continuous f := h.sm.continuous
lemma Nice.dec (h : Nice f) : Dec f := (h 1).1.2
@[fun_prop] lemma Nice.d (h : Nice f) (v) : Nice (DD v f) := fun n => (h (n+1)).2 v
lemma Nice.bd (h : Nice f) : ∃ C, ∀ x, |f x| ≤ C := by
  obtain ⟨C,_,h⟩ := h.dec 0 le_rfl; /-> C : ℝ;  left✝ : 0 ≤ C;  h : ∀ (x : E), |f x| ≤ C * Real.exp (-0 * ‖x‖) -/ exact ⟨C, by simpa using h⟩
lemma Nc.add {n} (h : Nc n f) (k : Nc n g) : Nc n fun x => f x+g x := by
  induction n generalizing f g with
  --> h : Nc 0 f;  k : Nc 0 g  ⊢ Nc 0 fun x => f x + g x
  | zero => trivial
  | succ n ih =>
    --> ih : ∀ {f g : E → ℝ}, Nc n f → Nc n g → Nc n fun x => f x + g x;  h : Nc (n + 1) f;  k : Nc (n + 1) g
    --> ⊢ Nc (n + 1) fun x => f x + g x
    refine ⟨⟨h.1.1.add k.1.1, fun a ha => ?_⟩, fun v => ?_⟩
    --> a : ℝ;  ha : 0 ≤ a  ⊢ ∃ C, 0 ≤ C ∧ ∀ (x : E), |(fun x => f x + g x) x| ≤ C * Real.exp (-a * ‖x‖)
    · obtain ⟨C,_,h⟩ := h.1.2 a ha; obtain ⟨D,_,k⟩ := k.1.2 a ha
      --> C : ℝ;  left✝¹ : 0 ≤ C;  h : ∀ (x : E), |f x| ≤ C * Real.exp (-a * ‖x‖);  D : ℝ;  left✝ : 0 ≤ D
      --> k : ∀ (x : E), |g x| ≤ D * Real.exp (-a * ‖x‖)
      exact ⟨C+D, by positivity, fun x => by linarith [h x,k x,abs_add_le (f x) (g x)]⟩
    --> v : E  ⊢ Nc n (DD v fun x => f x + g x)
    · rw [DD_add (h.1.1.differentiable (by simp)) (k.1.1.differentiable (by simp))]; /-> ⊢ Nc n fun x => DD v f x + DD v g x -/ exact ih (h.2 v) (k.2 v)
lemma Nc.cmul {n} (h : Nc n f) (c : ℝ) : Nc n fun x => c*f x := by
  induction n generalizing f with
  --> h : Nc 0 f  ⊢ Nc 0 fun x => c * f x
  | zero => trivial
  | succ n ih =>
    --> ih : ∀ {f : E → ℝ}, Nc n f → Nc n fun x => c * f x;  h : Nc (n + 1) f  ⊢ Nc (n + 1) fun x => c * f x
    refine ⟨⟨contDiff_const.mul h.1.1, fun a ha => ?_⟩, fun v => ?_⟩
    --> a : ℝ;  ha : 0 ≤ a  ⊢ ∃ C, 0 ≤ C ∧ ∀ (x : E), |(fun x => c * f x) x| ≤ C * Real.exp (-a * ‖x‖)
    · obtain ⟨C,_,h⟩ := h.1.2 a ha
      --> C : ℝ;  left✝ : 0 ≤ C;  h : ∀ (x : E), |f x| ≤ C * Real.exp (-a * ‖x‖)
      exact ⟨|c| *C, by positivity, fun x => by rw [abs_mul,mul_assoc]; gcongr; /-> x : E  ⊢ |f x| ≤ C * Real.exp (-a * ‖x‖) -/ exact h x⟩
    --> v : E  ⊢ Nc n (DD v fun x => c * f x)
    · rw [DD_cmul]; /-> ⊢ Nc n fun x => c * DD v f x -/ exact ih (h.2 v)
lemma Nc.down {n} (h : Nc (n+1) f) : Nc n f := by
  induction n generalizing f with
  --> h : Nc (0 + 1) f  ⊢ Nc 0 f
  | zero => trivial
  --> ih : ∀ {f : E → ℝ}, Nc (n + 1) f → Nc n f;  h : Nc (n + 1 + 1) f  ⊢ Nc (n + 1) f
  | succ n ih => exact ⟨h.1, fun v => ih (h.2 v)⟩
lemma Nc.lin {n} (h : Nc n f) (L : E →L[ℝ] ℝ) : Nc n fun x => L x*f x := by
  induction n generalizing f with
  --> h : Nc 0 f  ⊢ Nc 0 fun x => L x * f x
  | zero => trivial
  | succ n ih =>
    --> ih : ∀ {f : E → ℝ}, Nc n f → Nc n fun x => L x * f x;  h : Nc (n + 1) f
    --> ⊢ Nc (n + 1) fun x => L x * f x
    refine ⟨⟨L.contDiff.mul h.1.1, fun a ha => ?_⟩, fun v => ?_⟩
    --> a : ℝ;  ha : 0 ≤ a  ⊢ ∃ C, 0 ≤ C ∧ ∀ (x : E), |(fun x => L x * f x) x| ≤ C * Real.exp (-a * ‖x‖)
    · obtain ⟨C,_,h⟩ := h.1.2 (a+1) (by linarith)
      --> C : ℝ;  left✝ : 0 ≤ C;  h : ∀ (x : E), |f x| ≤ C * Real.exp (-(a + 1) * ‖x‖)
      refine ⟨‖L‖*C, by positivity, fun x => ?_⟩
      --> x : E  ⊢ |(fun x => L x * f x) x| ≤ ‖L‖ * C * Real.exp (-a * ‖x‖)
      calc _ ≤ (‖L‖*Real.exp ‖x‖)*(C*Real.exp (-(a+1)*‖x‖)) := by
            rw [abs_mul]; /-> ⊢ |L x| * |f x| ≤ ‖L‖ * Real.exp ‖x‖ * (C * Real.exp (-(a + 1) * ‖x‖)) -/ exact mul_le_mul (L.le_opNorm_of_le (by linarith [Real.add_one_le_exp ‖x‖])) (h x) (by positivity) (by positivity)
        _ = _ := by rw [mul_mul_mul_comm,← Real.exp_add]; /-> ⊢ ‖L‖ * C * Real.exp (‖x‖ + -(a + 1) * ‖x‖) = ‖L‖ * C * Real.exp (-a * ‖x‖) -/ ring_nf
    --> v : E  ⊢ Nc n (DD v fun x => L x * f x)
    · rw [DD_mul L.differentiable (h.1.1.differentiable (by simp)),DD_lin]; /-> ⊢ Nc n fun x => (fun x => L v) x * f x + L x * DD v f x -/ exact (h.down.cmul _).add (ih (h.2 v))
lemma nice_cs (h : ContDiff ℝ (⊤:ℕ∞) f) (k : HasCompactSupport f) : Nice f := by
  intro n
  --> n : ℕ  ⊢ Nc n f
  induction n generalizing f with
  --> ⊢ Nc 0 f
  | zero => trivial
  | succ n ih =>
    --> ih : ∀ {f : E → ℝ}, ContDiff ℝ (↑⊤) f → HasCompactSupport f → Nc n f  ⊢ Nc (n + 1) f
    refine ⟨⟨h, fun a ha => ?_⟩, fun v => ?_⟩
    --> a : ℝ;  ha : 0 ≤ a  ⊢ ∃ C, 0 ≤ C ∧ ∀ (x : E), |f x| ≤ C * Real.exp (-a * ‖x‖)
    · have := h.continuous
      --> this : Continuous[PseudoMetricSpace.toUniformSpace.toTopologicalSpace, _] f
      obtain ⟨C,hC⟩ := Continuous.bounded_above_of_compact_support (f := fun x => f x*Real.exp (a*‖x‖)) (by fun_prop) k.mul_right
      --> C : ℝ;  hC : ∀ (x : E), ‖f x * Real.exp (a * ‖x‖)‖ ≤ C
      refine ⟨C,(norm_nonneg _).trans (hC 0), fun x => ?_⟩
      --> x : E
      rw [neg_mul,Real.exp_neg,le_mul_inv_iff₀ (by positivity)]; /-> ⊢ |f x| * Real.exp (a * ‖x‖) ≤ C -/ simpa using hC x
    --> v : E  ⊢ Nc n (DD v f)
    · rw [funext (DD_eq (h.differentiable (by simp)) v)]
      --> ⊢ Nc n fun x => (fderiv ℝ f x) v
      exact ih ((h.fderiv_right (by simp)).clm_apply contDiff_const) (k.fderiv_apply ℝ v)
@[fun_prop] lemma Nice.add (h : Nice f) (k : Nice g) : Nice fun x => f x+g x := fun n => (h n).add (k n)
@[fun_prop] lemma Nice.cmul (h : Nice f) (c : ℝ) : Nice fun x => c*f x := fun n => (h n).cmul c
@[fun_prop] lemma Nice.sub (h : Nice f) (k : Nice g) : Nice fun x => f x-g x := by
  simpa [sub_eq_add_neg] using h.add (k.cmul (-1))
@[fun_prop] lemma Nice.sum {ι : Type} (s : Finset ι) {f : ι → E → ℝ} (h : ∀ i, Nice (f i)) : Nice fun x => ∑ i∈s, f i x := by
  classical
  induction s using Finset.induction with
  --> ⊢ Nice fun x => ∑ i ∈ ∅, f i x
  | empty => exact nice_cs contDiff_const HasCompactSupport.zero
  --> a : ι;  ha : a ∉ s;  ih : Nice fun x => ∑ i ∈ s, f i x  ⊢ Nice fun x => ∑ i ∈ insert a s, f i x
  | insert a s ha ih => simpa [ha] using (h a).add ih
lemma Nice.sum' {ι : Type} (s : Finset ι) {f : ι → E → ℝ} (h : ∀ i∈s, Nice (f i)) : Nice fun x => ∑ i∈s, f i x := by
  simp_rw [← s.sum_attach]; /-> ⊢ Nice fun x => ∑ x_1 ∈ s.attach, f (↑x_1) x -/ exact Nice.sum _ fun i => h _ i.2
lemma Nice.tens {g : F → ℝ} (h : Nice f) (k : Nice g) (L : G →L[ℝ] E) (M : G →L[ℝ] F) (b : ∀ x, ‖x‖ ≤ ‖L x‖+‖M x‖) : Nice fun x => f (L x)*g (M x) := by
  intro n
  --> n : ℕ  ⊢ Nc n fun x => f (L x) * g (M x)
  induction n generalizing f g with
  --> ⊢ Nc 0 fun x => f (L x) * g (M x)
  | zero => trivial
  | succ n ih =>
    --> ih : ∀ {f : E → ℝ} {g : F → ℝ}, Nice f → Nice g → Nc n fun x => f (L x) * g (M x)
    --> ⊢ Nc (n + 1) fun x => f (L x) * g (M x)
    refine ⟨⟨(h.sm.comp L.contDiff).mul (k.sm.comp M.contDiff), fun a ha => ?_⟩, fun v => ?_⟩
    --> a : ℝ;  ha : 0 ≤ a
    --> ⊢ ∃ C, 0 ≤ C ∧ ∀ (x : G), |(fun x => f (L x) * g (M x)) x| ≤ C * Real.exp (-a * ‖x‖)
    · obtain ⟨C,_,h⟩ := h.dec a ha; obtain ⟨D,_,k⟩ := k.dec a ha
      --> C : ℝ;  left✝¹ : 0 ≤ C;  h : ∀ (x : E), |f x| ≤ C * Real.exp (-a * ‖x‖);  D : ℝ;  left✝ : 0 ≤ D
      --> k : ∀ (x : F), |g x| ≤ D * Real.exp (-a * ‖x‖)
      refine ⟨C*D, by positivity, fun x => ?_⟩
      --> x : G  ⊢ |(fun x => f (L x) * g (M x)) x| ≤ C * D * Real.exp (-a * ‖x‖)
      rw [abs_mul]; refine (mul_le_mul (h _) (k _) (by positivity) (by positivity)).trans ?_
      --> ⊢ C * Real.exp (-a * ‖L x‖) * (D * Real.exp (-a * ‖M x‖)) ≤ C * D * Real.exp (-a * ‖x‖)
      rw [mul_mul_mul_comm,← Real.exp_add]; gcongr _*Real.exp ?_; /-> ⊢ -a * ‖L x‖ + -a * ‖M x‖ ≤ -a * ‖x‖ -/ nlinarith [b x]
    --> v : G  ⊢ Nc n (DD v fun x => f (L x) * g (M x))
    · rw [DD_mul (f := fun x => f (L x)) (g := fun x => g (M x)) (h.df.comp L.differentiable) (k.df.comp M.differentiable),DD_comp,DD_comp]
      --> ⊢ Nc n fun x => (fun x => DD (L v) f (L x)) x * g (M x) + f (L x) * (fun x => DD (M v) g (M x)) x
      exact (ih (h.d _) k).add (ih h (k.d _))
@[fun_prop] lemma Nice.mul (h : Nice f) (k : Nice g) : Nice fun x => f x*g x :=
  h.tens k (.id ℝ E) (.id ℝ E) (by simp)
lemma Nice.aff (h : Nice f) (L : G →L[ℝ] E) (b : ∀ x, ‖x‖ ≤ ‖L x‖) (y : E) : Nice fun x => f (y+L x) := by
  intro n
  --> n : ℕ  ⊢ Nc n fun x => f (y + L x)
  induction n generalizing f with
  --> ⊢ Nc 0 fun x => f (y + L x)
  | zero => trivial
  | succ n ih =>
    --> ih : ∀ {f : E → ℝ}, Nice f → Nc n fun x => f (y + L x)  ⊢ Nc (n + 1) fun x => f (y + L x)
    refine ⟨⟨h.sm.comp (by fun_prop), fun a ha => ?_⟩, fun v => ?_⟩
    --> a : ℝ;  ha : 0 ≤ a  ⊢ ∃ C, 0 ≤ C ∧ ∀ (x : G), |(fun x => f (y + L x)) x| ≤ C * Real.exp (-a * ‖x‖)
    · obtain ⟨C,_,h⟩ := h.dec a ha
      --> C : ℝ;  left✝ : 0 ≤ C;  h : ∀ (x : E), |f x| ≤ C * Real.exp (-a * ‖x‖)
      refine ⟨C*Real.exp (a*‖y‖), by positivity, fun x => (h _).trans ?_⟩
      --> x : G  ⊢ C * Real.exp (-a * ‖y + L x‖) ≤ C * Real.exp (a * ‖y‖) * Real.exp (-a * ‖x‖)
      have : ‖L x‖ ≤ ‖y+L x‖+‖y‖ := by simpa using norm_sub_le (y+L x) y
      rw [mul_assoc,← Real.exp_add]; gcongr _*Real.exp ?_; /-> ⊢ -a * ‖y + L x‖ ≤ a * ‖y‖ + -a * ‖x‖ -/ nlinarith [b x]
    --> v : G  ⊢ Nc n (DD v fun x => f (y + L x))
    · convert ih (h.d (L v)) using 1; ext x; /-> x : G  ⊢ DD v (fun x => f (y + L x)) x = DD (L v) f (y + L x) -/ simp [DD,add_assoc]
lemma Nice.cp (h : Nice f) (L : G →L[ℝ] E) (b : ∀ x, ‖x‖ ≤ ‖L x‖) : Nice fun x => f (L x) := by
  simpa using h.aff L b 0
def Po (p : E → ℝ) := ∀ f, Nice f → Nice fun x => p x*f x
lemma Po.c (c : ℝ) : Po fun _ : E => c := fun _ h => h.cmul c
lemma Po.lin (L : E →L[ℝ] ℝ) : Po fun x => L x := fun _ h n => (h n).lin L
lemma Po.add (h : Po f) (k : Po g) : Po fun x => f x+g x := fun u hu => by simpa [add_mul] using (h u hu).add (k u hu)
lemma Po.sub (h : Po f) (k : Po g) : Po fun x => f x-g x := fun u hu => by simpa [sub_mul] using (h u hu).sub (k u hu)
lemma Po.mul (h : Po f) (k : Po g) : Po fun x => f x*g x := fun u hu => by simpa [mul_assoc] using h _ (k u hu)
lemma Po.pow (h : Po f) (n : ℕ) : Po fun x => f x^n := by
  induction n with
  --> ⊢ Po fun x => f x ^ 0
  | zero => simpa using Po.c 1
  --> ih : Po fun x => f x ^ n  ⊢ Po fun x => f x ^ (n + 1)
  | succ n ih => exact ih.mul h
lemma Po.sum {ι : Type} (s : Finset ι) {f : ι → E → ℝ} (h : ∀ i, Po (f i)) : Po fun x => ∑ i∈s, f i x :=
  fun u hu => by simpa [sum_mul] using Nice.sum s fun i => h i u hu
variable [FiniteDimensional ℝ E]
lemma DD_gs (q : E → ℝ) (x v : E) (a b : ℝ) (h : ∀ t : ℝ, q (x+t•v) = q x+t*a+t^2*b) : DD v (fun x => Real.exp (-q x)) x = -a*Real.exp (-q x) := by
  simp only [DD,h]
  --> ⊢ deriv (fun t => Real.exp (-(q x + t * a + t ^ 2 * b))) 0 = -a * Real.exp (-q x)
  exact ((((hasDerivAt_id' (0:ℝ)).mul_const a).const_add (q x)).fun_add ((hasDerivAt_pow 2 (0:ℝ)).mul_const b)).fun_neg.exp.deriv.trans (by simp; /-> ⊢ Real.exp (-q x) * a = a * Real.exp (-q x) -/ ring)
lemma nice_gs (q : E → ℝ) (B : E → E →ₗ[ℝ] ℝ) (hs : ContDiff ℝ (⊤:ℕ∞) q) (h : ∀ x v (t : ℝ), q (x+t•v) = q x+t*B v x+t^2*q v) (hp : ∀ x, x ≠ 0 → 0 < q x) : Nice fun x => Real.exp (-q x) := by
  have q0 : q 0 = 0 := by simpa using h 0 0 1
  obtain ⟨e,e0,he⟩ := (isCompact_sphere (0:E) 1).exists_forall_le' hs.continuous.continuousOn (a := 0) (fun x hx => hp x (by rintro rfl; /-> hx : 0 ∈ Metric.sphere 0 1  ⊢ False -/ simp at hx))
  --> e : ℝ;  e0 : 0 < e;  he : ∀ b ∈ Metric.sphere 0 1, e ≤ q b
  have lo (x) : ‖x‖^2*e ≤ q x := by
    by_cases hx : x = 0
    --> hx : x = 0
    · simp [hx,q0]
    --> hx : ¬x = 0
    have := h 0 (‖x‖⁻¹•x) ‖x‖
    --> this : q (0 + ‖x‖ • ‖x‖⁻¹ • x) = q 0 + ‖x‖ * (B (‖x‖⁻¹ • x)) 0 + ‖x‖ ^ 2 * q (‖x‖⁻¹ • x)
    simp [q0,hx,smul_smul] at this
    --> this : q x = ‖x‖ ^ 2 * q (‖x‖⁻¹ • x)
    rw [this]; gcongr; apply he; /-> ⊢ ‖x‖⁻¹ • x ∈ Metric.sphere 0 1 -/ simp [norm_smul,hx]
  intro n
  --> n : ℕ  ⊢ Nc n fun x => Real.exp (-q x)
  induction n with
  --> ⊢ Nc 0 fun x => Real.exp (-q x)
  | zero => trivial
  | succ n ih =>
    --> ih : Nc n fun x => Real.exp (-q x)  ⊢ Nc (n + 1) fun x => Real.exp (-q x)
    refine ⟨⟨by fun_prop, fun a ha => ⟨Real.exp (a^2/e), by positivity, fun x => ?_⟩⟩, fun v => ?_⟩
    --> a : ℝ;  ha : 0 ≤ a;  x : E
    --> ⊢ |(fun x => Real.exp (-q x)) x| ≤ Real.exp (a ^ 2 / e) * Real.exp (-a * ‖x‖)
    · rw [Real.abs_exp,← Real.exp_add,Real.exp_le_exp]
      --> ⊢ -q x ≤ a ^ 2 / e + -a * ‖x‖
      have : a*‖x‖-‖x‖^2*e ≤ a^2/e := by rw [le_div_iff₀ e0]; /-> ⊢ (a * ‖x‖ - ‖x‖ ^ 2 * e) * e ≤ a ^ 2 -/ nlinarith [sq_nonneg (a/2-‖x‖*e),sq_nonneg a]
      linarith [lo x]
    --> v : E  ⊢ Nc n (DD v fun x => Real.exp (-q x))
    · rw [funext fun x => DD_gs q x v _ _ (h x v)]; /-> ⊢ Nc n fun x => -(B v) x * Real.exp (-q x) -/ exact ih.lin (-B v).toContinuousLinearMap
end
section
variable {E : Type} [NormedAddCommGroup E] [NormedSpace ℝ E] [FiniteDimensional ℝ E] [MeasureSpace E] [BorelSpace E] [(volume : Measure E).IsAddHaarMeasure] {f g : E → ℝ}
lemma int_pe (n : ℕ) : IntegrableOn (fun y : ℝ => y^n*Real.exp (-y)) (Set.Ioi 0) := by
  simpa [mul_comm] using Real.GammaIntegral_convergent (s := n+1) (by positivity)
lemma int_exp : Integrable fun x : E => Real.exp (-‖x‖) := by
  rcases subsingleton_or_nontrivial E with h|h
  --> h : Subsingleton E
  · exact Integrable.of_finite
  --> h : Nontrivial E
  exact (integrable_fun_norm_addHaar volume (f := fun y => Real.exp (-y))).2 (int_pe _)
lemma Nice.int (h : Nice f) : Integrable f := by
  obtain ⟨C,_,k⟩ := h.dec 1 zero_le_one
  --> C : ℝ;  left✝ : 0 ≤ C;  k : ∀ (x : E), |f x| ≤ C * Real.exp (-1 * ‖x‖)
  exact (int_exp.const_mul C).mono' h.ct.aestronglyMeasurable (.of_forall (by simpa using k))
lemma Nice.i0 (h : Nice f) (v) : ∫ x, DD v f x = 0 := by
  have := integral_mul_fderiv_eq_neg_fderiv_mul_of_integrable (μ := volume) (f := fun _ => (1:ℝ)) (g := f) (v := v) (by simp) (by simpa [← DD_eq h.df] using (h.d v).int) (by simpa using h.int) (by simp) (fun x _ => h.df x)
  --> this : ∫ (x : E), 1 * (fderiv ℝ f x) v = -∫ (x : E), (fderiv ℝ (fun x => 1) x) v * f x
  simpa [← DD_eq h.df] using this
lemma Nice.ibp (h : Nice f) (k : Nice g) (v) : ∫ x, f x*DD v g x = -∫ x, DD v f x*g x := by
  have := (h.mul k).i0 v
  --> this : ∫ (x : E), DD v (fun x => f x * g x) x = 0
  rw [DD_mul h.df k.df,integral_add ((h.d v).mul k).int (h.mul (k.d v)).int] at this; /-> this : (∫ (a : E), DD v f a * g a) + ∫ (a : E), f a * DD v g a = 0 -/ linarith
end
section
variable {α β : Type} [MeasureSpace α] [MeasureSpace β] {f g : α → ℝ}
@[fun_prop] def Sq (f : α → ℝ) := MemLp f 2
@[fun_prop] lemma Sq.add (h : Sq f) (k : Sq g) : Sq fun x => f x+g x := MemLp.add h k
@[fun_prop] lemma Sq.sub (h : Sq f) (k : Sq g) : Sq fun x => f x-g x := MemLp.sub h k
@[fun_prop] lemma Sq.cmul (h : Sq f) (c : ℝ) : Sq fun x => c*f x := MemLp.const_mul h c
@[fun_prop] lemma Sq.sum {ι : Type} (s : Finset ι) {f : ι → α → ℝ} (h : ∀ i, Sq (f i)) : Sq fun x => ∑ i∈s, f i x := memLp_finsetSum s fun i _ => h i
lemma Sq.sum' {ι : Type} (s : Finset ι) {f : ι → α → ℝ} (h : ∀ i∈s, Sq (f i)) : Sq fun x => ∑ i∈s, f i x := memLp_finsetSum s h
lemma Sq.int (h : Sq f) (k : Sq g) : Integrable fun x => f x*g x := MemLp.integrable_mul h k
lemma Sq.of (m : AEStronglyMeasurable f) (h : Integrable fun x => f x*f x) : Sq f := (memLp_two_iff_integrable_sq m).2 (by simpa [sq] using h)
abbrev Hs (α : Type) [MeasureSpace α] := Lp ℝ 2 (volume : Measure α)
open Classical in
@[irreducible] def tL (f : α → ℝ) : Hs α := if h : MemLp f 2 then h.toLp f else 0
lemma tL_ae (h : Sq f) : tL f =ᵐ[volume] f := by
  unfold Sq at h; rw [tL,dif_pos h]; /-> h : MemLp f 2 volume  ⊢ ↑↑(MemLp.toLp f h) =ᵐ[volume] f -/ exact h.coeFn_toLp
lemma tL_coe (u : Hs α) : tL u = u := Lp.ext (tL_ae (Lp.memLp u))
lemma tL_in (h : Sq f) (k : Sq g) : ⟪tL f,tL g⟫ = ∫ x, f x*g x := by
  rw [L2.inner_def]; apply integral_congr_ae; filter_upwards [tL_ae h,tL_ae k] with x a b; /-> x : α;  a : ↑↑(tL f) x = f x;  b : ↑↑(tL g) x = g x  ⊢ ⟪↑↑(tL f) x, ↑↑(tL g) x⟫ = f x * g x -/ simp [a,b,mul_comm]
lemma tL_n (h : Sq f) : ‖tL f‖^2 = ∫ x, f x*f x := by rw [← tL_in h h,real_inner_self_eq_norm_sq]
lemma tL_add (h : Sq f) (k : Sq g) : tL (fun x => f x+g x) = tL f+tL g :=
  Lp.ext ((tL_ae (h.add k)).trans ((Lp.coeFn_add _ _).trans ((tL_ae h).add (tL_ae k))).symm)
lemma tL_sub (h : Sq f) (k : Sq g) : tL (fun x => f x-g x) = tL f-tL g :=
  Lp.ext ((tL_ae (h.sub k)).trans ((Lp.coeFn_sub _ _).trans ((tL_ae h).sub (tL_ae k))).symm)
lemma tL_cmul (h : Sq f) (c : ℝ) : tL (fun x => c*f x) = c•tL f :=
  Lp.ext ((tL_ae (h.cmul c)).trans ((Lp.coeFn_smul _ _).trans ((tL_ae h).const_smul c)).symm)
lemma tL_zero : tL (fun _ : α => 0) = 0 := by simpa using tL_cmul (f := (0 : α → ℝ)) MemLp.zero 0
lemma tL_sum {ι : Type} (s : Finset ι) {f : ι → α → ℝ} (h : ∀ i∈s, Sq (f i)) : tL (fun x => ∑ i∈s, f i x) = ∑ i∈s, tL (f i) := by
  classical
  induction s using Finset.induction with
  --> h : ∀ i ∈ ∅, Sq (f i)  ⊢ (tL fun x => ∑ i ∈ ∅, f i x) = ∑ i ∈ ∅, tL (f i)
  | empty => simp [tL_zero]
  | insert a s ha ih =>
    --> a : ι;  ha : a ∉ s;  ih : (∀ i ∈ s, Sq (f i)) → (tL fun x => ∑ i ∈ s, f i x) = ∑ i ∈ s, tL (f i)
    --> h : ∀ i ∈ insert a s, Sq (f i)  ⊢ (tL fun x => ∑ i ∈ insert a s, f i x) = ∑ i ∈ insert a s, tL (f i)
    rw [forall_mem_insert] at h; simp only [sum_insert ha]; /-> h : Sq (f a) ∧ ∀ x ∈ s, Sq (f x)  ⊢ (tL fun x => f a x + ∑ i ∈ s, f i x) = tL (f a) + ∑ i ∈ s, tL (f i) -/ rw [tL_add h.1 (Sq.sum' _ h.2),ih h.2]
/-- `f` is integrable with integral `a`. -/
def HI (f : α → ℝ) (a : ℝ) := Integrable f ∧ ∫ x, f x = a
variable {a b : ℝ}
lemma HI.add (h : HI f a) (k : HI g b) : HI (fun x => f x+g x) (a+b) := ⟨h.1.add k.1, by rw [integral_add h.1 k.1,h.2,k.2]⟩
lemma HI.sub (h : HI f a) (k : HI g b) : HI (fun x => f x-g x) (a-b) := ⟨h.1.sub k.1, by rw [integral_sub h.1 k.1,h.2,k.2]⟩
lemma HI.cmul (h : HI f a) (c : ℝ) : HI (fun x => c*f x) (c*a) := ⟨h.1.const_mul c, by rw [integral_const_mul,h.2]⟩
lemma HI.sum {ι : Type} (s : Finset ι) {f : ι → α → ℝ} {a : ι → ℝ} (h : ∀ i∈s, HI (f i) (a i)) : HI (fun x => ∑ i∈s, f i x) (∑ i∈s, a i) := …  -- left out, as it's much like another proof
lemma HI.ae (h : HI f a) (e : ∀ᵐ x, g x = f x) (k : b = a) : HI g b := ⟨h.1.congr (EventuallyEq.symm e), by rw [integral_congr_ae e,h.2,k]⟩
lemma HI.cg (h : HI f a) (e : ∀ x, g x = f x) (k : b = a) : HI g b := h.ae (.of_forall e) k
lemma HI.eq (h : HI f a) (k : HI g b) (e : ∀ x, f x = g x) : a = b := h.2.symm.trans (k.cg e rfl).2
lemma hi (h : Integrable f) : HI f (∫ x, f x) := ⟨h,rfl⟩
lemma HI.pos (h : HI f a) (e : ∀ᵐ x, 0 ≤ f x) : 0 ≤ a := h.2 ▸ integral_nonneg_of_ae e
lemma Sq.hi (h : Sq f) (k : Sq g) : HI (fun x => f x*g x) ⟪tL f,tL g⟫ := ⟨h.int k,(tL_in h k).symm⟩
lemma HI.mp (h : HI f a) {e : β → α} (m : MeasurePreserving e) : HI (fun x => f (e x)) a := …  -- left out, as it's much like another proof
lemma Sq.mp (h : Sq f) {e : β → α} (m : MeasurePreserving e) : Sq fun x => f (e x) := MemLp.comp_measurePreserving h m
lemma tL_mp (h : Sq f) (k : Sq g) {e : β → α} (m : MeasurePreserving e) : ⟪tL fun x => f (e x),tL fun x => g (e x)⟫ = ⟪tL f,tL g⟫ :=
  ((h.mp m).hi (k.mp m)).eq ((h.hi k).mp m) fun _ => rfl
variable [SigmaFinite (volume : Measure α)] [SigmaFinite (volume : Measure β)]
lemma HI.prod {g : β → ℝ} (h : HI f a) (k : HI g b) : HI (fun x : α×β => f x.1*g x.2) (a*b) := ⟨h.1.mul_prod k.1, (integral_prod_mul f g).trans (by rw [h.2,k.2])⟩
lemma Sq.prod {g : β → ℝ} (h : Sq f) (k : Sq g) : Sq fun x : α×β => f x.1*g x.2 :=
  .of (h.1.comp_fst.mul k.1.comp_snd) (((h.hi h).prod (k.hi k)).cg (fun _ => by ring) rfl).1
lemma Sq.slice {F : α×β → ℝ} (h : Sq F) : ∀ᵐ y, Sq fun x => F (x,y) := by
  filter_upwards [AEStronglyMeasurable.prodMk_right h.1,(h.int h).prod_left_ae] with y a b using .of a b
lemma HI.fub {F : α×β → ℝ} (h : HI F a) : HI (fun y => ∫ x, F (x,y)) a := ⟨h.1.integral_prod_right,(integral_prod_symm _ h.1).symm.trans h.2⟩
lemma Sq.contr {F : α×β → ℝ} (h : Sq F) (k : Sq f) : Sq fun y => ∫ x, f x*F (x,y) := by
  have m : AEStronglyMeasurable fun y => ∫ x, f x*F (x,y) := (AEStronglyMeasurable.mul k.1.comp_fst h.1).prod_swap.integral_prod_right'
  refine .of m (((h.hi h).fub.1.const_mul ⟪tL f,tL f⟫).mono' (m.mul m) ?_)
  --> ⊢ ∀ᵐ (a : β), ‖(∫ (x : α), f x * F (x, a)) * ∫ (x : α), f x * F (x, a)‖ ≤ ⟪tL f, tL f⟫ * ∫ (x : α), F (x, a) * F (x, a)
  filter_upwards [h.slice] with y a
  --> y : β;  a : Sq fun x => F (x, y)
  --> ⊢ ‖(∫ (x : α), f x * F (x, y)) * ∫ (x : α), f x * F (x, y)‖ ≤ ⟪tL f, tL f⟫ * ∫ (x : α), F (x, y) * F (x, y)
  rw [← tL_in k a,← tL_in a a,Real.norm_eq_abs,abs_mul_self]; /-> ⊢ ⟪tL f, tL fun x => F (x, y)⟫ * ⟪tL f, tL fun x => F (x, y)⟫ ≤ ⟪tL f, tL f⟫ * ⟪tL fun x => F (x, y), tL fun x => F (x, y)⟫ -/ exact real_inner_mul_inner_self_le _ _
end
@[fun_prop] lemma Nice.sq {E : Type} [NormedAddCommGroup E] [NormedSpace ℝ E] [FiniteDimensional ℝ E] [MeasureSpace E] [BorelSpace E] [(volume : Measure E).IsAddHaarMeasure] {f : E → ℝ} (h : Nice f) : Sq f := .of h.ct.aestronglyMeasurable (h.mul h).int
abbrev X (n : ℕ) := Fin n → Space
instance (n) : (volume : Measure (X n)).IsAddHaarMeasure := Measure.pi.isAddHaarMeasure _
def e3 (k : Fin 3) : Space := EuclideanSpace.single k 1
@[simp] lemma e3_ap (k j) : e3 k j = if j = k then 1 else 0 := by simp [e3]
lemma nsq (x : Space) : ‖x‖^2 = x 0^2+x 1^2+x 2^2 := by simp [EuclideanSpace.norm_sq_eq,Fin.sum_univ_three]
lemma int_e2 (p : ℕ) (h : p ≤ 2) : Integrable fun x : Space => Real.exp (-‖x‖)/‖x‖^p := by
  refine (integrable_fun_norm_addHaar volume (f := fun y => Real.exp (-y)/y^p)).2 ((int_pe (2-p)).congr_fun (fun y hy => ?_) measurableSet_Ioi)
  have : y ≠ 0 := ne_of_gt hy
  interval_cases p <;> simp <;> field_simp
lemma ae0 : ∀ᵐ x : Space, x ≠ 0 := by simp [ae_iff]
lemma mp_ins {α : Type} [MeasureSpace α] [SigmaFinite (volume : Measure α)] {n} (i : Fin (n+1)) : MeasurePreserving fun p : α×(Fin n → α) => (i.insertNth p.1 p.2 : Fin (n+1) → α) :=
  (volume_preserving_piFinSuccAbove (fun _ => α) i).symm
lemma mp_rem {n} (i : Fin (n+1)) : MeasurePreserving fun x : X (n+1) => (x i, fun j => x (i.succAbove j)) :=
  volume_preserving_piFinSuccAbove (fun _ => Space) i
lemma mp_perm {n} (s : Equiv.Perm (Fin n)) : MeasurePreserving fun x : X n => x ∘ s :=
  (volume_measurePreserving_piCongrLeft (fun _ => Space) s).symm
lemma fdim {n} (c : Fin n → ℝ) (l : (Fin n → ℝ) →ₗ[ℝ] (Fin n → ℝ)) (h : ∀ x, l x = 0 → x = 0) : ∃ x, l x = c :=
  LinearMap.surjective_of_injective ((injective_iff_map_eq_zero l).2 h) c
def sc3 (t : Equiv.Perm (Fin 3)) (s : Fin 3 → Bool) : Space ≃ₗᵢ[ℝ] Space :=
  (LinearIsometryEquiv.piLpCongrLeft 2 ℝ ℝ t.symm).trans (LinearIsometryEquiv.piLpCongrRight 2 fun k => if s k then .neg ℝ else .refl ℝ ℝ)
def sg (b : Bool) : ℝ := if b then -1 else 1
@[simp] lemma sc3_ap (t s x k) : sc3 t s x k = sg (s k)*x (t k) := by
  cases h : s k <;> simp [sc3,sg,h]
end
section

namespace Hy
variable {f g : Space → ℝ} {p q : ℕ}
def Bd (p : ℕ) (f : Space → ℝ) := AEStronglyMeasurable f ∧ ∃ C, 0 ≤ C ∧ ∀ x, x ≠ 0 → |f x| ≤ C*(Real.exp (-‖x‖)/‖x‖^p)
lemma Bd.add (h : Bd p f) (k : Bd p g) : Bd p fun x => f x+g x := by
  obtain ⟨m,C,_,h⟩ := h; obtain ⟨n,D,_,k⟩ := k
  --> m : AEStronglyMeasurable f volume;  C : ℝ;  left✝¹ : 0 ≤ C
  --> h : ∀ (x : Space), x ≠ 0 → |f x| ≤ C * (Real.exp (-‖x‖) / ‖x‖ ^ p);  n : AEStronglyMeasurable g volume
  --> D : ℝ;  left✝ : 0 ≤ D;  k : ∀ (x : Space), x ≠ 0 → |g x| ≤ D * (Real.exp (-‖x‖) / ‖x‖ ^ p)
  exact ⟨m.add n,C+D, by positivity, fun x hx => by linarith [h x hx,k x hx,abs_add_le (f x) (g x)]⟩
lemma Bd.cmul (h : Bd p f) (c : ℝ) : Bd p fun x => c*f x := by
  obtain ⟨m,C,_,h⟩ := h
  --> m : AEStronglyMeasurable f volume;  C : ℝ;  left✝ : 0 ≤ C
  --> h : ∀ (x : Space), x ≠ 0 → |f x| ≤ C * (Real.exp (-‖x‖) / ‖x‖ ^ p)
  exact ⟨m.const_mul c,|c| *C, by positivity, fun x hx => by rw [abs_mul,mul_assoc]; gcongr _*?_; /-> x : Space;  hx : x ≠ 0  ⊢ |f x| ≤ C * (Real.exp (-‖x‖) / ‖x‖ ^ p) -/ exact h x hx⟩
lemma Bd.cg (h : Bd p f) (e : ∀ x, x ≠ 0 → g x = f x) : Bd p g := by
  obtain ⟨m,C,c,h⟩ := h
  --> m : AEStronglyMeasurable f volume;  C : ℝ;  c : 0 ≤ C
  --> h : ∀ (x : Space), x ≠ 0 → |f x| ≤ C * (Real.exp (-‖x‖) / ‖x‖ ^ p)
  exact ⟨m.congr (ae0.mono fun x hx => (e x hx).symm),C,c,fun x hx => e x hx ▸ h x hx⟩
lemma Bd.mb (h : Bd p f) (m : AEStronglyMeasurable g) (D : ℝ) (d : 0 ≤ D) (k : ∀ x, x ≠ 0 → |g x| ≤ D/‖x‖^q) : Bd (p+q) fun x => f x*g x := by
  obtain ⟨n,C,_,h⟩ := h
  --> n : AEStronglyMeasurable f volume;  C : ℝ;  left✝ : 0 ≤ C
  --> h : ∀ (x : Space), x ≠ 0 → |f x| ≤ C * (Real.exp (-‖x‖) / ‖x‖ ^ p)
  refine ⟨n.mul m,C*D, by positivity, fun x hx => ?_⟩
  --> x : Space;  hx : x ≠ 0  ⊢ |(fun x => f x * g x) x| ≤ C * D * (Real.exp (-‖x‖) / ‖x‖ ^ (p + q))
  rw [abs_mul]; /-> ⊢ |f x| * |g x| ≤ C * D * (Real.exp (-‖x‖) / ‖x‖ ^ (p + q)) -/ exact (mul_le_mul (h x hx) (k x hx) (by positivity) (by positivity)).trans_eq (by ring)
lemma Bd.mul (h : Bd p f) (k : Bd q g) : Bd (p+q) fun x => f x*g x := by
  obtain ⟨n,D,d,k⟩ := k
  --> n : AEStronglyMeasurable g volume;  D : ℝ;  d : 0 ≤ D
  --> k : ∀ (x : Space), x ≠ 0 → |g x| ≤ D * (Real.exp (-‖x‖) / ‖x‖ ^ q)
  refine h.mb n D d fun x hx => (k x hx).trans ?_
  --> x : Space;  hx : x ≠ 0  ⊢ D * (Real.exp (-‖x‖) / ‖x‖ ^ q) ≤ D / ‖x‖ ^ q
  rw [← mul_one_div D]; gcongr; /-> ⊢ Real.exp (-‖x‖) ≤ 1 -/ simp
lemma Bd.dv (h : Bd p f) : Bd (p+1) fun x => f x/‖x‖ := h.mb (Measurable.aestronglyMeasurable (by fun_prop)) 1 zero_le_one (by simp)
lemma Bd.int (h : Bd p f) (k : p ≤ 2 := by norm_num) : Integrable f := by
  obtain ⟨m,C,_,h⟩ := h
  --> m : AEStronglyMeasurable f volume;  C : ℝ;  left✝ : 0 ≤ C
  --> h : ∀ (x : Space), x ≠ 0 → |f x| ≤ C * (Real.exp (-‖x‖) / ‖x‖ ^ p)
  exact ((int_e2 p k).const_mul C).mono' m (ae0.mono h)
lemma Bd.sq (h : Bd p f) (k : p ≤ 1 := by norm_num) : Sq f := .of h.1 ((h.mul h).int (by omega))
lemma bd_of (m : AEStronglyMeasurable f) (C : ℝ) (c : 0 ≤ C) (n : ℕ) (h : ∀ x, x ≠ 0 → |f x| *‖x‖^p ≤ C*‖x‖^n*Real.exp (-2*‖x‖)) : Bd p f := by
  refine ⟨m,C*n.factorial, by positivity, fun x hx => ?_⟩
  --> x : Space;  hx : x ≠ 0  ⊢ |f x| ≤ C * ↑n.factorial * (Real.exp (-‖x‖) / ‖x‖ ^ p)
  have : 0 < ‖x‖ := norm_pos_iff.2 hx
  rw [← mul_div_assoc,le_div_iff₀ (by positivity)]
  --> ⊢ |f x| * ‖x‖ ^ p ≤ C * ↑n.factorial * Real.exp (-‖x‖)
  have := (div_le_iff₀ (by positivity)).1 (Real.pow_div_factorial_le_exp _ this.le n)
  --> this : ‖x‖ ^ n ≤ Real.exp ‖x‖ * ↑n.factorial
  grw [h x hx,this]
  --> ⊢ C * (Real.exp ‖x‖ * ↑n.factorial) * Real.exp (-2 * ‖x‖) ≤ C * ↑n.factorial * Real.exp (-‖x‖)
  rw [show -‖x‖ = ‖x‖+ -2*‖x‖ by ring,Real.exp_add]; /-> ⊢ … ≤ C * ↑n.factorial * (Real.exp ‖x‖ * Real.exp (-2 * ‖x‖)) -/ exact le_of_eq (by ring)
lemma bdN (h : Nice f) (p) : Bd p f := by
  obtain ⟨C,c,k⟩ := h.dec 2 (by norm_num)
  --> C : ℝ;  c : 0 ≤ C;  k : ∀ (x : Space), |f x| ≤ C * Real.exp (-2 * ‖x‖)
  exact bd_of h.ct.aestronglyMeasurable C c p fun x _ => by grw [k x]; /-> x : Space;  x✝ : x ≠ 0  ⊢ C * Real.exp (-2 * ‖x‖) * ‖x‖ ^ p ≤ C * ‖x‖ ^ p * Real.exp (-2 * ‖x‖) -/ exact le_of_eq (by ring)
def HD (i : Fin 3) (f g : Space → ℝ) := ∀ x, x ≠ 0 → HasDerivAt (fun t : ℝ => f (x+t•e3 i)) (g x) 0
lemma HD.eq {i} (h : HD i f g) (x) (hx : x ≠ 0) : DD (e3 i) f x = g x := (h x hx).deriv
lemma HD.add {i f' g'} (h : HD i f f') (k : HD i g g') : HD i (fun x => f x+g x) fun x => f' x+g' x := fun x hx => (h x hx).add (k x hx)
lemma HD.cmul {i f'} (h : HD i f f') (c : ℝ) : HD i (fun x => c*f x) fun x => c*f' x := fun x hx => (h x hx).const_mul c
lemma HD.mul {i f' g'} (h : HD i f f') (k : HD i g g') : HD i (fun x => f x*g x) fun x => f' x*g x+f x*g' x := fun x hx => by simpa using (h x hx).fun_mul (k x hx)
lemma HD.i0 {i} (h : HD i f g) (a : Integrable f) (b : Integrable g) : HI g 0 := by
  have m := (PiLp.volume_preserving_toLp (Fin 3)).comp (mp_ins (α := ℝ) i)
  --> m : MeasurePreserving (WithLp.toLp 2 ∘ fun p => i.insertNth p.1 p.2) volume volume
  refine ⟨b,((hi b).mp m).fub.2.symm.trans (integral_eq_zero_of_ae ?_)⟩
  --> ⊢ (fun y => ∫ (x : ℝ), g ((WithLp.toLp 2 ∘ fun p => i.insertNth p.1 p.2) (x, y))) =ᵐ[volume] 0
  filter_upwards [((hi a).mp m).1.prod_left_ae,((hi b).mp m).1.prod_left_ae,show ∀ᵐ y : Fin 2 → ℝ, y ≠ 0 by simp [ae_iff]] with y a b hy
  --> y : Fin 2 → ℝ
  --> a : Integrable (fun x => f ((WithLp.toLp 2 ∘ fun p => i.insertNth p.1 p.2) (x, y))) volume
  --> b : Integrable (fun x => g ((WithLp.toLp 2 ∘ fun p => i.insertNth p.1 p.2) (x, y))) volume
  --> hy : y ≠ 0  ⊢ ∫ (x : ℝ), g ((WithLp.toLp 2 ∘ fun p => i.insertNth p.1 p.2) (x, y)) = 0 y
  refine integral_eq_zero_of_hasDerivAt_of_integrable (fun t => ?_) b a
  --> t : ℝ  ⊢ HasDerivAt (fun x => f …) (g ((WithLp.toLp 2 ∘ fun p => i.insertNth p.1 p.2) (t, y))) t
  have := h (WithLp.toLp 2 (i.insertNth t y)) (fun e => hy (funext fun j => by simpa using congrArg (fun x : Space => x (i.succAbove j)) e))
  --> this : HasDerivAt (fun t_1 => f (WithLp.toLp 2 (i.insertNth t y) + t_1 • e3 i)) (g (WithLp.toLp 2 (i.insertNth t y))) 0
  rw [← sub_self t] at this
  --> this : HasDerivAt … … (t - t)
  refine (this.comp_sub_const t t).congr_of_eventuallyEq (.of_forall fun s => congrArg f ?_)
  --> s : ℝ
  --> ⊢ (WithLp.toLp 2 ∘ fun p => i.insertNth p.1 p.2) (s, y) = WithLp.toLp 2 (i.insertNth t y) + (s - t) • e3 i
  ext j; /-> j : Fin 3  ⊢ (… (s, y)).ofLp j = (WithLp.toLp 2 (i.insertNth t y) + (s - t) • e3 i).ofLp j -/ induction j using i.succAboveCases <;> simp
def CC : Submodule ℝ (Space → ℝ) where
  carrier := {f | Bd 0 f ∧ ∀ i, ∃ g, HD i f g ∧ Bd 1 g}
  zero_mem' := by
    --> ⊢ 0 ∈ {f | Bd 0 f ∧ ∀ (i : Fin 3), ∃ g, HD i f g ∧ Bd 1 g}
    have this (p) : Bd p 0 := ⟨aestronglyMeasurable_const,0,by simp⟩
    exact ⟨this 0,fun i => ⟨0,fun x _ => hasDerivAt_const _ _,this 1⟩⟩
  add_mem' h k := ⟨h.1.add k.1,fun i => by obtain ⟨_,a,b⟩ := h.2 i; obtain ⟨_,c,d⟩ := k.2 i; /-> a : HD i a✝ w✝¹;  b : Bd 1 w✝¹;  c : HD i b✝ w✝;  d : Bd 1 w✝  ⊢ ∃ g, HD i (a✝ + b✝) g ∧ Bd 1 g -/ exact ⟨_,a.add c,b.add d⟩⟩
  smul_mem' c f h := ⟨h.1.cmul c,fun i => by obtain ⟨_,a,b⟩ := h.2 i; /-> a : HD i f w✝;  b : Bd 1 w✝  ⊢ ∃ g, HD i (c • f) g ∧ Bd 1 g -/ exact ⟨_,a.cmul c,b.cmul c⟩⟩
lemma ccN (h : Nice f) : f ∈ CC := ⟨bdN h 0,fun i => ⟨_,fun x _ => DD_has h.df _ x,bdN (h.d _) 1⟩⟩
lemma b0 (f : CC) : Bd 0 f.1 := f.2.1
lemma b1 (f : CC) (i) : Bd 1 (DD (e3 i) f.1) := by obtain ⟨_,a,b⟩ := f.2.2 i; /-> w✝ : Space → ℝ;  a : HD i (↑f) w✝;  b : Bd 1 w✝ -/ exact b.cg a.eq
lemma hd (f : CC) (i) : HD i f.1 (DD (e3 i) f.1) := by obtain ⟨_,a,b⟩ := f.2.2 i; exact fun x hx => a.eq x hx ▸ a x hx
lemma tL_cg (h : Sq f) (e : ∀ x, x ≠ 0 → g x = f x) : tL g = tL f := by
  have e : g =ᵐ[volume] f := ae0.mono e
  exact Lp.ext ((tL_ae (MemLp.ae_eq e.symm h)).trans (e.trans (tL_ae h).symm))
def I0 : CC →ₗ[ℝ] Hs Space := ⟨⟨fun f => tL f.1,fun f g => tL_add (b0 f).sq (b0 g).sq⟩,fun c f => tL_cmul (b0 f).sq c⟩
def I1 (i : Fin 3) : CC →ₗ[ℝ] Hs Space := ⟨⟨fun f => tL (DD (e3 i) f.1),fun f g => (tL_cg ((b1 f i).sq.add (b1 g i).sq) ((hd f i).add (hd g i)).eq).trans (tL_add (b1 f i).sq (b1 g i).sq)⟩,fun c f => (congrArg tL (DD_cmul c _)).trans (tL_cmul (b1 f i).sq c)⟩
lemma rr (a b : ℝ) (x : Space) : a/√‖x‖*(b/√‖x‖) = a*b/‖x‖ := by rw [div_mul_div_comm,Real.mul_self_sqrt (norm_nonneg _)]
lemma sr (f : CC) : Sq fun x => f.1 x/√‖x‖ := .of ((b0 f).1.mul (Measurable.aestronglyMeasurable (by fun_prop))) (by simpa only [rr] using ((b0 f).mul (b0 f)).dv.int)
def Ir : CC →ₗ[ℝ] Hs Space := ⟨⟨fun f => tL fun x => f.1 x/√‖x‖,fun f g => by simpa [add_div] using tL_add (sr f) (sr g)⟩,fun c f => by simpa [mul_div_assoc] using tL_cmul (sr f) c⟩
lemma h0 (f g : CC) : HI (fun x => f.1 x*g.1 x) ⟪I0 f,I0 g⟫ := (b0 f).sq.hi (b0 g).sq
lemma h1 (f g : CC) (i) : HI (fun x => DD (e3 i) f.1 x*DD (e3 i) g.1 x) ⟪I1 i f,I1 i g⟫ := (b1 f i).sq.hi (b1 g i).sq
lemma hr (f g : CC) : HI (fun x => f.1 x*g.1 x/‖x‖) ⟪Ir f,Ir g⟫ := ((sr f).hi (sr g)).cg (fun x => (rr _ _ _).symm) rfl
def mo (m : Fin 3 → ℕ) (x : Space) : ℝ := x 0^m 0*x 1^m 1*x 2^m 2
def dg (m : Fin 3 → ℕ) := m 0+m 1+m 2
def up (m : Fin 3 → ℕ) (i j : Fin 3) := if j = i then m j+1 else m j
def dn (m : Fin 3 → ℕ) (i j : Fin 3) := if j = i then m j-1 else m j
lemma dg_up (m i) : dg (up m i) = dg m+1 := by fin_cases i <;> simp [dg,up] <;> omega
lemma dg_dn (m i) : dg (dn m i)+min (m i) 1 = dg m := by fin_cases i <;> simp [dg,dn] <;> omega
lemma mo_up (m i x) : mo (up m i) x = x i*mo m x := by fin_cases i <;> simp [mo,up] <;> ring
def G (k : ℝ) (a : ℤ) (m : Fin 3 → ℕ) (x : Space) := ‖x‖^a*mo m x*Real.exp (-k*‖x‖)
def dG (F : ℤ → (Fin 3 → ℕ) → Space → ℝ) (k : ℝ) (i : Fin 3) (a : ℤ) (m : Fin 3 → ℕ) (x : Space) := a*F (a-2) (up m i) x+m i*F a (dn m i) x+(-k)*F (a-1) (up m i) x
lemma hdn (i) : HD i (fun x => ‖x‖) fun x => x i/‖x‖ := …  -- left out, as it's much like another proof
lemma hdc (i j) : HD i (fun x => x j) fun _ => e3 i j := fun x _ => (hasDerivAt_mul_const (e3 i j)).const_add (x j)
lemma hdm (i m) : HD i (mo m) fun x => m i*mo (dn m i) x := fun x hx =>
  ((((hdc i 0 x hx).fun_pow (m 0)).fun_mul ((hdc i 1 x hx).fun_pow (m 1))).fun_mul ((hdc i 2 x hx).fun_pow (m 2))).congr_deriv (by fin_cases i <;> simp [mo,dn] <;> ring)
lemma hdG (k i a m) : HD i (G k a m) (dG (G k) k i a m) := fun x hx => by
  --> ⊢ HasDerivAt (fun t => G k a m (x + t • e3 i)) (dG (G k) k i a m x) 0
  have n : ‖x‖ ≠ 0 := by simpa
  refine ((((hasDerivAt_zpow a _ (.inl (by simpa using hx))).comp 0 (hdn i x hx)).fun_mul (hdm i m x hx)).fun_mul ((hdn i x hx).const_mul (-k)).exp).congr_deriv ?_
  simp [dG,G,mo_up,zpow_sub₀ n]; /-> ⊢ (↑a * (‖x‖ ^ a / ‖x‖) * (x.ofLp i / ‖x‖) * mo m x + ‖x‖ ^ a * (↑(m i) * mo (dn m i) x)) * Real.exp (-(k * ‖x‖)) + -(‖x‖ ^ a * mo m x * (Real.exp (-(k * ‖x‖)) * (k * (x.ofLp i / ‖x‖)))) = ↑a * (‖x‖ ^ a / ‖x‖ ^ 2 * (x.ofLp i * mo m x) * Real.exp (-(k * ‖x‖))) + ↑(m i) * (‖x‖ ^ a * mo (dn m i) x * Real.exp (-(k * ‖x‖))) + -(k * (‖x‖ ^ a / ‖x‖ * (x.ofLp i * mo m x) * Real.exp (-(k * ‖x‖)))) -/ field_simp
lemma bdG {k} (hk : (2:ℝ) ≤ k) (a : ℤ) (m) (h : 0 ≤ a+dg m+p) : Bd p (G k a m) := by
  obtain ⟨n,hn⟩ := Int.eq_ofNat_of_zero_le h
  --> n : ℕ;  hn : a + ↑(dg m) + ↑p = ↑n
  refine bd_of (Measurable.aestronglyMeasurable (by unfold G mo; fun_prop)) 1 zero_le_one n fun x hx => ?_
  --> x : Space;  hx : x ≠ 0  ⊢ |G k a m x| * ‖x‖ ^ p ≤ 1 * ‖x‖ ^ n * Real.exp (-2 * ‖x‖)
  have n0 : ‖x‖ ≠ 0 := by simpa
  have : |mo m x| ≤ ‖x‖^dg m := by
    simp only [mo,dg,pow_add,abs_mul,abs_pow]; /-> ⊢ |x.ofLp 0| ^ m 0 * |x.ofLp 1| ^ m 1 * |x.ofLp 2| ^ m 2 ≤ ‖x‖ ^ m 0 * ‖x‖ ^ m 1 * ‖x‖ ^ m 2 -/ gcongr <;> exact PiLp.norm_apply_le x _
  rw [← zpow_natCast _ n,← hn]
  --> ⊢ |G k a m x| * ‖x‖ ^ p ≤ 1 * ‖x‖ ^ (a + ↑(dg m) + ↑p) * Real.exp (-2 * ‖x‖)
  simp only [G,abs_mul,Real.abs_exp,abs_zpow,abs_norm,zpow_add₀ n0,zpow_natCast,one_mul]
  --> ⊢ ‖x‖ ^ a * |mo m x| * Real.exp (-k * ‖x‖) * ‖x‖ ^ p ≤ ‖x‖ ^ a * ‖x‖ ^ dg m * ‖x‖ ^ p * Real.exp (-2 * ‖x‖)
  rw [mul_right_comm]; /-> ⊢ ‖x‖ ^ a * |mo m x| * ‖x‖ ^ p * Real.exp (-k * ‖x‖) ≤ ‖x‖ ^ a * ‖x‖ ^ dg m * ‖x‖ ^ p * Real.exp (-2 * ‖x‖) -/ gcongr
lemma bdd {F : ℤ → (Fin 3 → ℕ) → Space → ℝ} {k i} (H : ∀ (a : ℤ) m, -q ≤ a+dg m → Bd p (F a m)) (a : ℤ) (m) (h : 1-q ≤ a+dg m) : Bd p (dG F k i a m) := by
  have := dg_up m i; have := dg_dn m i
  --> this✝ : dg (up m i) = dg m + 1;  this : dg (dn m i) + min (m i) 1 = dg m
  exact (((H _ _ (by omega)).cmul _).add ((H _ _ (by omega)).cmul _)).add ((H _ _ (by omega)).cmul _)
def GG (k : ℝ) (a : ℕ) (m : Fin 3 → ℕ) (hk : 2 ≤ k := by norm_num) : CC := ⟨G k a m,bdG hk _ _ (by omega),fun i => ⟨_,hdG k i a m,bdd (q := 1) (fun a m h => bdG hk _ _ (by omega)) _ _ (by omega)⟩⟩
def kin (f g : CC) := ∑ i, ⟪I1 i f,I1 i g⟫
lemma weak (k a m hk) (f : CC) : kin f (GG k a m hk) = -k^2*⟪I0 f,I0 (GG k a m hk)⟫+2*k*(a+dg m+1)*⟪Ir f,Ir (GG k a m hk)⟫-a*(a+1+2*dg m)*⟪Ir f,Ir (GG k (a-1) m hk)⟫-∑ i, (m i*(m i-1:ℕ):ℝ)*⟪Ir f,Ir (GG k (a+1) (dn (dn m i) i) hk)⟫ := by
  have B1 (i) : Bd 1 (dG (G k) k i a m) := bdd (q := 1) (fun a m h => bdG hk _ _ (by omega)) _ _ (by omega)
  have B2 (i) : Bd 2 (dG (dG (G k) k i) k i a m) := bdd (q := 1) (fun a m h => bdd (q := 2) (fun a m h => bdG hk _ _ (by omega)) _ _ (by omega)) _ _ (by omega)
  have D (i) : HD i (dG (G k) k i a m) (dG (dG (G k) k i) k i a m) := (((hdG _ _ _ _).cmul _).add ((hdG _ _ _ _).cmul _)).add ((hdG _ _ _ _).cmul _)
  have A := HI.sum univ fun i _ => (h1 f (GG k a m hk) i).sub (((hd f i).mul (D i)).i0 ((b0 f).mul (B1 i)).int (((b1 f i).mul (B1 i)).int.add ((b0 f).mul (B2 i)).int))
  --> A : HI (fun x => ∑ i, (DD (e3 i) (↑f) x * DD (e3 i) (↑(GG k a m hk)) x - (DD (e3 i) (↑f) x * dG (G k) k i (↑a) m x + ↑f x * dG (dG (G k) k i) k i (↑a) m x))) (∑ i, (⟪(I1 i) f, (I1 i) (GG k a m hk)⟫ - 0))
  simp only [sub_zero] at A
  --> A : HI … (∑ x, ⟪(I1 x) f, (I1 x) (GG k a m hk)⟫)
  refine A.2.symm.trans (HI.ae (((((h0 _ _).cmul _).add ((hr _ _).cmul _)).sub ((hr _ _).cmul _)).sub (HI.sum _ fun i _ => (hr _ _).cmul _)) ?_ rfl).2
  --> ⊢ ∀ᵐ (x : Space), ∑ i, (DD (e3 i) (↑f) x * DD (e3 i) (↑(GG k a m hk)) x - (DD (e3 i) (↑f) x * dG (G k) k i (↑a) m x + ↑f x * dG (dG (G k) k i) k i (↑a) m x)) = -k ^ 2 * (↑f x * ↑(GG k a m hk) x) + 2 * k * (↑a + ↑(dg m) + 1) * (↑f x * ↑(GG k a m hk) x / ‖x‖) - ↑a * (↑a + 1 + 2 * ↑(dg m)) * (↑f x * ↑(GG k (a - 1) m hk) x / ‖x‖) - ∑ i, ↑(m i) * ↑(m i - 1) * (↑f x * ↑(GG k (a + 1) (dn (dn m i) i) hk) x / ‖x‖)
  filter_upwards [ae0] with x hx
  --> x : Space;  hx : x ≠ 0
  have n : ‖x‖ ≠ 0 := by simpa
  have e1 (i) : dn (up m i) i = m := by ext j; unfold dn up; /-> j : Fin 3  ⊢ (if j = i then (if j = i then m j + 1 else m j) - 1 else if j = i then m j + 1 else m j) = m j -/ split_ifs <;> simp
  have e2 (i) : m i*(x i*mo (dn m i) x) = m i*mo m x := by
    by_cases h : m i = 0
    --> h : m i = 0
    · simp [h]
    --> h : ¬m i = 0
    rw [← mo_up]; congr 2; ext j; unfold dn up; /-> j : Fin 3  ⊢ (if j = i then (fun j => if j = i then m j - 1 else m j) j + 1 else (fun j => if j = i then m j - 1 else m j) j) = m j -/ grind
  have e3 : a*‖x‖^(a-1) = a*‖x‖^a/‖x‖ := by cases a <;> simp [pow_succ]; field_simp
  have e4 (i) : dG (dG (G k) k i) k i a m x = ‖x‖^a*Real.exp (-k*‖x‖)*(mo m x*((a*(a-2)/‖x‖^4-k*(2*a-1)/‖x‖^3+k^2/‖x‖^2)*x i^2+(2*m i+1)*(a/‖x‖^2-k/‖x‖))+m i*(m i-1:ℕ)*mo (dn (dn m i) i) x) := by
    simp only [dG,G,mo_up,e1,zpow_sub₀ n,zpow_natCast,zpow_ofNat,up,dn,if_true]; push_cast
    linear_combination (‖x‖^a*Real.exp (-k*‖x‖)*(a/‖x‖^2-k/‖x‖))*e2 i
  simp only [GG,(hdG _ _ _ _).eq x hx,e4,Fin.sum_univ_three,G,zpow_natCast,dg]
  rw [show x 2^2 = ‖x‖^2-x 0^2-x 1^2 by rw [nsq]; ring]; push_cast
  linear_combination (norm := (field_simp; ring)) ((a+1+2*(m 0+m 1+m 2))*f.1 x*mo m x*Real.exp (-k*‖x‖)/‖x‖)*e3
def Q : LinearMap.BilinForm ℝ CC := LinearMap.mk₂ ℝ (fun f g => kin f g/2+32*⟪I0 f,I0 g⟫-24*⟪Ir f,Ir g⟫)
  (by intros; simp only [kin,map_add,inner_add_left,sum_add_distrib]; ring) (by intros; simp only [kin,map_smul,real_inner_smul_left,← mul_sum,smul_eq_mul]; /-> c✝ : ℝ;  m✝ n✝ : ↥CC  ⊢ (c✝ * ∑ i, ⟪(I1 i) m✝, (I1 i) n✝⟫) / 2 + 32 * (c✝ * ⟪I0 m✝, I0 n✝⟫) - 24 * (c✝ * ⟪Ir m✝, Ir n✝⟫) = c✝ * ((∑ i, ⟪(I1 i) m✝, (I1 i) n✝⟫) / 2 + 32 * ⟪I0 m✝, I0 n✝⟫ - 24 * ⟪Ir m✝, Ir n✝⟫) -/ ring)
  (by intros; simp only [kin,map_add,inner_add_right,sum_add_distrib]; ring) (by intros; simp only [kin,map_smul,real_inner_smul_right,← mul_sum,smul_eq_mul]; ring)
lemma Qa (f g) : Q f g = kin f g/2+32*⟪I0 f,I0 g⟫-24*⟪Ir f,Ir g⟫ := rfl
lemma Qs (f g) : Q f g = Q g f := by simp only [Qa,kin,real_inner_comm]
def PS (n : ℕ) : Set CC := (fun p : ℕ×(Fin 3 → ℕ) => GG 8 p.1 p.2) '' {p | p.1+dg p.2 < n}
def Or (n : ℕ) (f : CC) := ∀ a m, a+dg m < n → ⟪Ir f,Ir (GG 8 a m)⟫ = 0
lemma Or.qq {n : ℕ} {f} (h : Or n f) {p} (hp : p ∈ Submodule.span ℝ (PS (n+1))) : Q f p = 8*(n-2)*⟪Ir f,Ir p⟫ := by
  induction hp using Submodule.span_induction with
  | mem x hx =>
    --> x : ↥CC;  hx : x ∈ PS (n + 1)  ⊢ (Q f) x = 8 * (↑n - 2) * ⟪Ir f, Ir x⟫
    obtain ⟨⟨a,m⟩,hm,rfl⟩ := hx
    --> a : ℕ;  m : Fin 3 → ℕ;  hm : (a, m) ∈ {p | p.1 + dg p.2 < n + 1}
    --> ⊢ (Q f) ((fun p => GG 8 p.1 p.2 PS._proof_1) (a, m)) = 8 * (↑n - 2) * ⟪Ir f, Ir ((fun p => GG 8 p.1 p.2 PS._proof_1) (a, m))⟫
    have hm : a+dg m < n+1 := hm
    have e : a*(a+1+2*dg m)*⟪Ir f,Ir (GG 8 (a-1) m)⟫ = 0 := by
      by_cases z : a = 0
      --> z : a = 0
      · simp [z]
      --> z : ¬a = 0
      rw [h _ _ (by omega),mul_zero]
    rw [Qa]; dsimp only; rw [weak,e,sum_eq_zero]
    --> ⊢ (-8 ^ 2 * ⟪I0 f, I0 (GG 8 a m PS._proof_1)⟫ + 2 * 8 * (↑a + ↑(dg m) + 1) * ⟪Ir f, Ir (GG 8 a m PS._proof_1)⟫ - 0 - 0) / 2 + 32 * ⟪I0 f, I0 (GG 8 a m PS._proof_1)⟫ - 24 * ⟪Ir f, Ir (GG 8 a m PS._proof_1)⟫ = 8 * (↑n - 2) * ⟪Ir f, Ir (GG 8 a m PS._proof_1)⟫
    · by_cases z : a+dg m = n
      --> z : a + dg m = n
      · subst z; push_cast; /-> h : Or (a + dg m) f;  hm✝ : (a, m) ∈ {p | p.1 + dg p.2 < a + dg m + 1};  hm : a + dg m < a + dg m + 1  ⊢ … = 8 * (↑a + ↑(dg m) - 2) * ⟪Ir f, Ir (GG 8 a m PS._proof_1)⟫ -/ ring
      --> z : ¬a + dg m = n
      rw [h a m (by omega)]; /-> ⊢ (… + 2 * 8 * (↑a + ↑(dg m) + 1) * 0 - 0 - 0) / 2 + … - 24 * 0 = 8 * (↑n - 2) * 0 -/ ring
    --> ⊢ ∀ x ∈ univ, ↑(m x) * ↑(m x - 1) * ⟪Ir f, Ir (GG 8 (a + 1) (dn (dn m x) x) PS._proof_1)⟫ = 0
    intro i _
    --> i : Fin 3;  a✝ : i ∈ univ
    --> ⊢ ↑(m i) * ↑(m i - 1) * ⟪Ir f, Ir (GG 8 (a + 1) (dn (dn m i) i) PS._proof_1)⟫ = 0
    by_cases z : m i-1 = 0
    --> z : m i - 1 = 0
    · simp [z]
    --> z : ¬m i - 1 = 0
    have := dg_dn m i; have := dg_dn (dn m i) i; have : dn m i i = m i-1 := by simp [dn]
    rw [h _ _ (by omega),mul_zero]
  --> ⊢ (Q f) 0 = 8 * (↑n - 2) * ⟪Ir f, Ir 0⟫
  | zero => simp
  --> x y : ↥CC;  hx✝ : x ∈ Submodule.span ℝ (PS (n + 1));  hy✝ : y ∈ Submodule.span ℝ (PS (n + 1))
  --> a : (Q f) x = 8 * (↑n - 2) * ⟪Ir f, Ir x⟫;  b : (Q f) y = 8 * (↑n - 2) * ⟪Ir f, Ir y⟫
  --> ⊢ (Q f) (x + y) = 8 * (↑n - 2) * ⟪Ir f, Ir (x + y)⟫
  | add x y _ _ a b => simp only [map_add,inner_add_right,a,b]; /-> ⊢ 8 * (↑n - 2) * ⟪Ir f, Ir x⟫ + 8 * (↑n - 2) * ⟪Ir f, Ir y⟫ = 8 * (↑n - 2) * (⟪Ir f, Ir x⟫ + ⟪Ir f, Ir y⟫) -/ ring
  --> c : ℝ;  x : ↥CC;  hx✝ : x ∈ Submodule.span ℝ (PS (n + 1));  a : (Q f) x = 8 * (↑n - 2) * ⟪Ir f, Ir x⟫
  --> ⊢ (Q f) (c • x) = 8 * (↑n - 2) * ⟪Ir f, Ir (c • x)⟫
  | smul c x _ a => simp only [map_smul,real_inner_smul_right,a,smul_eq_mul]; /-> ⊢ c * (8 * (↑n - 2) * ⟪Ir f, Ir x⟫) = 8 * (↑n - 2) * (c * ⟪Ir f, Ir x⟫) -/ ring
def PP (n) := (Submodule.span ℝ (PS n)).map Ir
instance (n : ℕ) : FiniteDimensional ℝ (PP n) := by
  have : FiniteDimensional ℝ (Submodule.span ℝ (PS n)) := FiniteDimensional.span_of_finite ℝ (Set.Finite.image _ (((Set.finite_Iic n).prod (Set.finite_Iic fun _ : Fin 3 => n)).subset fun p (hp : p.1+(p.2 0+p.2 1+p.2 2) < n) => ⟨by simp; omega,fun i => by fin_cases i <;> simp <;> omega⟩))
  unfold PP; /-> ⊢ FiniteDimensional ℝ ↥(Submodule.map Ir (Submodule.span ℝ (PS n))) -/ infer_instance
lemma memP {n a m} (h : a+dg m < n) : Ir (GG 8 a m) ∈ PP n := Submodule.mem_map_of_mem (Submodule.subset_span ⟨(a,m),h,rfl⟩)
lemma Pm : Monotone PP := fun a b h => Submodule.map_mono (Submodule.span_mono (Set.image_mono fun p hp => lt_of_lt_of_le hp h))
lemma step {f} (h : Or 2 f) (n) (hn : 2 ≤ n) : ∃ g, Or n g ∧ Q g g ≤ Q f f ∧ ∀ k < n, 2 ≤ k → Ir f-Ir g ∈ PP n ∧ Ir g ∈ (PP n)ᗮ := by
  suffices ∃ g, Or n g ∧ Q g g ≤ Q f f ∧ Ir f-Ir g ∈ PP n ∧ (2 < n → Ir g ∈ (PP n)ᗮ) by
    --> this : ∃ g, Or n g ∧ (Q g) g ≤ (Q f) f ∧ Ir f - Ir g ∈ PP n ∧ (2 < n → Ir g ∈ (PP n)ᗮ)
    obtain ⟨g,a,b,c,d⟩ := this; /-> g : ↥CC;  a : Or n g;  b : (Q g) g ≤ (Q f) f;  c : Ir f - Ir g ∈ PP n;  d : 2 < n → Ir g ∈ (PP n)ᗮ -/ exact ⟨g,a,b,fun k _ _ => ⟨c,d (by omega)⟩⟩
  induction n,hn using Nat.le_induction with
  --> ⊢ ∃ g, Or 2 g ∧ (Q g) g ≤ (Q f) f ∧ Ir f - Ir g ∈ PP 2 ∧ (2 < 2 → Ir g ∈ (PP 2)ᗮ)
  | base => exact ⟨f,h,le_rfl,by simp,by simp⟩
  | succ n hn ih =>
    --> ih : ∃ g, Or n g ∧ (Q g) g ≤ (Q f) f ∧ Ir f - Ir g ∈ PP n ∧ (2 < n → Ir g ∈ (PP n)ᗮ)
    --> ⊢ ∃ g, Or (n + 1) g ∧ (Q g) g ≤ (Q f) f ∧ Ir f - Ir g ∈ PP (n + 1) ∧ (2 < n + 1 → Ir g ∈ (PP (n + 1))ᗮ)
    obtain ⟨g,a,b,c,_⟩ := ih
    --> g : ↥CC;  a : Or n g;  b : (Q g) g ≤ (Q f) f;  c : Ir f - Ir g ∈ PP n
    --> right✝ : 2 < n → Ir g ∈ (PP n)ᗮ
    obtain ⟨_,hp',o,ho,e⟩ := (PP (n+1)).exists_add_mem_mem_orthogonal (Ir g)
    --> w✝ : ↥(Hs Space);  hp' : w✝ ∈ PP (n + 1);  o : ↥(Hs Space);  ho : o ∈ (PP (n + 1))ᗮ
    --> e : Ir g = w✝ + o
    obtain ⟨p,hp,rfl⟩ := id hp'
    --> p : ↥CC;  hp : p ∈ ↑(Submodule.span ℝ (PS (n + 1)));  hp' : Ir p ∈ PP (n + 1);  e : Ir g = Ir p + o
    obtain rfl : o = Ir (g-p) := by rw [map_sub,e]; /-> ⊢ o = Ir p + o - Ir p -/ abel
    have z := fun u (hu : u ∈ PP (n+1)) => Submodule.inner_left_of_mem_orthogonal hu ho
    --> z : ∀ u ∈ PP (n + 1), ⟪Ir (g - p), u⟫ = 0
    have O : Or (n+1) (g-p) := fun a m h => z _ (memP h)
    refine ⟨g-p,O,?_,?_,fun _ => ho⟩
    --> ⊢ (Q (g - p)) (g - p) ≤ (Q f) f
    · have u := Or.qq (n := n) (fun a m h => O a m (by omega)) hp
      --> u : (Q (g - p)) p = 8 * (↑n - 2) * ⟪Ir (g - p), Ir p⟫
      have v := a.qq hp
      --> v : (Q g) p = 8 * (↑n - 2) * ⟪Ir g, Ir p⟫
      rw [e,inner_add_left] at v; rw [z _ hp'] at u v
      --> u : (Q (g - p)) p = 8 * (↑n - 2) * 0;  v : (Q g) p = 8 * (↑n - 2) * (⟪Ir p, Ir p⟫ + 0)
      have : (2:ℝ) ≤ n := by exact_mod_cast hn
      simp only [map_sub,LinearMap.sub_apply] at u ⊢
      --> u : (Q g) p - (Q p) p = 8 * (↑n - 2) * 0  ⊢ (Q g) g - (Q p) g - ((Q g) p - (Q p) p) ≤ (Q f) f
      nlinarith [Qs p g,real_inner_self_nonneg (x := Ir p)]
    --> ⊢ Ir f - Ir (g - p) ∈ PP (n + 1)
    · convert add_mem (Pm n.le_succ c) hp' using 1; rw [map_sub]; /-> ⊢ Ir f - (Ir g - Ir p) = Ir f - Ir g + Ir p -/ abel
open ProbabilityTheory in
lemma mom_ext (μ ν : Measure Space) [IsFiniteMeasure μ] [IsFiniteMeasure ν] (a : Integrable (fun x => Real.exp ‖x‖) μ) (b : Integrable (fun x => Real.exp ‖x‖) ν) (h : ∀ (t : Space) (n : ℕ), ∫ x, ⟪x,t⟫^n ∂μ = ∫ x, ⟪x,t⟫^n ∂ν) : μ = ν := by
  apply Measure.ext_of_charFun; ext t
  --> t : Space  ⊢ charFun μ t = charFun ν t
  have I (μ : Measure Space) (a : Integrable (fun x => Real.exp ‖x‖) μ) : 0 ∈ interior (integrableExpSet (fun x => ⟪x,t⟫) μ) := by
    rw [mem_interior_iff_mem_nhds]
    --> ⊢ integrableExpSet (fun x => ⟪x, t⟫) μ ∈ 𝓝 0
    filter_upwards [(show Continuous fun s : ℝ => |s| *‖t‖ by fun_prop).continuousAt.eventually_lt (x₀ := 0) continuousAt_const (show _ < (1:ℝ) by simp)] with s hs
    --> s : ℝ;  hs : |s| * ‖t‖ < 1  ⊢ s ∈ integrableExpSet (fun x => ⟪x, t⟫) μ
    refine a.mono' (by fun_prop) (.of_forall fun x => ?_)
    --> x : Space  ⊢ ‖Real.exp (s * (fun x => ⟪x, t⟫) x)‖ ≤ Real.exp ‖x‖
    rw [Real.norm_eq_abs,Real.abs_exp,Real.exp_le_exp]
    --> ⊢ s * (fun x => ⟪x, t⟫) x ≤ ‖x‖
    grw [le_abs_self (s*_),abs_mul,abs_real_inner_le_norm]; /-> ⊢ |s| * (‖x‖ * ‖t‖) ≤ ‖x‖ -/ nlinarith [norm_nonneg x]
  have A := analyticOnNhd_complexMGF (X := fun x => ⟪x,t⟫) (μ := μ)
  --> A : AnalyticOnNhd ℂ (complexMGF (fun x => ⟪x, t⟫) μ) {z | z.re ∈ interior (integrableExpSet (fun x => ⟪x, t⟫) μ)}
  have B := analyticOnNhd_complexMGF (X := fun x => ⟪x,t⟫) (μ := ν)
  --> B : AnalyticOnNhd ℂ (complexMGF (fun x => ⟪x, t⟫) ν) {z | z.re ∈ interior (integrableExpSet (fun x => ⟪x, t⟫) ν)}
  have e : complexMGF (fun x => ⟪x,t⟫) μ =ᶠ[𝓝 0] complexMGF (fun x => ⟪x,t⟫) ν := by
    have k (n) : iteratedDeriv n (complexMGF (fun x => ⟪x,t⟫) μ) 0 = iteratedDeriv n (complexMGF (fun x => ⟪x,t⟫) ν) 0 := by
      rw [iteratedDeriv_complexMGF (I μ a),iteratedDeriv_complexMGF (I ν b)]
      --> ⊢ ∫ (x : Space), (fun ω => ↑⟪ω, t⟫ ^ n * Complex.exp (0 * ↑⟪ω, t⟫)) x ∂μ = ∫ (x : Space), (fun ω => ↑⟪ω, t⟫ ^ n * Complex.exp (0 * ↑⟪ω, t⟫)) x ∂ν
      simp only [zero_mul,Complex.exp_zero,mul_one,← Complex.ofReal_pow,integral_complex_ofReal,h]
    have p := (A 0 (I μ a)).hasFPowerSeriesAt.sub (B 0 (I ν b)).hasFPowerSeriesAt
    --> p : HasFPowerSeriesAt (complexMGF (fun x => ⟪x, t⟫) μ - complexMGF (fun x => ⟪x, t⟫) ν) ((FormalMultilinearSeries.ofScalars ℂ fun n => iteratedDeriv n (complexMGF (fun x => ⟪x, t⟫) μ) 0 / ↑n.factorial) - FormalMultilinearSeries.ofScalars ℂ fun n => iteratedDeriv n (complexMGF (fun x => ⟪x, t⟫) ν) 0 / ↑n.factorial) 0
    simp only [k,sub_self] at p
    --> p : HasFPowerSeriesAt (complexMGF (fun x => ⟪x, t⟫) μ - complexMGF (fun x => ⟪x, t⟫) ν) 0 0
    exact p.eventually_eq_zero.mono fun z => sub_eq_zero.1
  have := (A.mono Set.inter_subset_left).eqOn_of_preconnected_of_eventuallyEq (B.mono Set.inter_subset_right) ((convex_integrableExpSet.interior.linear_preimage Complex.reLm).inter (convex_integrableExpSet.interior.linear_preimage Complex.reLm)).isPreconnected (z₀ := 0) ⟨I μ a,I ν b⟩ e (x := Complex.I) ⟨I μ a,I ν b⟩
  --> this : complexMGF (fun x => ⟪x, t⟫) μ Complex.I = complexMGF (fun x => ⟪x, t⟫) ν Complex.I
  simpa [complexMGF,charFun_apply,mul_comm] using this
lemma mom0 (m : Measurable f) (a : Integrable fun x => f x*Real.exp ‖x‖) (h : ∀ (t : Space) (n : ℕ), HI (fun x => f x*⟪x,t⟫^n) 0) : f =ᵐ[volume] 0 := by
  have i : Integrable f := by simpa using (h 0 0).1
  have J (f g : Space → ℝ) (m : Measurable f) (k : Continuous g) (a : Integrable fun x => f x*g x) : Integrable fun x => (f x).toNNReal•g x :=
    a.mono (f := fun x => (f x).toNNReal•g x) (Measurable.aestronglyMeasurable (m.real_toNNReal.smul k.measurable)) (.of_forall fun x => by simp only [Pi.smul_apply',NNReal.smul_def,smul_eq_mul,norm_mul]; gcongr ?_*_; /-> m✝ : Measurable f✝;  a✝ : Integrable (fun x => f✝ x * Real.exp ‖x‖) volume;  h : ∀ (t : Space) (n : ℕ), HI (fun x => f✝ x * ⟪x, t⟫ ^ n) 0;  i : Integrable f✝ volume;  g : Space → ℝ;  k : Continuous g;  a : Integrable (fun x => f x * g x) volume;  x : Space  ⊢ ‖↑(f x).toNNReal‖ ≤ ‖f x‖ -/ simp [abs_of_nonneg,le_abs_self])
  have m' : Measurable fun x => -f x := m.neg
  have := @mom_ext (volume.withDensity fun x => (f x).toNNReal) (volume.withDensity fun x => (-f x).toNNReal) (isFiniteMeasure_withDensity_ofReal i.2) (isFiniteMeasure_withDensity_ofReal i.neg.2)
    ((integrable_withDensity_iff_integrable_smul m.real_toNNReal).2 (J _ _ m (by fun_prop) a))
    ((integrable_withDensity_iff_integrable_smul m'.real_toNNReal).2 (J _ _ m' (by fun_prop) (by simpa using a.const_mul (-1)))) (fun t n => by
      --> t : Space;  n : ℕ
      --> ⊢ (∫ (x : Space), ⟪x, t⟫ ^ n ∂volume.withDensity fun x => ↑(f x).toNNReal) = ∫ (x : Space), ⟪x, t⟫ ^ n ∂volume.withDensity fun x => ↑(-f x).toNNReal
      rw [integral_withDensity_eq_integral_smul m.real_toNNReal,integral_withDensity_eq_integral_smul m'.real_toNNReal,← sub_eq_zero]
      --> ⊢ ∫ (x : Space), (f x).toNNReal • ⟪x, t⟫ ^ n ∂volume - ∫ (x : Space), (-f x).toNNReal • ⟪x, t⟫ ^ n ∂volume = 0
      exact ((hi (J _ _ m (by fun_prop) (h t n).1)).sub (hi (J _ _ m' (by fun_prop) (by simpa using (h t n).1.const_mul (-1))))).eq (h t n) fun x => by simp [NNReal.smul_def,← sub_mul])
  --> this : (volume.withDensity fun x => ↑(f x).toNNReal) = volume.withDensity fun x => ↑(-f x).toNNReal
  filter_upwards [(withDensity_eq_iff_of_sigmaFinite (by fun_prop) (by fun_prop)).1 this] with x hx
  --> x : Space;  hx : ↑(f x).toNNReal = ↑(-f x).toNNReal  ⊢ f x = 0 x
  have := congrArg NNReal.toReal (ENNReal.coe_inj.1 hx)
  --> this : ↑(f x).toNNReal = ↑(-f x).toNNReal
  simp only [Real.coe_toNNReal'] at this
  --> this : max (f x) 0 = max (-f x) 0
  show f x = 0; grind
lemma dense : ⊤ ≤ (⨆ n, PP n).topologicalClosure := by
  rw [top_le_iff,Submodule.topologicalClosure_eq_top_iff,Submodule.eq_bot_iff]
  --> ⊢ ∀ x ∈ (⨆ n, PP n)ᗮ, x = 0
  intro u hu
  --> u : ↥(Hs Space);  hu : u ∈ (⨆ n, PP n)ᗮ  ⊢ u = 0
  have s : Sq u := Lp.memLp u
  have mu := (Lp.stronglyMeasurable u).measurable
  --> mu : Measurable ↑↑u
  have this (t : Space) (n : ℕ) : ∀ m, HI (fun x => u x*(G 8 0 m x/√‖x‖)*⟪x,t⟫^n) 0 := by
    induction n with
    --> ⊢ ∀ (m : Fin 3 → ℕ), HI (fun x => ↑↑u x * (G 8 0 m x / √‖x‖) * ⟪x, t⟫ ^ 0) 0
    | zero => exact fun m => (s.hi (sr (GG 8 0 m))).cg (by simp [GG]) (by rw [tL_coe]; /-> m : Fin 3 → ℕ  ⊢ 0 = ⟪u, tL fun x => ↑(GG 8 0 m ⋯) x / √‖x‖⟫ -/ exact (Submodule.inner_left_of_mem_orthogonal (Submodule.mem_iSup_of_mem _ (memP (Nat.lt_succ_self _))) hu).symm)
    | succ n ih =>
      --> ih : ∀ (m : Fin 3 → ℕ), HI (fun x => ↑↑u x * (G 8 0 m x / √‖x‖) * ⟪x, t⟫ ^ n) 0
      --> ⊢ ∀ (m : Fin 3 → ℕ), HI (fun x => ↑↑u x * (G 8 0 m x / √‖x‖) * ⟪x, t⟫ ^ (n + 1)) 0
      refine fun m => (HI.sum univ fun i _ => (ih (up m i)).cmul (t i)).cg (fun x => ?_) (by simp)
      --> m : Fin 3 → ℕ;  x : Space  ⊢ … = ∑ i, t.ofLp i * (↑↑u x * (G 8 0 (up m i) x / √‖x‖) * ⟪x, t⟫ ^ n)
      rw [pow_succ]; generalize ⟪x,t⟫^n = z
      --> z : ℝ
      --> ⊢ ↑↑u x * (G 8 0 m x / √‖x‖) * (z * ⟪x, t⟫) = ∑ i, t.ofLp i * (↑↑u x * (G 8 0 (up m i) x / √‖x‖) * z)
      simp [G,mo_up,Fin.sum_univ_three,PiLp.inner_apply]; /-> ⊢ ↑↑u x * (mo m x * Real.exp (-(8 * ‖x‖)) / √‖x‖) * (z * (t.ofLp 0 * x.ofLp 0 + t.ofLp 1 * x.ofLp 1 + t.ofLp 2 * x.ofLp 2)) = t.ofLp 0 * (↑↑u x * (x.ofLp 0 * mo m x * Real.exp (-(8 * ‖x‖)) / √‖x‖) * z) + t.ofLp 1 * (↑↑u x * (x.ofLp 1 * mo m x * Real.exp (-(8 * ‖x‖)) / √‖x‖) * z) + t.ofLp 2 * (↑↑u x * (x.ofLp 2 * mo m x * Real.exp (-(8 * ‖x‖)) / √‖x‖) * z) -/ ring
  have := mom0 (by unfold G mo; fun_prop) ((s.hi (sr (GG 7 0 0))).cg (fun x => by simp only [GG,G,Nat.cast_zero]; rw [show -7*‖x‖ = -8*‖x‖+‖x‖ by ring,Real.exp_add]; ring) rfl).1 fun t n => this t n 0
  --> this : (fun x => ↑↑u x * (G 8 0 0 x / √‖x‖)) =ᵐ[volume] 0
  rw [Lp.eq_zero_iff_ae_eq_zero]
  --> ⊢ ↑↑u =ᵐ[volume] 0
  filter_upwards [this,ae0] with x a b
  --> x : Space;  a : ↑↑u x * (G 8 0 0 x / √‖x‖) = 0 x;  b : x ≠ 0  ⊢ ↑↑u x = 0 x
  simpa [G,mo,b] using a
lemma Qpos {f} (h : Or 2 f) : 0 ≤ Q f f := by
  have := ((((Submodule.starProjection_tendsto_self PP Pm (Ir f) dense).const_sub (Ir f)).norm.pow 2).const_mul (-24))
  --> this : Tendsto (fun x => -24 * ‖Ir f - (PP x).starProjection (Ir f)‖ ^ 2) atTop (𝓝 (-24 * ‖Ir f - Ir f‖ ^ 2))
  refine le_trans (by simp) (le_of_tendsto this ?_)
  --> ⊢ ∀ᶠ (c : ℕ) in atTop, -24 * ‖Ir f - (PP c).starProjection (Ir f)‖ ^ 2 ≤ (Q f) f
  filter_upwards [eventually_gt_atTop 2] with n hn
  --> n : ℕ;  hn : 2 < n  ⊢ -24 * ‖Ir f - (PP n).starProjection (Ir f)‖ ^ 2 ≤ (Q f) f
  obtain ⟨g,_,a,b⟩ := step h n hn.le
  --> g : ↥CC;  left✝ : Or n g;  a : (Q g) g ≤ (Q f) f
  --> b : ∀ k < n, 2 ≤ k → Ir f - Ir g ∈ PP n ∧ Ir g ∈ (PP n)ᗮ
  obtain ⟨b,c⟩ := b 2 hn le_rfl
  --> b : Ir f - Ir g ∈ PP n;  c : Ir g ∈ (PP n)ᗮ
  rw [Submodule.eq_starProjection_of_mem_orthogonal b (by simpa using c),sub_sub_cancel]
  --> ⊢ -24 * ‖Ir g‖ ^ 2 ≤ (Q f) f
  refine le_trans ?_ a
  --> ⊢ -24 * ‖Ir g‖ ^ 2 ≤ (Q g) g
  simp only [Qa,kin,real_inner_self_eq_norm_sq]
  --> ⊢ -24 * ‖Ir g‖ ^ 2 ≤ (∑ x, ‖(I1 x) g‖ ^ 2) / 2 + 32 * ‖I0 g‖ ^ 2 - 24 * ‖Ir g‖ ^ 2
  have : 0 ≤ (∑ i, ‖I1 i g‖^2)/2+32*‖I0 g‖^2 := by positivity
  linarith
def ef : Fin 5 → CC := ![GG 24 0 0,GG 12 0 0-(12:ℝ)•GG 12 1 0,GG 12 0 ![1,0,0],GG 12 0 ![0,1,0],GG 12 0 ![0,0,1]]
def la (a : Fin 5) : ℝ := if a = 0 then 256 else 40
lemma eig (a f) : Q f (ef a) = -la a*⟪I0 f,I0 (ef a)⟫ := by
  have e : ⟪Ir f,Ir (GG 12 1 0)⟫ = ⟪I0 f,I0 (GG 12 0 0)⟫ := (hr _ _).2.symm.trans ((h0 _ _).ae (ae0.mono fun x hx => by
    --> x : Space;  hx : x ≠ 0  ⊢ ↑f x * ↑(GG 12 1 0 ⋯) x / ‖x‖ = ↑f x * ↑(GG 12 0 0 ⋯) x
    have n : ‖x‖ ≠ 0 := by simpa
    simp [GG,G]; field_simp) rfl).2
  fin_cases a <;> simp [ef,la,inner_sub_right,real_inner_smul_right] <;> simp [Qa,weak,dg,Fin.sum_univ_three] <;> linarith
lemma ort (a b) (h : a ≠ b) : ⟪I0 (ef a),I0 (ef b)⟫ = 0 := by
  wlog l : a < b
  --> this : ∀ (a b : Fin 5), a ≠ b → a < b → ⟪I0 (ef a), I0 (ef b)⟫ = 0;  l : ¬a < b
  · rw [real_inner_comm]; /-> ⊢ ⟪I0 (ef b), I0 (ef a)⟫ = 0 -/ exact this b a h.symm (by omega)
  --> l : a < b
  by_cases z : a = 0
  --> z : a = 0
  · have := Qs (ef a) (ef b)
    --> this : (Q (ef a)) (ef b) = (Q (ef b)) (ef a)
    rw [eig,eig,real_inner_comm (I0 (ef a)) (I0 (ef b))] at this
    --> this : -la b * ⟪I0 (ef a), I0 (ef b)⟫ = -la a * ⟪I0 (ef a), I0 (ef b)⟫
    subst z; simp only [la,if_true,if_neg h.symm] at this; /-> h : 0 ≠ b;  l : 0 < b;  this : -40 * ⟪I0 (ef 0), I0 (ef b)⟫ = -256 * ⟪I0 (ef 0), I0 (ef b)⟫  ⊢ ⟪I0 (ef 0), I0 (ef b)⟫ = 0 -/ linarith
  --> z : ¬a = 0
  have := ((h0 (ef a) (ef b)).mp (sc3 1 fun k => k.1+2 = b.1).measurePreserving).eq ((h0 (ef a) (ef b)).cmul (-1)) (fun x => by
    --> x : Space
    --> ⊢ ↑(ef a) ((sc3 1 fun k => decide (↑k + 2 = ↑b)) x) * ↑(ef b) ((sc3 1 fun k => decide (↑k + 2 = ↑b)) x) = -1 * (↑(ef a) x * ↑(ef b) x)
    fin_cases a <;> fin_cases b <;> first | exact absurd l (by decide) | simp [ef,GG,G,mo,sg] at z ⊢)
  --> this : ⟪I0 (ef a), I0 (ef b)⟫ = -1 * ⟪I0 (ef a), I0 (ef b)⟫
  linarith
lemma efn (a) : I0 (ef a) ≠ 0 := fun h => by
  --> ⊢ False
  have c : Continuous (ef a).1 := by
    have this (k a m hk) : Continuous (GG k a m hk).1 := by unfold GG G mo; simp only [zpow_natCast]; /-> ⊢ Continuous fun x => ‖x‖ ^ a * (x.ofLp 0 ^ m 0 * x.ofLp 1 ^ m 1 * x.ofLp 2 ^ m 2) * Real.exp (-k * ‖x‖) -/ fun_prop
    fin_cases a <;> first | exact this _ _ _ (by norm_num) | exact (this 12 0 0 (by norm_num)).sub ((this 12 1 0 (by norm_num)).const_smul (12:ℝ))
  have := (c.ae_eq_iff_eq volume continuous_zero).1 ((tL_ae (b0 (ef a)).sq).symm.trans (Lp.eq_zero_iff_ae_eq_zero.1 h))
  --> this : ↑(ef a) = 0
  have := congrFun this (![0,0,e3 0,e3 1,e3 2] a)
  --> this : ↑(ef a) (![0, 0, e3 0, e3 1, e3 2] a) = 0 (![0, 0, e3 0, e3 1, e3 2] a)
  fin_cases a <;> simp [ef,GG,G,mo] at this
def en (a : Fin 5) : CC := ‖I0 (ef a)‖⁻¹•ef a
def ph (a : Fin 5) : Hs Space := I0 (en a)
lemma ph_on : Orthonormal ℝ ph := ⟨fun a => by simp [ph,en,norm_smul,efn],fun a b h => by simp [ph,en,real_inner_smul_left,real_inner_smul_right,ort a b h]⟩
lemma gapC (f : CC) : 0 ≤ Q f f+∑ a, la a*⟪ph a,I0 f⟫^2 := by
  have e (a f) : Q f (en a) = -la a*⟪ph a,I0 f⟫ := by simp only [ph,en,map_smul,eig,real_inner_smul_left,smul_eq_mul,real_inner_comm (I0 f) (I0 (ef a))]; /-> ⊢ ‖I0 (ef a)‖⁻¹ * (-la a * ⟪I0 f, I0 (ef a)⟫) = -la a * (‖I0 (ef a)‖⁻¹ * ⟪I0 f, I0 (ef a)⟫) -/ ring
  have lp (a) : 0 < la a := by unfold la; /-> ⊢ 0 < if a = 0 then 256 else 40 -/ positivity
  let T := Fintype.linearCombination ℝ en
  let l : CC →ₗ[ℝ] Fin 5 → ℝ := LinearMap.pi fun a => (innerₗ _).flip (Ir (![GG 8 0 ![0,0,0],GG 8 1 ![0,0,0],GG 8 0 ![1,0,0],GG 8 0 ![0,1,0],GG 8 0 ![0,0,1]] a)) ∘ₗ Ir
  have P (f) (h : l f = 0) : 0 ≤ Q f f := Qpos fun a m hm => by
    --> h : l f = 0;  a : ℕ;  m : Fin 3 → ℕ;  hm : a + dg m < 2  ⊢ ⟪Ir f, Ir (GG 8 a m PS._proof_1)⟫ = 0
    obtain ⟨x,y,z,rfl⟩ : ∃ x y z, m = ![x,y,z] := ⟨m 0,m 1,m 2,by ext i; /-> i : Fin 3  ⊢ m i = ![m 0, m 1, m 2] i -/ fin_cases i <;> rfl⟩
    --> ⊢ ⟪Ir f, Ir (GG 8 a ![x, y, z] PS._proof_1)⟫ = 0
    have hm : a+(x+y+z) < 2 := hm
    obtain ⟨rfl,rfl,rfl,rfl⟩|⟨rfl,rfl,rfl,rfl⟩|⟨rfl,rfl,rfl,rfl⟩|⟨rfl,rfl,rfl,rfl⟩|⟨rfl,rfl,rfl,rfl⟩ : (a=0∧x=0∧y=0∧z=0)∨(a=1∧x=0∧y=0∧z=0)∨(a=0∧x=1∧y=0∧z=0)∨(a=0∧x=0∧y=1∧z=0)∨(a=0∧x=0∧y=0∧z=1) := by omega
    --> ⊢ ⟪Ir f, Ir (GG 8 0 ![0, 0, 0] PS._proof_1)⟫ = 0
    exacts [congrFun h 0,congrFun h 1,congrFun h 2,congrFun h 3,congrFun h 4]
  have A (f c) : Q f (T c) = ∑ a, c a*(-la a*⟪ph a,I0 f⟫) := by simp only [T,Fintype.linearCombination_apply,map_sum,map_smul,e,smul_eq_mul]
  have B (c a) : ⟪ph a,I0 (T c)⟫ = c a := by simp only [T,Fintype.linearCombination_apply,map_sum,map_smul]; /-> ⊢ ⟪ph a, ∑ x, c x • I0 (en x)⟫ = c a -/ exact ph_on.inner_right_fintype c a
  obtain ⟨c,hc⟩ := fdim (l f) (l ∘ₗ T) fun c h => by
    --> c : Fin 5 → ℝ;  h : (l ∘ₗ T) c = 0  ⊢ c = 0
    have := P _ h
    --> this : 0 ≤ (Q (T c)) (T c)
    simp only [A,B] at this
    --> this : 0 ≤ ∑ x, c x * (-la x * c x)
    ext a; by_contra n
    --> a : Fin 5;  n : ¬c a = 0 a  ⊢ False
    exact this.not_gt (sum_neg' (fun b _ => by nlinarith [lp b,sq_nonneg (c b)]) ⟨a,mem_univ _,by nlinarith [lp a,mul_self_pos.2 n]⟩)
  --> c : Fin 5 → ℝ;  hc : (l ∘ₗ T) c = l f
  have := P (f-T c) (by rw [map_sub,← hc]; /-> ⊢ (l ∘ₗ T) c - l (T c) = 0 -/ simp)
  --> this : 0 ≤ (Q (f - T c)) (f - T c)
  simp only [map_sub,LinearMap.sub_apply,Qs (T c) f,A,B] at this
  --> this : 0 ≤ (Q f) f - ∑ a, c a * (-la a * ⟪ph a, I0 f⟫) - (∑ a, c a * (-la a * ⟪ph a, I0 f⟫) - ∑ x, c x * (-la x * c x))
  have k : 0 ≤ ∑ a, la a*(c a-⟪ph a,I0 f⟫)^2 := sum_nonneg fun a _ => by have := lp a; /-> a : Fin 5;  x✝ : a ∈ univ;  this : 0 < la a  ⊢ 0 ≤ la a * (c a - ⟪ph a, I0 f⟫) ^ 2 -/ positivity
  simp only [Fin.sum_univ_five] at this k ⊢; /-> k : 0 ≤ la 0 * (c 0 - ⟪ph 0, I0 f⟫) ^ 2 + la 1 * (c 1 - ⟪ph 1, I0 f⟫) ^ 2 + la 2 * (c 2 - ⟪ph 2, I0 f⟫) ^ 2 + la 3 * (c 3 - ⟪ph 3, I0 f⟫) ^ 2 + la 4 * (c 4 - ⟪ph 4, I0 f⟫) ^ 2  ⊢ 0 ≤ (Q f) f + (la 0 * ⟪ph 0, I0 f⟫ ^ 2 + la 1 * ⟪ph 1, I0 f⟫ ^ 2 + la 2 * ⟪ph 2, I0 f⟫ ^ 2 + la 3 * ⟪ph 3, I0 f⟫ ^ 2 + la 4 * ⟪ph 4, I0 f⟫ ^ 2) -/ linarith
lemma gap (h : Nice f) : 0 ≤ (∫ x, (∑ k, DD (e3 k) f x*DD (e3 k) f x)/2+32*(f x*f x)-24*(f x*f x/‖x‖))+∑ a, la a*(∫ x, ph a x*f x)^2 := by
  let F : CC := ⟨f,ccN h⟩
  refine (gapC F).trans_eq (congrArg₂ _ (HI.cg ((((HI.sum univ fun i _ => h1 F F i).cmul (1/2)).add ((h0 F F).cmul 32)).sub ((hr F F).cmul 24)) (fun x => by simp only [F]; ring) (by rw [Qa,kin]; ring)).2.symm (sum_congr rfl fun a _ => ?_))
  --> a : Fin 5;  x✝ : a ∈ univ  ⊢ la a * ⟪ph a, I0 F⟫ ^ 2 = la a * (∫ (x : Space), ↑↑(ph a) x * f x) ^ 2
  rw [← tL_in (Lp.memLp _) h.sq,tL_coe]; /-> ⊢ la a * ⟪ph a, I0 F⟫ ^ 2 = la a * ⟪ph a, tL f⟫ ^ 2 -/ rfl
lemma hardy (h : Nice f) (t : ℝ) : 0 ≤ ∫ x, (∑ k, DD (e3 k) f x*DD (e3 k) f x)+t^2*(f x*f x)-2*t*(f x*f x/‖x‖) := by
  let F : CC := ⟨f,ccN h⟩
  have po (i : Fin 3) : Po fun x : Space => x i := Po.lin (EuclideanSpace.proj i)
  have u (i) {p f} (h : Bd p f) : Bd p fun x => f x*(x i/‖x‖) := h.mb (q := 0) (Measurable.aestronglyMeasurable (by fun_prop)) 1 zero_le_one fun x _ => by simpa [abs_div] using div_le_one_of_le₀ (PiLp.norm_apply_le x i) (norm_nonneg _)
  have D (i) : HD i (fun x => x i/‖x‖) fun x => (1-x i/‖x‖*(x i/‖x‖))/‖x‖ := fun x hx => ((hdc i i x hx).fun_div (hdn i x hx) (by simpa using hx)).congr_deriv (by have n : ‖x‖ ≠ 0 := (by simpa); simp; /-> i : Fin 3;  x : Space;  hx : x ≠ 0  ⊢ (‖x‖ - x.ofLp i * (x.ofLp i / ‖x‖)) / ‖x‖ ^ 2 = (1 - x.ofLp i / ‖x‖ * (x.ofLp i / ‖x‖)) / ‖x‖ -/ field_simp)
  have b := (b0 F).mul (b0 F)
  --> b : Bd (0 + 0) fun x => ↑F x * ↑F x
  have Z := HI.sum univ fun i _ => (((hd F i).mul (hd F i)).mul (D i)).i0 (u i b).int ((u i (((b1 F i).mul (b0 F)).add ((b0 F).mul (b1 F i)))).int.add ((b.add ((u i (u i b)).cmul (-1))).dv.cg fun x _ => by ring).int)
  --> Z : HI (fun x => ∑ i, ((DD (e3 i) (↑F) x * ↑F x + ↑F x * DD (e3 i) (↑F) x) * (x.ofLp i / ‖x‖) + ↑F x * ↑F x * ((1 - x.ofLp i / ‖x‖ * (x.ofLp i / ‖x‖)) / ‖x‖))) (∑ i, 0)
  have A := ((HI.sum univ fun i _ => h1 F F i).add ((h0 F F).cmul (t^2))).sub ((hr F F).cmul (2*t))
  --> A : HI (fun x => ∑ i, DD (e3 i) (↑F) x * DD (e3 i) (↑F) x + t ^ 2 * (↑F x * ↑F x) - 2 * t * (↑F x * ↑F x / ‖x‖)) (∑ i, ⟪(I1 i) F, (I1 i) F⟫ + t ^ 2 * ⟪I0 F, I0 F⟫ - 2 * t * ⟪Ir F, Ir F⟫)
  refine le_of_le_of_eq ?_ A.2.symm
  --> ⊢ 0 ≤ ∑ i, ⟪(I1 i) F, (I1 i) F⟫ + t ^ 2 * ⟪I0 F, I0 F⟫ - 2 * t * ⟪Ir F, Ir F⟫
  refine ((A.add (Z.cmul t)).pos (ae0.mono fun x hx => ?_)).trans_eq (by simp)
  --> x : Space;  hx : x ≠ 0
  --> ⊢ 0 ≤ ∑ i, DD (e3 i) (↑F) x * DD (e3 i) (↑F) x + t ^ 2 * (↑F x * ↑F x) - 2 * t * (↑F x * ↑F x / ‖x‖) + t * ∑ i, ((DD (e3 i) (↑F) x * ↑F x + ↑F x * DD (e3 i) (↑F) x) * (x.ofLp i / ‖x‖) + ↑F x * ↑F x * ((1 - x.ofLp i / ‖x‖ * (x.ofLp i / ‖x‖)) / ‖x‖))
  have n : ‖x‖^2/‖x‖^2 = 1 := div_self (by simpa)
  nth_rw 1 [nsq] at n
  --> n : (x.ofLp 0 ^ 2 + x.ofLp 1 ^ 2 + x.ofLp 2 ^ 2) / ‖x‖ ^ 2 = 1
  refine (show 0 ≤ ∑ i, (DD (e3 i) f x+t*f x*x i/‖x‖)^2 by positivity).trans_eq ?_
  --> ⊢ ∑ i, (DD (e3 i) f x + t * f x * x.ofLp i / ‖x‖) ^ 2 = …
  simp only [Fin.sum_univ_three,F]
  linear_combination (t^2*f x^2+t*f x^2/‖x‖)*n
end Hy
end
section

section
variable {n : ℕ} {f g : X n → ℝ}
def ee (i : Fin n) (k : Fin 3) : X n := Pi.single i (e3 k)
lemma ee_ap (i j : Fin n) (k l) : ee i k j l = if j = i then if l = k then 1 else 0 else 0 := by
  unfold ee; by_cases h : j = i <;> simp [h]
def Tk (f : X n → ℝ) (x : X n) := (-1/2)*∑ i, ∑ k, DD (ee i k) (DD (ee i k) f) x
def Vn (f : X n → ℝ) (x : X n) := ∑ i, f x/‖x i‖
def Ve (f : X n → ℝ) (x : X n) := ∑ i, ∑ j∈Iio i, f x/‖x i-x j‖
def H0 (f : X n → ℝ) (x : X n) := Tk f x-24*Vn f x
def sl (i : Fin (n+1)) (L : X n →L[ℝ] Space) (p : Space×X n) : X (n+1) := i.insertNth (p.1+L p.2) p.2
lemma mp_sh (L : X n →L[ℝ] Space) : MeasurePreserving fun p : Space×X n => (p.1+L p.2,p.2) :=
  (Measure.measurePreserving_swap.comp ((MeasurePreserving.id volume).skew_product (g := fun (y : X n) (z : Space) => z+L y) (by fun_prop) (.of_forall fun y => map_add_right_eq_self volume _))).comp Measure.measurePreserving_swap
lemma mp_sl (i : Fin (n+1)) (L) : MeasurePreserving (sl i L) := (mp_ins i).comp (mp_sh L)
lemma sq_sh (i : Fin (n+1)) (L : X n →L[ℝ] Space) (b : ∀ y, ‖L y‖ ≤ ‖y‖) {f : X (n+1) → ℝ} (h : Nice f) : Sq fun x => f x/‖x i+L fun j => x (i.succAbove j)‖ := by
  have := h.ct
  --> this : Continuous f
  obtain ⟨C,c,k⟩ := (h.mul h).dec 3 (by norm_num)
  --> C : ℝ;  c : 0 ≤ C;  k : ∀ (x : X (n + 1)), |(fun x => f x * f x) x| ≤ C * Real.exp (-3 * ‖x‖)
  refine .of (Measurable.aestronglyMeasurable (by fun_prop)) (((((hi (int_e2 2 le_rfl)).prod (hi (int_exp (E := X n)))).mp ((mp_sh L).comp (mp_rem i))).cmul C).1.mono' (Measurable.aestronglyMeasurable (by fun_prop)) (.of_forall fun x => ?_))
  --> x : X (n + 1)
  --> ⊢ ‖… * (f x / ‖x i + L fun j => x (i.succAbove j)‖)‖ ≤ C * (Real.exp (-‖(((fun p => (p.1 + L p.2, p.2)) ∘ fun x => (x i, fun j => x (i.succAbove j))) x).1‖) / ‖(((fun p => (p.1 + L p.2, p.2)) ∘ fun x => (x i, fun j => x (i.succAbove j))) x).1‖ ^ 2 * Real.exp (-‖(((fun p => (p.1 + L p.2, p.2)) ∘ fun x => (x i, fun j => x (i.succAbove j))) x).2‖))
  have : ‖fun j => x (i.succAbove j)‖ ≤ ‖x‖ := (pi_norm_le_iff_of_nonneg (norm_nonneg _)).2 fun _ => norm_le_pi_norm _ _
  dsimp only [Function.comp]
  --> ⊢ … ≤ C * (Real.exp (-‖x i + L fun j => x (i.succAbove j)‖) / ‖x i + L fun j => x (i.succAbove j)‖ ^ 2 * Real.exp (-‖fun j => x (i.succAbove j)‖))
  rw [div_mul_div_comm,Real.norm_eq_abs,abs_div,abs_mul_self ‖_‖,div_mul_eq_mul_div,← Real.exp_add,← mul_div_assoc,sq]
  --> ⊢ |f x * f x| / (… * …) ≤ C * Real.exp (-… + -‖fun j => x (i.succAbove j)‖) / (… * ‖x i + L fun j => x (i.succAbove j)‖)
  gcongr ?_/_; refine (k x).trans ?_; gcongr _*Real.exp ?_
  --> ⊢ -3 * ‖x‖ ≤ -‖x i + L fun j => x (i.succAbove j)‖ + -‖fun j => x (i.succAbove j)‖
  linarith [norm_add_le (x i) (L fun j => x (i.succAbove j)),b fun j => x (i.succAbove j),norm_le_pi_norm x i]
lemma sq_n (h : Nice f) (i) : Sq fun x => f x/‖x i‖ := by
  cases n with
  --> f : X 0 → ℝ;  i : Fin 0
  | zero => exact i.elim0
  --> f : X (n + 1) → ℝ;  i : Fin (n + 1)
  | succ n => simpa using sq_sh i 0 (by simp) h
lemma sq_e (h : Nice f) {i j} (e : j ≠ i) : Sq fun x => f x/‖x i-x j‖ := by
  cases n with
  --> f : X 0 → ℝ;  i j : Fin 0
  | zero => exact i.elim0
  | succ n =>
    --> f : X (n + 1) → ℝ;  i j : Fin (n + 1)
    obtain ⟨j,rfl⟩ := Fin.exists_succAbove_eq e
    --> j : Fin n;  e : i.succAbove j ≠ i  ⊢ Sq fun x => f x / ‖x i - x (i.succAbove j)‖
    simpa [sub_eq_add_neg] using sq_sh i (-.proj j) (by simp [norm_le_pi_norm]) h
@[fun_prop] lemma Nice.tk (h : Nice f) : Sq (Tk f) := Nice.sq ((Nice.sum _ fun _ => Nice.sum _ fun _ => (h.d _).d _).cmul _)
@[fun_prop] lemma Nice.vn (h : Nice f) : Sq (Vn f) := Sq.sum _ (sq_n h)
@[fun_prop] lemma Nice.ve (h : Nice f) : Sq (Ve f) := Sq.sum _ fun _ => Sq.sum' _ fun _ e => sq_e h (mem_Iio.1 e).ne
@[fun_prop] lemma Nice.h0 (h : Nice f) : Sq (H0 f) := h.tk.sub (h.vn.cmul _)
def tr (p : Equiv.Perm (Fin n)) (t : Equiv.Perm (Fin 3)) (s : Fin 3 → Bool) : X n →L[ℝ] X n :=
  .pi fun i => (sc3 t s).toLinearIsometry.toContinuousLinearMap.comp (.proj (p i))
@[simp] lemma tr_ap (p t s) (x : X n) (i) : tr p t s x i = sc3 t s (x (p i)) := rfl
lemma tr_p (p) (x : X n) : tr p 1 (fun _ => false) x = x ∘ p := by ext; /-> x✝ : Fin n;  i✝ : Fin 3  ⊢ ((tr p 1 fun x => false) x x✝).ofLp i✝ = ((x ∘ ⇑p) x✝).ofLp i✝ -/ simp [sg]
lemma mp_tr (p t s) : MeasurePreserving (tr (n := n) p t s) := (volume_preserving_pi fun _ => (sc3 t s).measurePreserving).comp (mp_perm p)
lemma Nice.tr (h : Nice f) (p t s) : Nice fun x => f (tr p t s x) := h.cp _ fun x => (pi_norm_le_iff_of_nonneg (norm_nonneg _)).2 fun i => by simpa using norm_le_pi_norm (_root_.tr p t s x) (p.symm i)
lemma Nice.pm (h : Nice f) (p : Equiv.Perm (Fin n)) : Nice fun x => f (x ∘ p) := by simpa only [tr_p] using h.tr p 1 fun _ => false
/-- A symmetric operator which commutes with the symmetries. -/
structure Op (O : (X n → ℝ) → X n → ℝ) : Prop where
  sq : ∀ {f}, Nice f → Sq (O f)
  add : ∀ {f g}, Nice f → Nice g → ∀ x, O (fun x => f x+g x) x = O f x+O g x
  cmul : ∀ f (c : ℝ) x, O (fun x => c*f x) x = c*O f x
  tr : ∀ f p t s x, O (fun x => f (tr p t s x)) x = O f (tr p t s x)
  sym : ∀ {f g}, Nice f → Nice g → ⟪tL f,tL (O g)⟫ = ⟪tL g,tL (O f)⟫
variable {O O' : (X n → ℝ) → X n → ℝ}
lemma Op.sum (o : Op O) {ι : Type} (s : Finset ι) {f : ι → X n → ℝ} (h : ∀ i∈s, Nice (f i)) (x) : O (fun x => ∑ i∈s, f i x) x = ∑ i∈s, O (f i) x := by
  classical
  induction s using Finset.induction with
  --> h : ∀ i ∈ ∅, Nice (f i)  ⊢ O (fun x => ∑ i ∈ ∅, f i x) x = ∑ i ∈ ∅, O (f i) x
  | empty => simpa using o.cmul 0 0 x
  --> a : ι;  ha : a ∉ s;  ih : (∀ i ∈ s, Nice (f i)) → O (fun x => ∑ i ∈ s, f i x) x = ∑ i ∈ s, O (f i) x
  --> h : ∀ i ∈ insert a s, Nice (f i)
  --> ⊢ O (fun x => ∑ i ∈ insert a s, f i x) x = ∑ i ∈ insert a s, O (f i) x
  | insert a s ha ih => rw [forall_mem_insert] at h; simp only [sum_insert ha]; /-> h : Nice (f a) ∧ ∀ x ∈ s, Nice (f x)  ⊢ O (fun x => f a x + ∑ i ∈ s, f i x) x = O (f a) x + ∑ i ∈ s, O (f i) x -/ rw [o.add h.1 (Nice.sum' _ h.2),ih h.2]
lemma Op.sub (o : Op O) (h : Nice f) (k : Nice g) (x) : O (fun x => f x-g x) x = O f x-O g x := by
  have := o.add (h.sub k) k x; simp at this; /-> this : O (fun x => f x) x = O (fun x => f x - g x) x + O g x -/ linarith
lemma Op.pm (o : Op O) (f) (p : Equiv.Perm (Fin n)) (x) : O (fun x => f (x ∘ p)) x = O f (x ∘ p) := by simpa only [tr_p] using o.tr f p 1 (fun _ => false) x
lemma Op.lin (o : Op O) (p : Op O') (c : ℝ) : Op fun f x => O f x-c*O' f x where
  sq h := (o.sq h).sub ((p.sq h).cmul c)
  add h k x := by rw [o.add h k,p.add h k]; /-> ⊢ O f✝ x + O g✝ x - c * (O' f✝ x + O' g✝ x) = O f✝ x - c * O' f✝ x + (O g✝ x - c * O' g✝ x) -/ ring
  cmul f c x := by rw [o.cmul,p.cmul]; /-> ⊢ c * O f x - c✝ * (c * O' f x) = c * (O f x - c✝ * O' f x) -/ ring
  tr f _ _ _ _ := by rw [o.tr,p.tr]
  sym h k := by simp only [tL_sub (o.sq h) ((p.sq h).cmul c),tL_sub (o.sq k) ((p.sq k).cmul c),tL_cmul (p.sq h),tL_cmul (p.sq k),inner_sub_right,real_inner_smul_right,o.sym h k,p.sym h k]
lemma op_w (w : X n → ℝ) (e : ∀ f x, O f x = w x*f x) (s : ∀ {f}, Nice f → Sq (O f)) (t : ∀ p t s x, w (tr p t s x) = w x) : Op O :=
  ⟨s,by intros; simp only [e]; ring,by intros; simp only [e]; ring,by simp [e,t],fun h k => (h.sq.hi (s k)).eq (k.sq.hi (s h)) fun x => by simp only [e]; /-> ⊢ f✝ x * (w x * g✝ x) = g✝ x * (w x * f✝ x) -/ ring⟩
lemma op1 : Op fun (f : X n → ℝ) => f := op_w (fun _ => 1) (by simp) Nice.sq (by simp)
lemma opN : Op (Vn (n := n)) := op_w (fun x => ∑ i, ‖x i‖⁻¹) (by simp [Vn,sum_mul,div_eq_inv_mul]) Nice.vn fun p t s x => by simpa using Equiv.sum_comp p fun i => ‖x i‖⁻¹
lemma tri {M : ℕ} (w : Fin M → Fin M → ℝ) (s : ∀ i j, w i j = w j i) (z : ∀ i, w i i = 0) : ∑ i, ∑ j∈Iio i, w i j = (∑ i, ∑ j, w i j)/2 := by
  have e (i j) : w i j = (if j < i then w i j else 0)+(if i < j then w j i else 0) := by grind
  rw [sum_congr rfl fun i _ => sum_congr (s₁ := univ) rfl fun j _ => e i j]
  simp only [sum_add_distrib]; rw [sum_comm (f := fun i j => if i < j then w j i else 0)]
  simp [← sum_filter,filter_gt_eq_Iio]
lemma Ve_eq (f : X n → ℝ) (x) : Ve f x = (∑ i, ∑ j, ‖x i-x j‖⁻¹)/2*f x := by
  rw [← tri _ (fun _ _ => by rw [norm_sub_rev]) (by simp)]; /-> ⊢ Ve f x = (∑ i, ∑ j < i, ‖x i - x j‖⁻¹) * f x -/ simp [Ve,sum_mul,div_eq_inv_mul]
lemma opE : Op (Ve (n := n)) := op_w _ Ve_eq Nice.ve fun p t s x => by
  --> ⊢ (∑ i, ∑ j, ‖(tr p t s) x i - (tr p t s) x j‖⁻¹) / 2 = (∑ i, ∑ j, ‖x i - x j‖⁻¹) / 2
  congr 1; /-> ⊢ ∑ i, ∑ j, ‖(tr p t s) x i - (tr p t s) x j‖⁻¹ = ∑ i, ∑ j, ‖x i - x j‖⁻¹ -/ exact Fintype.sum_equiv p _ _ fun i => Fintype.sum_equiv p _ _ fun j => by simp [← map_sub]
lemma Ve_pos (h : Nice f) : 0 ≤ ⟪tL f,tL (Ve f)⟫ := (h.sq.hi h.ve).pos (.of_forall fun x => by rw [Ve_eq,mul_left_comm,← sq]; /-> ⊢ 0 ≤ (∑ i, ∑ j, ‖x i - x j‖⁻¹) / 2 * f x ^ 2 -/ positivity)
lemma hT (h : Nice f) (k : Nice g) : HI (fun x => 1/2*∑ i, ∑ k, DD (ee i k) f x*DD (ee i k) g x) ⟪tL f,tL (Tk g)⟫ := by
  rw [(h.sq.hi k.tk).eq ((HI.sum univ fun i _ => HI.sum univ fun j _ => hi (h.mul ((k.d (ee i j)).d (ee i j))).int).cmul (-1/2)) fun x => by simp only [Tk,← mul_sum]; /-> x : X n  ⊢ f x * (-1 / 2 * ∑ i, ∑ k, DD (ee i k) (DD (ee i k) g) x) = -1 / 2 * (f x * ∑ i, ∑ i_1, DD (ee i i_1) (DD (ee i i_1) g) x) -/ ring]
  --> ⊢ HI … (-1 / 2 * ∑ i, ∑ i_1, ∫ (x : X n), f x * DD (ee i i_1) (DD (ee i i_1) g) x)
  exact ((HI.sum univ fun i _ => HI.sum univ fun j _ => hi ((h.d (ee i j)).mul (k.d (ee i j))).int).cmul (1/2)).cg (fun _ => rfl) (by simp only [h.ibp (k.d _),sum_neg_distrib]; /-> ⊢ -1 / 2 * -∑ x, ∑ x_1, ∫ (x_2 : X n), DD (ee x x_1) f x_2 * DD (ee x x_1) g x_2 = 1 / 2 * ∑ i, ∑ i_1, ∫ (x : X n), DD (ee i i_1) f x * DD (ee i i_1) g x -/ ring)
lemma DD_smul (c : ℝ) (v : X n) : DD (c•v) f = fun x => c*DD v f x := by
  ext x; /-> x : X n  ⊢ DD (c • v) f x = c * DD v f x -/ simpa [DD,smul_smul,mul_comm] using deriv_comp_mul_left c (fun t : ℝ => f (x+t•v)) 0
lemma opT : Op (Tk (n := n)) where
  sq := Nice.tk
  add h k x := by simp only [Tk,DD_add h.df k.df,DD_add (h.d _).df (k.d _).df,sum_add_distrib]; /-> ⊢ -1 / 2 * (∑ x_1, ∑ x_2, DD (ee x_1 x_2) (DD (ee x_1 x_2) f✝) x + ∑ x_1, ∑ x_2, DD (ee x_1 x_2) (DD (ee x_1 x_2) g✝) x) = -1 / 2 * ∑ x_1, ∑ x_2, DD (ee x_1 x_2) (DD (ee x_1 x_2) f✝) x + -1 / 2 * ∑ x_1, ∑ x_2, DD (ee x_1 x_2) (DD (ee x_1 x_2) g✝) x -/ ring
  cmul f c x := by simp only [Tk,DD_cmul,← mul_sum]; /-> ⊢ -1 / 2 * (c * ∑ i, ∑ i_1, DD (ee i i_1) (DD (ee i i_1) f) x) = c * (-1 / 2 * ∑ i, ∑ k, DD (ee i k) (DD (ee i k) f) x) -/ ring
  sym h k := (hT h k).eq (hT k h) fun x => by simp only [mul_comm]
  tr f p t s x := by
    --> ⊢ Tk (fun x => f ((tr p t s) x)) x = Tk f ((tr p t s) x)
    unfold Tk; congr 1; symm
    --> ⊢ ∑ i, ∑ k, DD (ee i k) (DD (ee i k) f) ((tr p t s) x) = ∑ i, ∑ k, DD (ee i k) (DD (ee i k) fun x => f ((tr p t s) x)) x
    refine Fintype.sum_equiv p _ _ fun i => Fintype.sum_equiv t _ _ fun k => ?_
    --> i : Fin n;  k : Fin 3  ⊢ … = DD (ee (p i) (t k)) (DD (ee (p i) (t k)) fun x => f ((tr p t s) x)) x
    have : tr p t s (ee (p i) (t k)) = sg (s k)•ee i k := by ext j l; simp [ee_ap]; /-> j : Fin n;  l : Fin 3  ⊢ (if j = i then if l = k then sg (s l) else 0 else 0) = if j = i then if l = k then sg (s k) else 0 else 0 -/ grind
    rw [DD_comp,DD_comp (f := DD _ f),this,DD_smul,DD_smul,DD_cmul]; /-> ⊢ … = (fun x => (fun x => sg (s k) * (fun x => sg (s k) * DD (ee i k) (DD (ee i k) f) x) x) ((tr p t s) x)) x -/ cases s k <;> simp [sg]
lemma opH : Op (H0 (n := n)) := opT.lin opN 24
def sn (p : Equiv.Perm (Fin n)) : ℝ := (p.sign:ℤ)
lemma sn_mul (p q : Equiv.Perm (Fin n)) : sn (p*q) = sn p*sn q := by simp [sn]
lemma sn_sq (p : Equiv.Perm (Fin n)) : sn p*sn p = 1 := by unfold sn; rcases Int.units_eq_one_or p.sign with h|h <;> simp [h]
lemma sn_sw {i j : Fin n} (h : i ≠ j) : sn (Equiv.swap i j) = -1 := by simp [sn,h]
def As (f : X n → ℝ) := ∀ (p : Equiv.Perm (Fin n)) x, f (x ∘ p) = sn p*f x
lemma as_iff : As f ↔ Pauli n f := by
  refine ⟨fun h i j e _ x => by simp [h _ x,sn_sw e],fun h p => ?_⟩
  --> h : Pauli n f;  p : Equiv.Perm (Fin n)  ⊢ ∀ (x : Fin n → Space), f (x ∘ ⇑p) = sn p * f x
  induction p using Equiv.Perm.swap_induction_on with
  --> ⊢ ∀ (x : Fin n → Space), f (x ∘ ⇑1) = sn 1 * f x
  | one => simp [sn]
  --> i j : Fin n;  e : i ≠ j;  ih : ∀ (x : Fin n → Space), f (x ∘ ⇑p) = sn p * f x
  --> ⊢ ∀ (x : Fin n → Space), f (x ∘ ⇑(Equiv.swap i j * p)) = sn (Equiv.swap i j * p) * f x
  | swap_mul p i j e ih => intro x; refine (ih (x ∘ Equiv.swap i j)).trans ?_; /-> x : Fin n → Space  ⊢ sn p * f (x ∘ ⇑(Equiv.swap i j)) = sn (Equiv.swap i j * p) * f x -/ simp [h i j e (by simp),sn_mul,sn_sw e]
lemma slice {f : X (n+1) → ℝ} (h : Nice f) (i L y) : Nice (fun z => f (sl i L (z,y))) ∧ ∀ k z, DD (e3 k) (fun z => f (sl i L (z,y))) z = DD (ee i k) f (sl i L (z,y)) := by
  have e (z) : sl i L (z,y) = (i.insertNth (L y) y : X (n+1))+ContinuousLinearMap.single ℝ (fun _ => Space) i z := by
    ext1 j; /-> j : Fin (n + 1)  ⊢ sl i L (z, y) j = (i.insertNth (L y) y + (ContinuousLinearMap.single ℝ (fun x => Space) i) z) j -/ induction j using i.succAboveCases <;> simp [sl,add_comm]
  --> e : ∀ (z : Space), sl i L (z, y) = i.insertNth (L y) y + (ContinuousLinearMap.single ℝ (fun x => Space) i) z
  simp only [e]
  --> ⊢ (Nice fun z => f (i.insertNth (L y) y + (ContinuousLinearMap.single ℝ (fun x => Space) i) z)) ∧ ∀ (k : Fin 3) (z : Space), DD (e3 k) (fun z => f (i.insertNth (L y) y + (ContinuousLinearMap.single ℝ (fun x => Space) i) z)) z = DD (ee i k) f (i.insertNth (L y) y + (ContinuousLinearMap.single ℝ (fun x => Space) i) z)
  exact ⟨h.aff _ (by simp [Pi.norm_single]) _,fun k z => by simp only [DD,map_add,map_smul,add_assoc]; /-> k : Fin 3;  z : Space  ⊢ deriv (fun t => f (i.insertNth (L y) y + (… + t • … (e3 k)))) 0 = deriv (fun t => f (i.insertNth (L y) y + (… + t • ee i k))) 0 -/ rfl⟩
lemma hK (h : Nice f) (i) : HI (fun x => ∑ k, DD (ee i k) f x*DD (ee i k) f x) (∑ k, ⟪tL (DD (ee i k) f),tL (DD (ee i k) f)⟫) := HI.sum _ fun _ _ => (h.d _).sq.hi (h.d _).sq
lemma hardy4 {f : X 4 → ℝ} (h : Nice f) (t : ℝ) : 2*t*⟪tL f,tL (Ve f)⟫ ≤ 3*⟪tL f,tL (Tk f)⟫+6*t^2*⟪tL f,tL f⟫ := by
  have A (i j) (e : j ≠ i) := ((hK h i).add ((h.sq.hi h.sq).cmul (t^2))).sub ((h.sq.hi (sq_e h e)).cmul (2*t))
  --> A : ∀ (i j : Fin 4), j ≠ i → HI (fun x => ∑ k, DD (ee i k) f x * DD (ee i k) f x + t ^ 2 * (f x * f x) - 2 * t * (f x * (f x / ‖x i - x j‖))) (∑ k, ⟪tL (DD (ee i k) f), tL (DD (ee i k) f)⟫ + t ^ 2 * ⟪tL f, tL f⟫ - 2 * t * ⟪tL f, tL fun x => f x / ‖x i - x j‖⟫)
  have B (i j) (e : j∈univ.erase i) := A i j (mem_erase.1 e).1
  --> B : ∀ (i j : Fin 4), j ∈ univ.erase i → HI (fun x => ∑ k, DD (ee i k) f x * DD (ee i k) f x + t ^ 2 * (f x * f x) - 2 * t * (f x * (f x / ‖x i - x j‖))) (∑ k, ⟪tL (DD (ee i k) f), tL (DD (ee i k) f)⟫ + t ^ 2 * ⟪tL f, tL f⟫ - 2 * t * ⟪tL f, tL fun x => f x / ‖x i - x j‖⟫)
  have C := (HI.sum univ fun i _ => HI.sum _ (B i)).eq ((((hT h h).cmul 6).add ((h.sq.hi h.sq).cmul (12*t^2))).sub ((h.sq.hi h.ve).cmul (4*t))) fun x => by
    --> x : X 4
    --> ⊢ ∑ i, ∑ i_1 ∈ univ.erase i, (∑ k, DD (ee i k) f x * DD (ee i k) f x + t ^ 2 * (f x * f x) - 2 * t * (f x * (f x / ‖x i - x i_1‖))) = 6 * (1 / 2 * ∑ i, ∑ k, DD (ee i k) f x * DD (ee i k) f x) + 12 * t ^ 2 * (f x * f x) - 4 * t * (f x * Ve f x)
    simp only [sum_erase_eq_sub (mem_univ _),Ve_eq,Fin.sum_univ_four,sub_self,norm_zero]; ring
  --> C : ∑ i, ∑ i_1 ∈ univ.erase i, (∑ k, ⟪tL (DD (ee i k) f), tL (DD (ee i k) f)⟫ + t ^ 2 * ⟪tL f, tL f⟫ - 2 * t * ⟪tL f, tL fun x => f x / ‖x i - x i_1‖⟫) = 6 * ⟪tL f, tL (Tk f)⟫ + 12 * t ^ 2 * ⟪tL f, tL f⟫ - 4 * t * ⟪tL f, tL (Ve f)⟫
  have := le_of_le_of_eq (sum_nonneg fun i _ => sum_nonneg fun j e => by
    --> i : Fin 4;  x✝ : i ∈ univ;  j : Fin 4;  e : j ∈ univ.erase i
    --> ⊢ 0 ≤ ∑ k, ⟪tL (DD (ee i k) f), tL (DD (ee i k) f)⟫ + t ^ 2 * ⟪tL f, tL f⟫ - 2 * t * ⟪tL f, tL fun x => f x / ‖x i - x j‖⟫
    obtain ⟨j,rfl⟩ := Fin.exists_succAbove_eq (mem_erase.1 e).1
    --> j : Fin 3;  e : i.succAbove j ∈ univ.erase i
    --> ⊢ 0 ≤ … - 2 * t * ⟪tL f, tL fun x => f x / ‖x i - x (i.succAbove j)‖⟫
    refine ((B i _ e).mp (mp_sl i (.proj j))).fub.pos (.of_forall fun y => ?_)
    --> y : X 3  ⊢ (long)
    obtain ⟨a,b⟩ := slice h i (.proj j) y
    --> a : Nice fun z => f (sl i (ContinuousLinearMap.proj j) (z, y))
    --> b : ∀ (k : Fin 3) (z : Space), DD (e3 k) (fun z => f (sl i (ContinuousLinearMap.proj j) (z, y))) z = DD (ee i k) f (sl i (ContinuousLinearMap.proj j) (z, y))
    --> ⊢ (long)
    have := Hy.hardy a t
    --> this : 0 ≤ ∫ (x : Space), ∑ k, DD (e3 k) (fun z => f (sl i (ContinuousLinearMap.proj j) (z, y))) x * DD (e3 k) (fun z => f (sl i (ContinuousLinearMap.proj j) (z, y))) x + t ^ 2 * (f (sl i (ContinuousLinearMap.proj j) (x, y)) * f (sl i (ContinuousLinearMap.proj j) (x, y))) - 2 * t * (f (sl i (ContinuousLinearMap.proj j) (x, y)) * f (sl i (ContinuousLinearMap.proj j) (x, y)) / ‖x‖)
    --> ⊢ (long)
    simp only [b] at this; simpa [sl,mul_div_assoc] using this) C
  --> this : 0 ≤ 6 * ⟪tL f, tL (Tk f)⟫ + 12 * t ^ 2 * ⟪tL f, tL f⟫ - 4 * t * ⟪tL f, tL (Ve f)⟫
  linarith
lemma hardyN {f : X 4 → ℝ} (h : Nice f) (t : ℝ) : 2*t*⟪tL f,tL (Vn f)⟫ ≤ 2*⟪tL f,tL (Tk f)⟫+4*t^2*⟪tL f,tL f⟫ := by
  have A (i) := ((hK h i).add ((h.sq.hi h.sq).cmul (t^2))).sub ((h.sq.hi (sq_n h i)).cmul (2*t))
  --> A : ∀ (i : Fin 4), HI (fun x => ∑ k, DD (ee i k) f x * DD (ee i k) f x + t ^ 2 * (f x * f x) - 2 * t * (f x * (f x / ‖x i‖))) (∑ k, ⟪tL (DD (ee i k) f), tL (DD (ee i k) f)⟫ + t ^ 2 * ⟪tL f, tL f⟫ - 2 * t * ⟪tL f, tL fun x => f x / ‖x i‖⟫)
  have C := (HI.sum univ fun i _ => A i).eq ((((hT h h).cmul 2).add ((h.sq.hi h.sq).cmul (4*t^2))).sub ((h.sq.hi h.vn).cmul (2*t))) fun x => by
    --> x : X 4
    --> ⊢ ∑ i, (∑ k, DD (ee i k) f x * DD (ee i k) f x + t ^ 2 * (f x * f x) - 2 * t * (f x * (f x / ‖x i‖))) = 2 * (1 / 2 * ∑ i, ∑ k, DD (ee i k) f x * DD (ee i k) f x) + 4 * t ^ 2 * (f x * f x) - 2 * t * (f x * Vn f x)
    simp only [Vn,Fin.sum_univ_four]; ring
  --> C : ∑ i, (∑ k, ⟪tL (DD (ee i k) f), tL (DD (ee i k) f)⟫ + t ^ 2 * ⟪tL f, tL f⟫ - 2 * t * ⟪tL f, tL fun x => f x / ‖x i‖⟫) = 2 * ⟪tL f, tL (Tk f)⟫ + 4 * t ^ 2 * ⟪tL f, tL f⟫ - 2 * t * ⟪tL f, tL (Vn f)⟫
  have := le_of_le_of_eq (sum_nonneg fun i _ => by
    --> i : Fin 4;  x✝ : i ∈ univ
    --> ⊢ 0 ≤ ∑ k, ⟪tL (DD (ee i k) f), tL (DD (ee i k) f)⟫ + t ^ 2 * ⟪tL f, tL f⟫ - 2 * t * ⟪tL f, tL fun x => f x / ‖x i‖⟫
    refine ((A i).mp (mp_sl i 0)).fub.pos (.of_forall fun y => ?_)
    --> y : X 3
    --> ⊢ 0 ≤ ∫ (x : Space), ∑ k, DD (ee i k) f (sl i 0 (x, y)) * DD (ee i k) f (sl i 0 (x, y)) + t ^ 2 * (f (sl i 0 (x, y)) * f (sl i 0 (x, y))) - 2 * t * (f (sl i 0 (x, y)) * (f (sl i 0 (x, y)) / ‖sl i 0 (x, y) i‖))
    obtain ⟨a,b⟩ := slice h i 0 y
    --> a : Nice fun z => f (sl i 0 (z, y))
    --> b : ∀ (k : Fin 3) (z : Space), DD (e3 k) (fun z => f (sl i 0 (z, y))) z = DD (ee i k) f (sl i 0 (z, y))
    have := Hy.hardy a t
    --> this : 0 ≤ ∫ (x : Space), ∑ k, DD (e3 k) (fun z => f (sl i 0 (z, y))) x * DD (e3 k) (fun z => f (sl i 0 (z, y))) x + t ^ 2 * (f (sl i 0 (x, y)) * f (sl i 0 (x, y))) - 2 * t * (f (sl i 0 (x, y)) * f (sl i 0 (x, y)) / ‖x‖)
    simp only [b] at this; simpa [sl,mul_div_assoc] using this) C
  --> this : 0 ≤ 2 * ⟪tL f, tL (Tk f)⟫ + 4 * t ^ 2 * ⟪tL f, tL f⟫ - 2 * t * ⟪tL f, tL (Vn f)⟫
  linarith
def pd (u : Fin n → Hs Space) (x : X n) := ∏ i, u i (x i)
lemma sq_pd (u : Fin n → Hs Space) : Sq (pd u) :=
  .of (Measurable.aestronglyMeasurable (Finset.measurable_prod _ fun i _ => (Lp.stronglyMeasurable (u i)).measurable.comp (measurable_pi_apply i))) (by simp only [pd,← prod_mul_distrib]; /-> ⊢ Integrable (fun x => ∏ x_1, ↑↑(u x_1) (x x_1) * ↑↑(u x_1) (x x_1)) volume -/ exact Integrable.fintype_prod fun i => Sq.int (Lp.memLp (u i)) (Lp.memLp (u i)))
def ctr (i : Fin (n+1)) (u : Hs Space) (f : X (n+1) → ℝ) (y : X n) := ∫ z, u z*f (i.insertNth z y)
lemma sq_ctr (i u) {f : X (n+1) → ℝ} (h : Sq f) : Sq (ctr i u f) := (h.mp (mp_ins i)).contr (Lp.memLp u)
lemma pd_ctr {w : Type} (b : w → Hs Space) (i : Fin (n+1)) (a u) {f : X (n+1) → ℝ} (h : Sq f) : ⟪tL (pd (b ∘ i.insertNth (α := fun _ => w) a u)),tL f⟫ = ⟪tL (pd (b ∘ u)),tL (ctr i (b a) f)⟫ :=
  (((sq_pd _).hi h).mp (mp_ins i)).fub.eq ((sq_pd _).hi (sq_ctr _ _ h)) fun y => by
    --> ⊢ ∫ (x : Space), pd (b ∘ i.insertNth a u) (i.insertNth (x, y).1 (x, y).2) * f (i.insertNth (x, y).1 (x, y).2) = pd (b ∘ u) y * ctr i (b a) f y
    rw [ctr,← integral_const_mul]; congr 1; ext z; simp [pd,Fin.prod_univ_succAbove _ i]; /-> z : Space  ⊢ (↑↑(b a) z * ∏ x, ↑↑(b (u x)) (y x)) * f (i.insertNth z y) = (∏ x, ↑↑(b (u x)) (y x)) * (↑↑(b a) z * f (i.insertNth z y)) -/ ring
lemma hs_of {ι : Type} {a : ι → ℝ} {s : ℝ} (p : ∀ i, 0 ≤ a i) (q : 0 ≤ s) : HasSum a s ↔ ∑' i, ENNReal.ofReal (a i) = .ofReal s := by
  lift a to ι → NNReal using p; lift s to NNReal using q
  --> a : ι → NNReal;  s : NNReal
  --> ⊢ HasSum (fun i => ↑(a i)) ↑s ↔ ∑' (i : ι), ENNReal.ofReal ((fun i => ↑(a i)) i) = ENNReal.ofReal ↑s
  simp only [ENNReal.ofReal_coe_nnreal,NNReal.hasSum_coe,← ENNReal.hasSum_coe,ENNReal.summable.hasSum_iff]
lemma HI.li {α : Type} [MeasureSpace α] {f : α → ℝ} {a} (h : HI f a) (p : ∀ x, 0 ≤ f x) : .ofReal a = ∫⁻ x, .ofReal (f x) := h.2 ▸ ofReal_integral_eq_lintegral_ofReal h.1 (.of_forall p)
lemma pars {w : Type} [Countable w] (b : HilbertBasis w ℝ (Hs Space)) (h : Sq f) : HasSum (fun u : Fin n → w => ⟪tL (pd (b ∘ u)),tL f⟫^2) ⟪tL f,tL f⟫ := by
  induction n with
  | zero =>
    --> f : X 0 → ℝ
    convert hasSum_unique (fun u : Fin 0 → w => ⟪tL (pd (b ∘ u)),tL f⟫^2) using 1; rw [tL_in h h,tL_in (sq_pd _) h]; /-> ⊢ ∫ (x : X 0), f x * f x = (∫ (x : X 0), pd (⇑b ∘ default) x * f x) ^ 2 -/ simp [pd,volume_pi,Measure.pi_of_empty _ (0 : X 0),sq]
  | succ n ih =>
    --> ih : ∀ {f : X n → ℝ}, Sq f → HasSum (fun u => ⟪tL (pd (⇑b ∘ u)), tL f⟫ ^ 2) ⟪tL f, tL f⟫
    --> f : X (n + 1) → ℝ
    simp only [hs_of (fun _ => sq_nonneg _) real_inner_self_nonneg] at ih ⊢
    --> ih : ∀ {f : X n → ℝ}, Sq f → ∑' (i : Fin n → w), ENNReal.ofReal (⟪tL (pd (⇑b ∘ i)), tL f⟫ ^ 2) = ENNReal.ofReal ⟪tL f, tL f⟫
    --> ⊢ ∑' (i : Fin (n + 1) → w), ENNReal.ofReal (⟪tL (pd (⇑b ∘ i)), tL f⟫ ^ 2) = ENNReal.ofReal ⟪tL f, tL f⟫
    rw [← (Fin.insertNthEquiv (fun _ => w) 0).tsum_eq,ENNReal.tsum_prod']
    --> ⊢ ∑' (a : w) (b_1 : Fin n → w), ENNReal.ofReal (⟪tL (pd (⇑b ∘ (Fin.insertNthEquiv (fun x => w) 0) (a, b_1))), tL f⟫ ^ 2) = ENNReal.ofReal ⟪tL f, tL f⟫
    have s (a) := sq_ctr 0 (b a) h
    --> s : ∀ (a : w), Sq (ctr 0 (b a) f)
    trans ∑' a, ∫⁻ y, .ofReal (ctr 0 (b a) f y*ctr 0 (b a) f y)
    --> ⊢ … = ∑' (a : w), ∫⁻ (y : X n), ENNReal.ofReal (ctr 0 (b a) f y * ctr 0 (b a) f y)
    · refine tsum_congr fun a => ?_
      --> a : w  ⊢ ∑' (b_1 : Fin n → w), … = …
      rw [← ((s a).hi (s a)).li fun _ => mul_self_nonneg _,← ih (s a)]
      --> ⊢ … = ∑' (i : Fin n → w), ENNReal.ofReal (⟪tL (pd (⇑b ∘ i)), tL (ctr 0 (b a) f)⟫ ^ 2)
      exact tsum_congr fun u => by rw [← pd_ctr b 0 a u h]; /-> u : Fin n → w  ⊢ ENNReal.ofReal (⟪tL (pd (⇑b ∘ (Fin.insertNthEquiv (fun x => w) 0) (a, u))), tL f⟫ ^ 2) = ENNReal.ofReal (⟪tL (pd (⇑b ∘ Fin.insertNth 0 a u)), tL f⟫ ^ 2) -/ rfl
    --> ⊢ ∑' (a : w), ∫⁻ (y : X n), ENNReal.ofReal (ctr 0 (b a) f y * ctr 0 (b a) f y) = ENNReal.ofReal ⟪tL f, tL f⟫
    rw [← lintegral_tsum fun a => ((s a).int (s a)).aemeasurable.ennreal_ofReal,((h.hi h).mp (mp_ins 0)).fub.li fun _ => integral_nonneg fun _ => mul_self_nonneg _]
    --> ⊢ ∫⁻ (a : X n), ∑' (i : w), ENNReal.ofReal (ctr 0 (b i) f a * ctr 0 (b i) f a) = ∫⁻ (x : Fin n → Space), ENNReal.ofReal (∫ (x_1 : Space), f (Fin.insertNth 0 (x_1, x).1 (x_1, x).2) * f (Fin.insertNth 0 (x_1, x).1 (x_1, x).2))
    apply lintegral_congr_ae
    --> ⊢ (fun a => …) =ᵐ[volume] fun a => ENNReal.ofReal (∫ (x : Space), f (Fin.insertNth 0 (x, a).1 (x, a).2) * f (Fin.insertNth 0 (x, a).1 (x, a).2))
    filter_upwards [(h.mp (mp_ins 0)).slice] with y k
    --> y : X n;  k : Sq fun x => f (Fin.insertNth 0 x y)
    --> ⊢ ∑' (i : w), ENNReal.ofReal (ctr 0 (b i) f y * ctr 0 (b i) f y) = ENNReal.ofReal (∫ (x : Space), f (Fin.insertNth 0 x y) * f (Fin.insertNth 0 x y))
    rw [← hs_of (fun _ => mul_self_nonneg _) (integral_nonneg fun _ => mul_self_nonneg _),← tL_in k k]
    --> ⊢ HasSum (fun x => ctr 0 (b x) f y * ctr 0 (b x) f y) ⟪tL fun x => f (Fin.insertNth 0 x y), tL fun x => f (Fin.insertNth 0 x y)⟫
    refine (b.hasSum_inner_mul_inner _ _).congr_fun fun a => ?_
    --> a : w
    --> ⊢ ctr 0 (b a) f y * ctr 0 (b a) f y = ⟪tL fun x => f (Fin.insertNth 0 x y), b a⟫ * ⟪b a, tL fun x => f (Fin.insertNth 0 x y)⟫
    rw [ctr,← tL_in (Lp.memLp _) k,tL_coe,real_inner_comm (b a)]
def al : Fin 4 → Fin 4 → Fin 5 := ![![0,2,3,4],![0,1,3,4],![0,1,2,4],![0,1,2,3]]
def wn (a : Option (Fin 5)) : ℕ := match a with | none => 0 | some a => if a = 0 then 256 else 40
lemma comb : ∀ a b c d : Option (Fin 5), wn a+wn b+wn c+wn d ≤ 336 ∨ (∃ i j k, i ≠ j ∧ ![a,b,c,d] i = some k ∧ ![a,b,c,d] j = some k) ∨ ∃ k, ∃ p : Equiv.Perm (Fin 4), ∀ i, ![a,b,c,d] (p i) = some (al k i) := by decide +kernel
lemma gap4 {f : X 4 → ℝ} (h : Nice f) (s : As f) (o : ∀ k, ⟪tL (pd (Hy.ph ∘ al k)),tL f⟫ = 0) : -464*⟪tL f,tL f⟫ ≤ ⟪tL f,tL (H0 f)⟫ := by
  classical
  obtain ⟨w,b,hw,hb⟩ := Hy.ph_on.toSubtypeRange.exists_hilbertBasis_extension
  --> w : Set ↥(Hs Space);  b : HilbertBasis ↑w ℝ ↥(Hs Space);  hw : Set.range Hy.ph ⊆ w
  --> hb : ⇑b = Subtype.val
  have : Fact ((2:ENNReal) ≠ ⊤) := ⟨by simp⟩
  have : Countable w := by
    refine Pairwise.countable_of_isOpen_disjoint (s := fun i => Metric.ball (b i) (1/2)) (fun i j e => Metric.ball_disjoint_ball ?_) (fun _ => Metric.isOpen_ball) (by simp)
    --> i j : ↑w;  e : i ≠ j  ⊢ 1 / 2 + 1 / 2 ≤ dist (b i) (b j)
    have := norm_sub_sq_real (b i) (b j)
    --> this : ‖b i - b j‖ ^ 2 = ‖b i‖ ^ 2 - 2 * ⟪b i, b j⟫ + ‖b j‖ ^ 2
    rw [b.orthonormal.2 e,b.orthonormal.1,b.orthonormal.1] at this
    --> this : ‖b i - b j‖ ^ 2 = 1 ^ 2 - 2 * 0 + 1 ^ 2
    rw [dist_eq_norm]; /-> ⊢ 1 / 2 + 1 / 2 ≤ ‖b i - b j‖ -/ nlinarith [norm_nonneg (b i-b j)]
  obtain ⟨e,he⟩ : ∃ e : Fin 5 → w, ∀ a, b (e a) = Hy.ph a := ⟨fun a => ⟨_,hw ⟨a,rfl⟩⟩,by simp [hb]⟩
  have ei : e.Injective := fun a c k => Hy.ph_on.linearIndependent.injective (by rw [← he,k,he])
  let c (u : Fin 4 → w) := ⟪tL (pd (b ∘ u)),tL f⟫
  have cp (u) (p : Equiv.Perm (Fin 4)) : c (u ∘ p) = sn p*c u := (((sq_pd _).hi h.sq).mp (mp_perm p)).eq (((sq_pd _).hi h.sq).cmul _) fun x => by
    --> u : Fin 4 → ↑w;  p : Equiv.Perm (Fin 4);  x : X 4
    --> ⊢ pd (⇑b ∘ u ∘ ⇑p) (x ∘ ⇑p) * f (x ∘ ⇑p) = sn p * (pd (⇑b ∘ u) x * f x)
    rw [s p x,mul_left_comm]; congr 2; /-> ⊢ pd (⇑b ∘ u ∘ ⇑p) (x ∘ ⇑p) = pd (⇑b ∘ u) x -/ exact Equiv.prod_comp p fun i => b (u i) (x i)
  have S (i a) := (sq_ctr i (Hy.ph a) h.sq).hi (sq_ctr i (Hy.ph a) h.sq)
  --> S : ∀ (i : Fin (3 + 1)) (a : Fin 5), HI (fun x => ctr i (Hy.ph a) f x * ctr i (Hy.ph a) f x) ⟪tL (ctr i (Hy.ph a) f), tL (ctr i (Hy.ph a) f)⟫
  have P (i a) : HasSum (fun u => if u i = e a then c u^2 else 0) ⟪tL (ctr i (Hy.ph a) f),tL (ctr i (Hy.ph a) f)⟫ := by
    refine (Function.Injective.hasSum_iff (Fin.insertNth_right_injective (α := fun _ => w) (p := i) (e a)) fun u hu => if_neg fun k => hu ⟨i.removeNth u,by simp [← k]⟩).1 ((pars b (sq_ctr i _ h.sq)).congr_fun fun u => ?_)
    --> u : Fin 3 → ↑w  ⊢ (… ∘ i.insertNth (e a)) u = ⟪tL (pd (⇑b ∘ u)), tL (ctr i (Hy.ph a) f)⟫ ^ 2
    simp only [Function.comp_apply,Fin.insertNth_apply_same,if_true,c,pd_ctr b _ _ _ h.sq,he]
  have U := hasSum_le (fun u => by
    --> u : Fin 4 → ↑w
    --> ⊢ (∑ i, ∑ i_1, Hy.la i_1 * if u i = e i_1 then c u ^ 2 else 0) ≤ 336 * ⟪tL (pd (⇑b ∘ u)), tL f⟫ ^ 2
    show _ ≤ 336*c u^2
    --> ⊢ (∑ i, ∑ i_1, Hy.la i_1 * if u i = e i_1 then c u ^ 2 else 0) ≤ 336 * c u ^ 2
    have pi := Function.Injective.isPartialInv ei
    --> pi : Function.IsPartialInv e (Function.partialInv e)
    let g := Function.partialInv e
    have k (y) : ∑ a, Hy.la a*(if y = e a then c u^2 else 0) = wn (g y)*c u^2 := by
      simp only [eq_comm (a := y),← pi _ y,g]
      --> ⊢ (∑ x, Hy.la x * if Function.partialInv e y = some x then c u ^ 2 else 0) = ↑(wn (Function.partialInv e y)) * c u ^ 2
      cases Function.partialInv e y <;> simp [wn,Hy.la]
    simp only [k,← sum_mul]
    --> ⊢ (∑ i, ↑(wn (g (u i)))) * c u ^ 2 ≤ 336 * c u ^ 2
    have v : ![g (u 0),g (u 1),g (u 2),g (u 3)] = fun i => g (u i) := by ext1 i; /-> i : Fin (Nat.succ 0).succ.succ.succ  ⊢ ![g (u 0), g (u 1), g (u 2), g (u 3)] i = g (u i) -/ fin_cases i <;> rfl
    have := comb (g (u 0)) (g (u 1)) (g (u 2)) (g (u 3))
    --> this : wn (g (u 0)) + wn (g (u 1)) + wn (g (u 2)) + wn (g (u 3)) ≤ 336 ∨ (∃ i j k, i ≠ j ∧ ![g (u 0), g (u 1), g (u 2), g (u 3)] i = some k ∧ ![g (u 0), g (u 1), g (u 2), g (u 3)] j = some k) ∨ ∃ k p, ∀ (i : Fin 4), ![g (u 0), g (u 1), g (u 2), g (u 3)] (p i) = some (al k i)
    simp only [v] at this
    --> this : … ∨ (∃ i j k, i ≠ j ∧ g (u i) = some k ∧ g (u j) = some k) ∨ ∃ k p, ∀ (i : Fin 4), g (u (p i)) = some (al k i)
    obtain l|⟨i,j,a,n,p,q⟩|⟨a,p,q⟩ := this
    --> this : Countable ↑w;  l : wn (g (u 0)) + wn (g (u 1)) + wn (g (u 2)) + wn (g (u 3)) ≤ 336
    · rw [Fin.sum_univ_four]; gcongr; /-> ⊢ ↑(wn (g (u 0))) + ↑(wn (g (u 1))) + ↑(wn (g (u 2))) + ↑(wn (g (u 3))) ≤ 336 -/ exact_mod_cast l
    --> this : Countable ↑w;  i j : Fin (Nat.succ 0).succ.succ.succ;  a : Fin 5;  n : i ≠ j
    --> p : g (u i) = some a;  q : g (u j) = some a
    · have := cp u (Equiv.swap i j)
      --> this : c (u ∘ ⇑(Equiv.swap i j)) = sn (Equiv.swap i j) * c u
      rw [show u ∘ Equiv.swap i j = u from funext (Equiv.apply_swap_eq_self (((pi _ _).1 p).symm.trans ((pi _ _).1 q))),sn_sw n] at this
      --> this : c u = -1 * c u
      simp [show c u = 0 by linarith]
    --> this : Countable ↑w;  a : Fin 4;  p : Equiv.Perm (Fin 4)
    --> q : ∀ (i : Fin 4), g (u (p i)) = some (al a i)
    · have : c (u ∘ p) = 0 := by rw [← o a]; simp only [c]; congr 3; ext1 i; /-> i : Fin 4  ⊢ (⇑b ∘ u ∘ ⇑p) i = (Hy.ph ∘ al a) i -/ simp only [Function.comp,← (pi _ _).1 (q i),he]
      rw [cp] at this
      --> this : sn p * c u = 0
      simp [show c u = 0 by linear_combination sn p*this-c u*sn_sq p]) (hasSum_sum (s := univ) fun i _ => hasSum_sum (s := univ) fun a _ => (P i a).mul_left (Hy.la a)) ((pars b h.sq).mul_left 336)
  --> U : ∑ i, ∑ i_1, Hy.la i_1 * ⟪tL (ctr i (Hy.ph i_1) f), tL (ctr i (Hy.ph i_1) f)⟫ ≤ 336 * ⟪tL f, tL f⟫
  have A (i) := (((hK h i).cmul (1/2)).add ((h.sq.hi h.sq).cmul 32)).sub ((h.sq.hi (sq_n h i)).cmul 24)
  --> A : ∀ (i : Fin 4), HI (fun x => 1 / 2 * ∑ k, DD (ee i k) f x * DD (ee i k) f x + 32 * (f x * f x) - 24 * (f x * (f x / ‖x i‖))) (1 / 2 * ∑ k, ⟪tL (DD (ee i k) f), tL (DD (ee i k) f)⟫ + 32 * ⟪tL f, tL f⟫ - 24 * ⟪tL f, tL fun x => f x / ‖x i‖⟫)
  have C := (HI.sum univ fun i _ => A i).eq (((hT h h).add ((h.sq.hi h.sq).cmul 128)).sub ((h.sq.hi h.vn).cmul 24)) fun x => by
    --> x : X 4
    --> ⊢ ∑ i, (1 / 2 * ∑ k, DD (ee i k) f x * DD (ee i k) f x + 32 * (f x * f x) - 24 * (f x * (f x / ‖x i‖))) = 1 / 2 * ∑ i, ∑ k, DD (ee i k) f x * DD (ee i k) f x + 128 * (f x * f x) - 24 * (f x * Vn f x)
    simp only [Vn,Fin.sum_univ_four]; ring
  --> C : ∑ i, (1 / 2 * ∑ k, ⟪tL (DD (ee i k) f), tL (DD (ee i k) f)⟫ + 32 * ⟪tL f, tL f⟫ - 24 * ⟪tL f, tL fun x => f x / ‖x i‖⟫) = ⟪tL f, tL (Tk f)⟫ + 128 * ⟪tL f, tL f⟫ - 24 * ⟪tL f, tL (Vn f)⟫
  have B (i) := (((A i).mp (mp_sl i 0)).fub.add (HI.sum univ fun a _ => (S i a).cmul (Hy.la a))).pos (.of_forall fun y => by
    --> i : Fin 4;  y : X 3
    --> ⊢ 0 ≤ (∫ (x : Space), 1 / 2 * ∑ k, DD (ee i k) f (sl i 0 (x, y)) * DD (ee i k) f (sl i 0 (x, y)) + 32 * (f (sl i 0 (x, y)) * f (sl i 0 (x, y))) - 24 * (f (sl i 0 (x, y)) * (f (sl i 0 (x, y)) / ‖sl i 0 (x, y) i‖))) + ∑ i_1, Hy.la i_1 * (ctr i (Hy.ph i_1) f y * ctr i (Hy.ph i_1) f y)
    obtain ⟨a,b⟩ := slice h i 0 y
    --> hb : ⇑b✝ = Subtype.val;  he : ∀ (a : Fin 5), b✝ (e a) = Hy.ph a;  a : Nice fun z => f (sl i 0 (z, y))
    --> b : ∀ (k : Fin 3) (z : Space), DD (e3 k) (fun z => f (sl i 0 (z, y))) z = DD (ee i k) f (sl i 0 (z, y))
    have := Hy.gap a
    --> this : 0 ≤ (∫ (x : Space), (∑ k, DD (e3 k) (fun z => f (sl i 0 (z, y))) x * DD (e3 k) (fun z => f (sl i 0 (z, y))) x) / 2 + 32 * (f (sl i 0 (x, y)) * f (sl i 0 (x, y))) - 24 * (f (sl i 0 (x, y)) * f (sl i 0 (x, y)) / ‖x‖)) + ∑ a, Hy.la a * (∫ (x : Space), ↑↑(Hy.ph a) x * f (sl i 0 (x, y))) ^ 2
    simp only [b] at this; /-> this : 0 ≤ (∫ (x : Space), (∑ x_1, DD (ee i x_1) f (sl i 0 (x, y)) * DD (ee i x_1) f (sl i 0 (x, y))) / 2 + … - …) + … -/ simpa [sl,mul_div_assoc,ctr,sq,inv_mul_eq_div] using this)
  --> B : ∀ (i : Fin 4), 0 ≤ 1 / 2 * ∑ k, ⟪tL (DD (ee i k) f), tL (DD (ee i k) f)⟫ + 32 * ⟪tL f, tL f⟫ - 24 * ⟪tL f, tL fun x => f x / ‖x i‖⟫ + ∑ i_1, Hy.la i_1 * ⟪tL (ctr i (Hy.ph i_1) f), tL (ctr i (Hy.ph i_1) f)⟫
  have B := sum_nonneg (s := univ) fun i _ => B i
  --> B : 0 ≤ ∑ i, (… + …)
  rw [sum_add_distrib,C] at B
  --> B : 0 ≤ ⟪tL f, tL (Tk f)⟫ + 128 * ⟪tL f, tL f⟫ - 24 * ⟪tL f, tL (Vn f)⟫ + ∑ x, ∑ i, Hy.la i * ⟪tL (ctr x (Hy.ph i) f), tL (ctr x (Hy.ph i) f)⟫
  unfold H0; rw [tL_sub h.tk (h.vn.cmul _),tL_cmul h.vn,inner_sub_right,real_inner_smul_right]; /-> ⊢ -464 * ⟪tL f, tL f⟫ ≤ ⟪tL f, tL (Tk f)⟫ - 24 * ⟪tL f, tL (Vn f)⟫ -/ linarith
def Kk (E : ℝ) (f : X n → ℝ) (x : X n) := H0 f x-E*f x
lemma opK (E) : Op (Kk (n := n) E) := opH.lin op1 E
@[fun_prop] lemma Nice.kk (h : Nice f) (E) : Sq (Kk E f) := (opK E).sq h
lemma tK (h : Nice f) (E) : tL (Kk E f) = tL (H0 f)-E•tL f := (tL_sub h.h0 (h.sq.cmul _)).trans (by rw [tL_cmul h.sq])
lemma Op.ts (o : Op O) (h : Nice f) (k : Nice g) : tL (O fun x => f x-g x) = tL (O f)-tL (O g) := by rw [funext (o.sub h k),tL_sub (o.sq h) (o.sq k)]
def Par (p : (Fin 3 → Bool) → ℝ) (f : X n → ℝ) := ∀ s x, f (tr 1 1 s x) = p s*f x
lemma Op.par (o : Op O) {p} (h : Par p f) : Par p (O f) := fun s x => by rw [← o.tr,funext (h s),o.cmul]
structure St (p : (Fin 3 → Bool) → ℝ) (f : X 4 → ℝ) : Prop where
  n : Nice f
  a : As f
  p : Par p f
abbrev Sy := molecule 4 4 nuclei
lemma hEn {f : X 4 → ℝ} (h : Nice f) (E) : HI (fun x => kinetic Sy.mass f x+Sy.potential x*f x^2) (⟪tL f,tL (Kk E f)⟫+⟪tL f,tL (Ve f)⟫+E*⟪tL f,tL f⟫) := by
  refine (((hT h h).sub ((h.sq.hi h.vn).cmul 24)).add (h.sq.hi h.ve)).cg (fun x => ?_) ?_
  --> x : X 4
  --> ⊢ … = 1 / 2 * ∑ i, ∑ k, DD (ee i k) f x * DD (ee i k) f x - 24 * (f x * Vn f x) + f x * Ve f x
  · have : (!₂[0,0,0] : Space) = 0 := by ext i; /-> i : Fin 3  ⊢ !₂[0, 0, 0].ofLp i = WithLp.ofLp 0 i -/ fin_cases i <;> rfl
    simp [kinetic,molecule,coulomb,nuclei,nuclearRepulsion,this,DD_eq h.df,ee,e3,Vn,Ve,div_eq_mul_inv,← mul_sum,← sum_mul,sq]; ring
  --> ⊢ … + E * ⟪tL f, tL f⟫ = ⟪tL f, tL (Tk f)⟫ - 24 * ⟪tL f, tL (Vn f)⟫ + ⟪tL f, tL (Ve f)⟫
  rw [tK h]; unfold H0; rw [tL_sub h.tk (h.vn.cmul _),tL_cmul h.vn]; simp only [inner_sub_right,real_inner_smul_right]; /-> ⊢ … - E * ⟪tL f, tL f⟫ + ⟪tL f, tL (Ve f)⟫ + E * ⟪tL f, tL f⟫ = ⟪tL f, tL (Tk f)⟫ - 24 * ⟪tL f, tL (Vn f)⟫ + ⟪tL f, tL (Ve f)⟫ -/ ring
lemma po_c (i : Fin n) (k : Fin 3) : Po fun x : X n => x i k := Po.lin ((EuclideanSpace.proj k).comp (.proj i) : X n →L[ℝ] ℝ)
lemma upper {E} {f : X 4 → ℝ} (h : Nice f) (s : As f) (k : ⟪tL f,tL (Kk E f)⟫+⟪tL f,tL (Ve f)⟫ < 0) : ∃ g, Sy.IsState g ∧ Sy.energy g < E := by
  let b : ContDiffBump (0:ℝ) := ⟨1,2,by norm_num,by norm_num⟩
  let e (t : ℝ) (x : X 4) := b (∑ i, ‖(t•x) i‖^2)
  have es (t) : ContDiff ℝ (⊤:ℕ∞) (e t) := b.contDiff.comp (ContDiff.sum fun i _ => ContDiff.norm_sq ℝ (by fun_prop))
  have ec (t) (p : 0 < t) : HasCompactSupport (e t) := .intro (isCompact_closedBall 0 (2/t)) fun x hx => b.zero_of_le_dist (by
    --> t : ℝ;  p : 0 < t;  x : X 4;  hx : x ∉ Metric.closedBall 0 (2 / t)
    --> ⊢ b.rOut ≤ dist (∑ i, ‖(t • x) i‖ ^ 2) 0
    contrapose! hx
    --> hx : dist (∑ i, ‖(t • x) i‖ ^ 2) 0 < b.rOut  ⊢ x ∈ Metric.closedBall 0 (2 / t)
    rw [mem_closedBall_zero_iff,pi_norm_le_iff_of_nonneg (by positivity)]; intro i
    --> i : Fin 4  ⊢ ‖x i‖ ≤ 2 / t
    have : ‖(t•x) i‖^2 < 2 := ((single_le_sum (f := fun i => ‖(t•x) i‖^2) (fun _ _ => sq_nonneg _) (mem_univ i)).trans (le_abs_self _)).trans_lt (by simpa only [Real.dist_0_eq_abs] using hx)
    rw [Pi.smul_apply,norm_smul,Real.norm_of_nonneg p.le] at this
    --> this : (t * ‖x i‖) ^ 2 < 2
    rw [le_div_iff₀ p]; /-> ⊢ ‖x i‖ * t ≤ 2 -/ nlinarith)
  have N (t) (p : 0 < t) : Nice (e t) := nice_cs (es t) (ec t p)
  have e1 (t x) : e t x = e 1 (t•x) := by simp [e]
  have e0 : e 1 0 = 1 := b.one_of_mem_closedBall (by simp [b])
  have de (t v x) : DD v (e t) x = t*DD v (e 1) (t•x) := by
    rw [← congrFun (DD_smul t v) (t•x)]; /-> ⊢ DD v (e t) x = DD (t • v) (e 1) (t • x) -/ simp only [DD,e1 t,smul_add,smul_comm t]
  have L {u w : X 4 → ℝ} (i : Integrable u) (n : Nice w) : (∀ t : ℝ, HI (fun x => u x*w (t•x)) (∫ x, u x*w (t•x))) ∧ Continuous fun t : ℝ => ∫ x, u x*w (t•x) := by
    obtain ⟨C,c⟩ := n.bd; have := n.ct
    --> C : ℝ;  c : ∀ (x : X 4), |w x| ≤ C;  this : Continuous w
    exact ⟨fun t => hi (i.mul_bdd (by fun_prop) (.of_forall fun x => c _)),continuous_of_dominated (fun t => i.1.mul (by fun_prop)) (fun t => .of_forall fun x => by rw [norm_mul]; exact mul_le_mul_of_nonneg_left (c _) (norm_nonneg _)) (i.norm.mul_const C) (.of_forall fun x => by fun_prop)⟩
  have n := N 1 one_pos
  --> n : Nice (e 1)
  have Q {f} (h : Nice f) := (hEn h E).sub ((h.sq.hi h.sq).cmul E)
  --> Q : ∀ {f : X 4 → ℝ}, Nice f → HI (fun x => kinetic Sy.mass f x + Sy.potential x * f x ^ 2 - E * (f x * f x)) (⟪tL f, tL (Kk E f)⟫ + ⟪tL f, tL (Ve f)⟫ + E * ⟪tL f, tL f⟫ - E * ⟪tL f, tL f⟫)
  have A := L (Q h).1 (n.mul n)
  --> A : (∀ (t : ℝ), HI (fun x => (kinetic Sy.mass f x + Sy.potential x * f x ^ 2 - E * (f x * f x)) * (e 1 (t • x) * e 1 (t • x))) (∫ (x : X 4), (kinetic Sy.mass f x + Sy.potential x * f x ^ 2 - E * (f x * f x)) * (e 1 (t • x) * e 1 (t • x)))) ∧ Continuous fun t => ∫ (x : X 4), (kinetic Sy.mass f x + Sy.potential x * f x ^ 2 - E * (f x * f x)) * (e 1 (t • x) * e 1 (t • x))
  have B (i k) := L (h.mul (h.d (ee i k))).int (n.mul (n.d (ee i k)))
  --> B : ∀ (i : Fin 4) (k : Fin 3), (∀ (t : ℝ), HI (fun x => f x * DD (ee i k) f x * (e 1 (t • x) * DD (ee i k) (e 1) (t • x))) (∫ (x : X 4), f x * DD (ee i k) f x * (e 1 (t • x) * DD (ee i k) (e 1) (t • x)))) ∧ Continuous fun t => ∫ (x : X 4), f x * DD (ee i k) f x * (e 1 (t • x) * DD (ee i k) (e 1) (t • x))
  have C (i k) := L (h.mul h).int ((n.d (ee i k)).mul (n.d (ee i k)))
  --> C : ∀ (i : Fin 4) (k : Fin 3), (∀ (t : ℝ), HI (fun x => f x * f x * (DD (ee i k) (e 1) (t • x) * DD (ee i k) (e 1) (t • x))) (∫ (x : X 4), f x * f x * (DD (ee i k) (e 1) (t • x) * DD (ee i k) (e 1) (t • x)))) ∧ Continuous fun t => ∫ (x : X 4), f x * f x * (DD (ee i k) (e 1) (t • x) * DD (ee i k) (e 1) (t • x))
  have c := A.2.fun_add (continuous_finsetSum univ fun i _ => continuous_finsetSum univ fun k _ => (continuous_id'.fun_mul (B i k).2).fun_add (((continuous_pow 2).div_const 2).fun_mul (C i k).2))
  --> c : Continuous fun i => (∫ (x : X 4), (kinetic Sy.mass f x + Sy.potential x * f x ^ 2 - E * (f x * f x)) * (e 1 (i • x) * e 1 (i • x))) + ∑ i_1, ∑ i_2, ((i * ∫ (x : X 4), f x * DD (ee i_1 i_2) f x * (e 1 (i • x) * DD (ee i_1 i_2) (e 1) (i • x))) + i ^ 2 / 2 * ∫ (x : X 4), f x * f x * (DD (ee i_1 i_2) (e 1) (i • x) * DD (ee i_1 i_2) (e 1) (i • x)))
  obtain ⟨t,lt,p⟩ := (((c.continuousAt (x := 0)).eventually_lt (continuousAt_const (y := 0)) (by simp only [zero_smul,e0,mul_one,(Q h).2]; simpa using k)).filter_mono (nhdsWithin_le_nhds (s := Set.Ioi 0))).and self_mem_nhdsWithin |>.exists
  --> t : ℝ
  --> lt : (∫ (x : X 4), (kinetic Sy.mass f x + Sy.potential x * f x ^ 2 - E * (f x * f x)) * (e 1 (t • x) * e 1 (t • x))) + ∑ i, ∑ i_1, ((t * ∫ (x : X 4), f x * DD (ee i i_1) f x * (e 1 (t • x) * DD (ee i i_1) (e 1) (t • x))) + t ^ 2 / 2 * ∫ (x : X 4), f x * f x * (DD (ee i i_1) (e 1) (t • x) * DD (ee i i_1) (e 1) (t • x))) < 0
  --> p : 0 < t
  have G := h.mul (N t p)
  --> G : Nice fun x => f x * e t x
  rw [← (Q G).eq ((A.1 t).add (HI.sum univ fun i _ => HI.sum univ fun k _ => (((B i k).1 t).cmul t).add (((C i k).1 t).cmul (t^2/2)))) fun x => by
    --> x : Fin 4 → Space
    --> ⊢ kinetic Sy.mass (fun x => f x * e t x) x + Sy.potential x * (f x * e t x) ^ 2 - E * (f x * e t x * (f x * e t x)) = (kinetic Sy.mass f x + Sy.potential x * f x ^ 2 - E * (f x * f x)) * (e 1 (t • x) * e 1 (t • x)) + ∑ i, ∑ i_1, (t * (f x * DD (ee i i_1) f x * (e 1 (t • x) * DD (ee i i_1) (e 1) (t • x))) + t ^ 2 / 2 * (f x * f x * (DD (ee i i_1) (e 1) (t • x) * DD (ee i i_1) (e 1) (t • x))))
    simp only [kinetic,← DD_eq G.df,← DD_eq h.df,DD_mul h.df (N t p).df,de t]
    simp only [e1 t,ee,e3,Fin.sum_univ_four,Fin.sum_univ_three,molecule]; ring] at lt
  --> lt : ⟪tL fun x => f x * e t x, tL (Kk E fun x => f x * e t x)⟫ + ⟪tL fun x => f x * e t x, tL (Ve fun x => f x * e t x)⟫ + E * ⟪tL fun x => f x * e t x, tL fun x => f x * e t x⟫ - E * ⟪tL fun x => f x * e t x, tL fun x => f x * e t x⟫ < 0
  have cs : HasCompactSupport fun x => f x*e t x := (ec t p).mul_left
  have sa : As fun x => f x*e t x := fun q x => by
    --> q : Equiv.Perm (Fin 4);  x : Fin 4 → Space
    --> ⊢ (fun x => f x * e t x) (x ∘ ⇑q) = sn q * (fun x => f x * e t x) x
    simp only [s q x,e,mul_assoc]; congr 3; /-> ⊢ ∑ i, ‖(t • x ∘ ⇑q) i‖ ^ 2 = ∑ i, ‖(t • x) i‖ ^ 2 -/ exact Equiv.sum_comp q fun i => ‖(t•x) i‖^2
  generalize (fun x => f x*e t x) = g at G lt cs sa
  --> g : X 4 → ℝ;  G : Nice g
  --> lt : ⟪tL g, tL (Kk E g)⟫ + ⟪tL g, tL (Ve g)⟫ + E * ⟪tL g, tL g⟫ - E * ⟪tL g, tL g⟫ < 0
  --> cs : HasCompactSupport g;  sa : As g
  have z : 0 < ‖tL g‖ := norm_pos_iff.2 fun z => by simp [z] at lt
  have one : ⟪tL fun x => ‖tL g‖⁻¹*g x,tL fun x => ‖tL g‖⁻¹*g x⟫ = 1 := by rw [tL_cmul G.sq,real_inner_smul_left,real_inner_smul_right,real_inner_self_eq_norm_sq]; /-> ⊢ ‖tL g‖⁻¹ * (‖tL g‖⁻¹ * ‖tL g‖ ^ 2) = 1 -/ field_simp
  have G' := G.cmul ‖tL g‖⁻¹
  --> G' : Nice fun x => ‖tL g‖⁻¹ * g x
  refine ⟨_,⟨G'.sm,cs.mul_left,(as_iff (n := 4) (f := fun x => ‖tL g‖⁻¹*g x)).1 fun q x => by simp only [sa q x]; ring,by simpa only [tL_in G'.sq G'.sq,sq] using one⟩,(hEn G' E).2.trans_lt ?_⟩
  --> ⊢ ⟪tL fun x => ‖tL g‖⁻¹ * g x, tL (Kk E fun x => ‖tL g‖⁻¹ * g x)⟫ + ⟪tL fun x => ‖tL g‖⁻¹ * g x, tL (Ve fun x => ‖tL g‖⁻¹ * g x)⟫ + E * ⟪tL fun x => ‖tL g‖⁻¹ * g x, tL fun x => ‖tL g‖⁻¹ * g x⟫ < E
  rw [one,funext ((opK E).cmul _ _),funext (opE.cmul _ _),tL_cmul G.sq,tL_cmul G.ve,tL_cmul (G.kk E)]
  --> ⊢ ⟪‖tL g‖⁻¹ • tL g, ‖tL g‖⁻¹ • tL (Kk E g)⟫ + ⟪‖tL g‖⁻¹ • tL g, ‖tL g‖⁻¹ • tL (Ve g)⟫ + E * 1 < E
  simp only [real_inner_smul_left,real_inner_smul_right]
  --> ⊢ ‖tL g‖⁻¹ * (‖tL g‖⁻¹ * ⟪tL g, tL (Kk E g)⟫) + ‖tL g‖⁻¹ * (‖tL g‖⁻¹ * ⟪tL g, tL (Ve g)⟫) + E * 1 < E
  linear_combination ‖tL g‖⁻¹^2*lt
end
end
section

namespace Hy
def J (k : ℝ) (a : ℕ) (m : Fin 3 → ℕ) := ∫ x, G k a m x
lemma hJ (k a m) (h : (2:ℝ) ≤ k := by norm_num) : HI (G k (a:ℕ) m) (J k a m) := hi (b0 (GG k a m h)).int
lemma Js (k a m) (h : (2:ℝ) ≤ k := by norm_num) : J k (a+1) m = (a+dg m+3)/k*J k a m := by
  have A := HI.sum univ fun i _ => (hdG k i a (up m i)).i0 (hJ k a _ h).1 (bdd (p := 1) (q := 1) (fun a m h' => bdG h _ _ (by omega)) _ _ (by omega)).int
  --> A : HI (fun x => ∑ i, dG (G k) k i (↑a) (up m i) x) (∑ i, 0)
  have := A.2.symm.trans ((((hJ k a m h).cmul (a+dg m+3)).sub ((hJ k (a+1) m h).cmul k)).ae (ae0.mono fun x hx => by
    --> x : Space;  hx : x ≠ 0
    --> ⊢ ∑ i, dG (G k) k i (↑a) (up m i) x = (↑a + ↑(dg m) + 3) * G k (↑a) m x - k * G k (↑(a + 1)) m x
    have n : ‖x‖ ≠ 0 := by simpa
    have e1 (i) : dn (up m i) i = m := by ext j; unfold dn up; split_ifs <;> simp
    simp only [dG,G,mo_up,e1,zpow_sub₀ n,zpow_natCast,zpow_ofNat,up,if_true,Fin.sum_univ_three,← mul_assoc (x _),← sq,dg]; push_cast
    rw [show x 2^2 = ‖x‖^2-x 0^2-x 1^2 by rw [nsq]; ring]; field_simp; ring) rfl).2
  --> this : ∑ i, 0 = (↑a + ↑(dg m) + 3) * J k a m - k * J k (a + 1) m
  simp at this; field_simp; /-> this : 0 = (↑a + ↑(dg m) + 3) * J k a m - k * J k (a + 1) m  ⊢ J k (a + 1) m * k = (↑a + ↑(dg m) + 3) * J k a m -/ linarith
lemma J0 (k : ℝ) (h : 0 < k) : J k 0 0 = J 1 0 0/k^3 := by
  simpa [J,G,mo,norm_smul,abs_of_pos h,div_eq_inv_mul] using Measure.integral_comp_smul volume (G 1 0 0) k
def ro (a : Fin 5) : ℕ := if a = 0 then 20 else if a = 1 then 67 else 50
def rm (a b : Fin 5) := ∫ x, ‖x‖*((ef a).1 x*(ef b).1 x)
lemma hrm (a b) : HI (fun x => ‖x‖*((ef a).1 x*(ef b).1 x)) (rm a b) := by
  have this (k a m hk) : Bd 0 fun x => ‖x‖*(GG k a m hk).1 x := (b0 (GG k (a+1) m hk)).cg fun x _ => by simp only [GG,G,zpow_natCast]; /-> k : ℝ;  a : ℕ;  m : Fin 3 → ℕ;  hk : 2 ≤ k;  x : Space;  x✝ : x ≠ 0  ⊢ ‖x‖ * (‖x‖ ^ a * mo m x * Real.exp (-k * ‖x‖)) = ‖x‖ ^ (a + 1) * mo m x * Real.exp (-k * ‖x‖) -/ ring
  have : Bd 0 fun x => ‖x‖*(ef a).1 x := by
    fin_cases a
    --> ⊢ Bd 0 fun x => ‖x‖ * ↑(ef ((fun i => i) ⟨0, ⋯⟩)) x
    exacts [this 24 0 0 (by norm_num),((this 12 0 0 (by norm_num)).add ((this 12 1 0 (by norm_num)).cmul (-12))).cg fun x _ => by simp [ef]; ring,this 12 0 ![1,0,0] (by norm_num),this 12 0 ![0,1,0] (by norm_num),this 12 0 ![0,0,1] (by norm_num)]
  exact hi (by simpa only [mul_assoc] using (this.mul (b0 (ef b))).int)
lemma rm_le (t : Fin 5 → ℝ) : ∑ a, ∑ b, t a*t b*rm a b ≤ ∑ a, ro a/240*t a^2*⟪I0 (ef a),I0 (ef a)⟫ := by
  have sy (a b) : rm a b = rm b a := by simp only [rm,mul_comm]
  have z (a b) (l : a < b := by decide) (k : 2 ≤ b := by decide) : rm a b = 0 := by
    have := ((hrm a b).mp (sc3 1 fun k => k.1+2 = b.1).measurePreserving).eq ((hrm a b).cmul (-1)) (fun x => by
      --> x : Space
      --> ⊢ ‖(sc3 1 fun k => decide (↑k + 2 = ↑b)) x‖ * (↑(ef a) ((sc3 1 fun k => decide (↑k + 2 = ↑b)) x) * ↑(ef b) ((sc3 1 fun k => decide (↑k + 2 = ↑b)) x)) = -1 * (‖x‖ * (↑(ef a) x * ↑(ef b) x))
      fin_cases a <;> fin_cases b <;> first | exact absurd l (by decide) | exact absurd k (by decide) | simp [ef,GG,G,mo,sg])
    --> this : rm a b = -1 * rm a b
    linarith
  have e (k : ℝ) (n : ℕ) (h : k = n*12) (r : ℝ) : Real.exp (-(k*r)) = Real.exp (-(12*r))^n := by rw [← Real.exp_nat_mul,h]; /-> ⊢ Real.exp (-(↑n * 12 * r)) = Real.exp (↑n * -(12 * r)) -/ ring_nf
  have e2 := e 24 2 (by norm_num); have e3 := e 36 3 (by norm_num); have e4 := e 48 4 (by norm_num)
  --> e2 : ∀ (r : ℝ), Real.exp (-(24 * r)) = Real.exp (-(12 * r)) ^ 2
  --> e3 : ∀ (r : ℝ), Real.exp (-(36 * r)) = Real.exp (-(12 * r)) ^ 3
  --> e4 : ∀ (r : ℝ), Real.exp (-(48 * r)) = Real.exp (-(12 * r)) ^ 4
  have N (a) := h0 (ef a) (ef a)
  --> N : ∀ (a : Fin 5), HI (fun x => ↑(ef a) x * ↑(ef a) x) ⟪I0 (ef a), I0 (ef a)⟫
  have K (a) := (((hJ 24 a 0).sub ((hJ 24 (a+1) 0).cmul 24)).add ((hJ 24 (a+1+1) 0).cmul 144))
  --> K : ∀ (a : ℕ), HI (fun x => G 24 (↑a) 0 x - 24 * G 24 (↑(a + 1)) 0 x + 144 * G 24 (↑(a + 1 + 1)) 0 x) (J 24 a 0 - 24 * J 24 (a + 1) 0 + 144 * J 24 (a + 1 + 1) 0)
  have n0 := (N 0).eq (hJ 48 0 0) fun x => by simp [ef,GG,G,mo,e2,e4]; /-> x : Space  ⊢ Real.exp (-(12 * ‖x‖)) ^ 2 * Real.exp (-(12 * ‖x‖)) ^ 2 = Real.exp (-(12 * ‖x‖)) ^ 4 -/ ring
  --> n0 : ⟪I0 (ef 0), I0 (ef 0)⟫ = J 48 0 0
  have n1 := (N 1).eq (K 0) fun x => by simp [ef,GG,G,mo,e2,zpow_ofNat]; /-> x : Space  ⊢ (Real.exp (-(12 * ‖x‖)) - 12 * (‖x‖ * Real.exp (-(12 * ‖x‖)))) * (Real.exp (-(12 * ‖x‖)) - 12 * (‖x‖ * Real.exp (-(12 * ‖x‖)))) = Real.exp (-(12 * ‖x‖)) ^ 2 - 24 * (‖x‖ * Real.exp (-(12 * ‖x‖)) ^ 2) + 144 * (‖x‖ ^ 2 * Real.exp (-(12 * ‖x‖)) ^ 2) -/ ring
  --> n1 : ⟪I0 (ef 1), I0 (ef 1)⟫ = J 24 0 0 - 24 * J 24 (0 + 1) 0 + 144 * J 24 (0 + 1 + 1) 0
  have r0 := (hrm 0 0).eq (hJ 48 1 0) fun x => by simp [ef,GG,G,mo,e2,e4,-mul_eq_mul_left_iff]; /-> x : Space  ⊢ ‖x‖ * (Real.exp (-(12 * ‖x‖)) ^ 2 * Real.exp (-(12 * ‖x‖)) ^ 2) = ‖x‖ * Real.exp (-(12 * ‖x‖)) ^ 4 -/ ring
  --> r0 : rm 0 0 = J 48 1 0
  have r1 := (hrm 1 1).eq (K 1) fun x => by simp [ef,GG,G,mo,e2,zpow_ofNat]; /-> x : Space  ⊢ ‖x‖ * ((Real.exp (-(12 * ‖x‖)) - 12 * (‖x‖ * Real.exp (-(12 * ‖x‖)))) * (Real.exp (-(12 * ‖x‖)) - 12 * (‖x‖ * Real.exp (-(12 * ‖x‖))))) = ‖x‖ * Real.exp (-(12 * ‖x‖)) ^ 2 - 24 * (‖x‖ ^ 2 * Real.exp (-(12 * ‖x‖)) ^ 2) + 144 * (‖x‖ ^ 3 * Real.exp (-(12 * ‖x‖)) ^ 2) -/ ring
  --> r1 : rm 1 1 = J 24 1 0 - 24 * J 24 (1 + 1) 0 + 144 * J 24 (1 + 1 + 1) 0
  have r2 := (hrm 0 1).eq ((hJ 36 1 0).sub ((hJ 36 2 0).cmul 12)) fun x => by simp [ef,GG,G,mo,e2,e3,zpow_ofNat]; /-> x : Space  ⊢ ‖x‖ * (Real.exp (-(12 * ‖x‖)) ^ 2 * (Real.exp (-(12 * ‖x‖)) - 12 * (‖x‖ * Real.exp (-(12 * ‖x‖))))) = ‖x‖ * Real.exp (-(12 * ‖x‖)) ^ 3 - 12 * (‖x‖ ^ 2 * Real.exp (-(12 * ‖x‖)) ^ 3) -/ ring
  --> r2 : rm 0 1 = J 36 1 0 - 12 * J 36 2 0
  have P (a m) (d : dg m = 2) (h : ∀ x, (ef a).1 x*(ef a).1 x = G 24 0 m x) : rm a a = 5/24*⟪I0 (ef a),I0 (ef a)⟫ := by
    rw [(N a).eq (hJ 24 0 m) h,(hrm a a).eq (hJ 24 1 m) fun x => by rw [h]; simp [G]; ring,Js 24 0 m,d]; /-> ⊢ (↑0 + ↑2 + 3) / 24 * J 24 0 m = 5 / 24 * J 24 0 m -/ norm_num
  have p2 := P 2 ![2,0,0] rfl fun x => by simp [ef,GG,G,mo,e2]; /-> x : Space  ⊢ x.ofLp 0 * Real.exp (-(12 * ‖x‖)) * (x.ofLp 0 * Real.exp (-(12 * ‖x‖))) = x.ofLp 0 ^ 2 * Real.exp (-(12 * ‖x‖)) ^ 2 -/ ring
  --> p2 : rm 2 2 = 5 / 24 * ⟪I0 (ef 2), I0 (ef 2)⟫
  have p3 := P 3 ![0,2,0] rfl fun x => by simp [ef,GG,G,mo,e2]; /-> x : Space  ⊢ x.ofLp 1 * Real.exp (-(12 * ‖x‖)) * (x.ofLp 1 * Real.exp (-(12 * ‖x‖))) = x.ofLp 1 ^ 2 * Real.exp (-(12 * ‖x‖)) ^ 2 -/ ring
  --> p3 : rm 3 3 = 5 / 24 * ⟪I0 (ef 3), I0 (ef 3)⟫
  have p4 := P 4 ![0,0,2] rfl fun x => by simp [ef,GG,G,mo,e2]; /-> x : Space  ⊢ x.ofLp 2 * Real.exp (-(12 * ‖x‖)) * (x.ofLp 2 * Real.exp (-(12 * ‖x‖))) = x.ofLp 2 ^ 2 * Real.exp (-(12 * ‖x‖)) ^ 2 -/ ring
  --> p4 : rm 4 4 = 5 / 24 * ⟪I0 (ef 4), I0 (ef 4)⟫
  have c : 0 ≤ J 1 0 0 := integral_nonneg fun x => by simp [G,mo]; /-> x : Space  ⊢ 0 ≤ Real.exp (-‖x‖) -/ positivity
  simp only [Fin.sum_univ_five,sy 1 0,sy 2 0,sy 2 1,sy 3 0,sy 3 1,sy 3 2,sy 4 0,sy 4 1,sy 4 2,sy 4 3,z 0 2,z 1 2,z 0 3,z 1 3,z 2 3,z 0 4,z 1 4,z 2 4,z 3 4,n0,n1,r0,r1,r2,p2,p3,p4,Js 24 2 0,Js 24 1 0,Js 24 0 0,Js 36 1 0,Js 36 0 0,Js 48 0 0,J0 24 (by simp),J0 36 (by simp),J0 48 (by simp)]
  simp [ro,dg]
  linarith [mul_nonneg c (sq_nonneg (81*t 0+256*t 1)),mul_nonneg c (sq_nonneg (t 1)),mul_nonneg c (sq_nonneg (t 0))]
lemma rph : ∃ R : Fin 5 → Fin 5 → ℝ, (∀ a b, HI (fun x => ‖x‖*(ph a x*ph b x)) (R a b)) ∧ ∀ t : Fin 5 → ℝ, ∑ a, ∑ b, t a*t b*R a b ≤ ∑ a, ro a/240*t a^2 := by
  have e (a) : ph a =ᵐ[volume] fun x => ‖I0 (ef a)‖⁻¹*(ef a).1 x := tL_ae (b0 (en a)).sq
  refine ⟨fun a b => ‖I0 (ef a)‖⁻¹*‖I0 (ef b)‖⁻¹*rm a b,fun a b => ((hrm a b).cmul _).ae (by filter_upwards [e a,e b] with x p q; rw [p,q]; ring) rfl,fun t => ?_⟩
  --> t : Fin 5 → ℝ
  --> ⊢ ∑ a, ∑ b, t a * t b * (fun a b => ‖I0 (ef a)‖⁻¹ * ‖I0 (ef b)‖⁻¹ * rm a b) a b ≤ ∑ a, ↑(ro a) / 240 * t a ^ 2
  refine le_trans (le_of_eq (sum_congr rfl fun _ _ => sum_congr rfl fun _ _ => by ring)) ((rm_le fun a => t a*‖I0 (ef a)‖⁻¹).trans_eq (sum_congr rfl fun a _ => ?_))
  --> a : Fin 5;  x✝ : a ∈ univ
  --> ⊢ ↑(ro a) / 240 * (t a * ‖I0 (ef a)‖⁻¹) ^ 2 * ⟪I0 (ef a), I0 (ef a)⟫ = ↑(ro a) / 240 * t a ^ 2
  have := norm_ne_zero_iff.2 (efn a); rw [real_inner_self_eq_norm_sq]; /-> this : ‖I0 (ef a)‖ ≠ 0  ⊢ ↑(ro a) / 240 * (t a * ‖I0 (ef a)‖⁻¹) ^ 2 * ‖I0 (ef a)‖ ^ 2 = ↑(ro a) / 240 * t a ^ 2 -/ field_simp
end Hy
open Hy (ph ro)
def lm : Option (Fin 5) → Option (Fin 5) → ℕ | some a,some b => 24000/(ro a+ro b) | _,_ => 0
lemma sph (a) : Sq (ph a) := Lp.memLp _
lemma pair_low {h : Space×Space → ℝ} (s : Sq h) (i : Integrable fun z => h z*(h z/‖z.1-z.2‖)) : 0 ≤ (∫ z, h z*(h z/‖z.1-z.2‖))-∑ a : Fin 5×Fin 5, lm a.1 a.2/100*((∫ z, ph a.1 z.1*ph a.2 z.2*h z)*∫ z, ph a.1 z.1*ph a.2 z.2*h z) := by
  obtain ⟨R,hR,lR⟩ := Hy.rph
  --> R : Fin 5 → Fin 5 → ℝ;  hR : ∀ (a b : Fin 5), HI (fun x => ‖x‖ * (↑↑(ph a) x * ↑↑(ph b) x)) (R a b)
  --> lR : ∀ (t : Fin 5 → ℝ), ∑ a, ∑ b, t a * t b * R a b ≤ ∑ a, ↑(ro a) / 240 * t a ^ 2
  let c (a b) := ∫ z : Space×Space, ph a z.1*ph b z.2*h z
  obtain ⟨t,ht⟩ : ∃ t : Fin 5 → Fin 5 → ℝ, ∀ a b : Fin 5, t a b = lm a b/100*c a b := ⟨_,fun _ _ => rfl⟩
  have O (a b) : HI (fun x => ph a x*ph b x) (if a = b then 1 else 0) := by rw [← orthonormal_iff_ite.1 Hy.ph_on]; /-> ⊢ HI (fun x => ↑↑(ph a) x * ↑↑(ph b) x) ⟪ph a, ph b⟫ -/ simpa only [tL_coe] using (sph a).hi (sph b)
  have A := HI.sum univ fun a _ => HI.sum univ fun b _ => (show HI _ (c a b) from hi (((sph a).prod (sph b)).int s)).cmul (t a b)
  --> A : HI (fun x => ∑ i, ∑ i_1, t i i_1 * (↑↑(ph i) x.1 * ↑↑(ph i_1) x.2 * h x)) (∑ i, ∑ i_1, t i i_1 * c i i_1)
  have B := HI.sum univ fun a _ => HI.sum univ fun b _ => HI.sum univ fun p _ => HI.sum univ fun q _ => (((hR a p).prod (O b q)).add ((O a p).prod (hR b q))).cmul (t a b*t p q)
  --> B : HI (fun x => ∑ i, ∑ i_1, ∑ i_2, ∑ i_3, t i i_1 * t i_2 i_3 * (‖x.1‖ * (↑↑(ph i) x.1 * ↑↑(ph i_2) x.1) * (↑↑(ph i_1) x.2 * ↑↑(ph i_3) x.2) + ↑↑(ph i) x.1 * ↑↑(ph i_2) x.1 * (‖x.2‖ * (↑↑(ph i_1) x.2 * ↑↑(ph i_3) x.2)))) (∑ i, ∑ i_1, ∑ i_2, ∑ i_3, t i i_1 * t i_2 i_3 * ((R i i_2 * if i_1 = i_3 then 1 else 0) + (if i = i_2 then 1 else 0) * R i_1 i_3))
  have ne : ∀ᵐ z : Space×Space, z.1 ≠ z.2 := (Measure.ae_prod_iff_ae_ae (isOpen_ne_fun continuous_fst continuous_snd).measurableSet).2 (.of_forall fun x => by simp [ae_iff])
  have C := (((hi i).sub (A.cmul 2)).add B).pos (ne.mono fun z n => by
    --> z : Space × Space;  n : z.1 ≠ z.2
    --> ⊢ 0 ≤ h z * (h z / ‖z.1 - z.2‖) - 2 * ∑ i, ∑ i_1, t i i_1 * (↑↑(ph i) z.1 * ↑↑(ph i_1) z.2 * h z) + ∑ i, ∑ i_1, ∑ i_2, ∑ i_3, t i i_1 * t i_2 i_3 * (‖z.1‖ * (↑↑(ph i) z.1 * ↑↑(ph i_2) z.1) * (↑↑(ph i_1) z.2 * ↑↑(ph i_3) z.2) + ↑↑(ph i) z.1 * ↑↑(ph i_2) z.1 * (‖z.2‖ * (↑↑(ph i_1) z.2 * ↑↑(ph i_3) z.2)))
    have d := norm_pos_iff.2 (sub_ne_zero.2 n)
    --> d : 0 < ‖z.1 - z.2‖
    have K (T : ℝ) : 0 ≤ h z*(h z/‖z.1-z.2‖)-2*(T*h z)+(‖z.1‖+‖z.2‖)*T*T := by
      have : 0 ≤ (h z-‖z.1-z.2‖*T)^2/‖z.1-z.2‖+(‖z.1‖+‖z.2‖-‖z.1-z.2‖)*T^2 := by have := sub_nonneg.2 (norm_sub_le z.1 z.2); /-> this : 0 ≤ ‖z.1‖ + ‖z.2‖ - ‖z.1 - z.2‖ -/ positivity
      exact this.trans_eq (by field_simp; /-> ⊢ (h z - ‖z.1 - z.2‖ * T) ^ 2 + ‖z.1 - z.2‖ * T ^ 2 * (‖z.1‖ + ‖z.2‖ - ‖z.1 - z.2‖) = h z * (h z - ‖z.1 - z.2‖ * T * 2) + ‖z.1 - z.2‖ * T ^ 2 * (‖z.1‖ + ‖z.2‖) -/ ring)
    refine (K (∑ a, ∑ b, t a b*(ph a z.1*ph b z.2))).trans_eq (congrArg₂ _ (by simp only [sum_mul,mul_assoc]) ?_)
    --> ⊢ ((‖z.1‖ + ‖z.2‖) * ∑ a, ∑ b, t a b * (↑↑(ph a) z.1 * ↑↑(ph b) z.2)) * ∑ a, ∑ b, t a b * (↑↑(ph a) z.1 * ↑↑(ph b) z.2) = …
    rw [mul_sum]; refine sum_congr rfl fun _ _ => ?_; rw [mul_sum]; refine sum_congr rfl fun _ _ => ?_
    --> x✝³ : Fin 5;  x✝² : x✝³ ∈ univ;  x✝¹ : Fin 5;  x✝ : x✝¹ ∈ univ
    --> ⊢ … * (t x✝³ x✝¹ * (↑↑(ph x✝³) z.1 * ↑↑(ph x✝¹) z.2)) = ∑ i, ∑ i_1, t x✝³ x✝¹ * t i i_1 * (‖z.1‖ * (↑↑(ph x✝³) z.1 * ↑↑(ph i) z.1) * (↑↑(ph x✝¹) z.2 * ↑↑(ph i_1) z.2) + ↑↑(ph x✝³) z.1 * ↑↑(ph i) z.1 * (‖z.2‖ * (↑↑(ph x✝¹) z.2 * ↑↑(ph i_1) z.2)))
    simp only [mul_sum,sum_mul]; /-> ⊢ ∑ x, ∑ i, (‖z.1‖ + ‖z.2‖) * (t x i * (↑↑(ph x) z.1 * ↑↑(ph i) z.2)) * … = … -/ exact sum_congr rfl fun _ _ => sum_congr rfl fun _ _ => by ring)
  --> C : 0 ≤ (∫ (x : Space × Space), h x * (h x / ‖x.1 - x.2‖)) - 2 * ∑ i, ∑ i_1, t i i_1 * c i i_1 + ∑ i, ∑ i_1, ∑ i_2, ∑ i_3, t i i_1 * t i_2 i_3 * ((R i i_2 * if i_1 = i_3 then 1 else 0) + (if i = i_2 then 1 else 0) * R i_1 i_3)
  have u := sum_le_sum (s := univ) fun a _ => lR (t a); have v := sum_le_sum (s := univ) fun b _ => lR (t · b)
  --> u : ∑ i, ∑ a, ∑ b, t i a * t i b * R a b ≤ ∑ i, ∑ a, ↑(ro a) / 240 * t i a ^ 2
  --> v : ∑ i, ∑ a, ∑ b, t a i * t b i * R a b ≤ ∑ i, ∑ a, ↑(ro a) / 240 * t a i ^ 2
  rw [sum_comm,sum_comm (f := fun b a => (ro a:ℝ)/240*_)] at v
  --> v : ∑ y, ∑ x, ∑ b, t y x * t b x * R y b ≤ ∑ y, ∑ x, ↑(ro y) / 240 * t y x ^ 2
  have w : ∑ a, ∑ b, (ro a/240*t a b^2+ro b/240*t a b^2) ≤ ∑ a, ∑ b, t a b*c a b := sum_le_sum fun a _ => sum_le_sum fun b _ => by
    --> a : Fin 5;  x✝¹ : a ∈ univ;  b : Fin 5;  x✝ : b ∈ univ
    --> ⊢ ↑(ro a) / 240 * t a b ^ 2 + ↑(ro b) / 240 * t a b ^ 2 ≤ t a b * c a b
    have : lm a b*(ro a+ro b) ≤ 24000 := Nat.div_mul_le_self _ _
    rify at this; rw [ht]; /-> this : ↑(lm (some a) (some b)) * (↑(ro a) + ↑(ro b)) ≤ 24000  ⊢ ↑(ro a) / 240 * (↑(lm (some a) (some b)) / 100 * c a b) ^ 2 + ↑(ro b) / 240 * (↑(lm (some a) (some b)) / 100 * c a b) ^ 2 ≤ ↑(lm (some a) (some b)) / 100 * c a b * c a b -/ linarith [mul_le_mul_of_nonneg_right this (show 0 ≤ (lm a b:ℝ)*c a b^2 by positivity)]
  simp only [mul_add,sum_add_distrib,mul_ite,ite_mul,mul_one,one_mul,mul_zero,zero_mul,sum_ite_irrel,sum_const_zero,sum_ite_eq,mem_univ,if_true] at C w
  --> C : 0 ≤ … + (∑ x, ∑ x_1, ∑ x_2, t x x_1 * t x_2 x_1 * R x x_2 + ∑ x, ∑ x_1, ∑ x_2, t x x_1 * t x x_2 * R x_1 x_2)
  --> w : ∑ x, ∑ x_1, ↑(ro x) / 240 * t x x_1 ^ 2 + ∑ x, ∑ x_1, ↑(ro x_1) / 240 * t x x_1 ^ 2 ≤ ∑ a, ∑ b, t a b * c a b
  rw [Fintype.sum_prod_type]; change 0 ≤ _-∑ a : Fin 5, ∑ b : Fin 5, lm a b/100*(c a b*c a b)
  --> ⊢ 0 ≤ … - ∑ a, ∑ b, ↑(lm (some a) (some b)) / 100 * (c a b * c a b)
  simp only [← mul_assoc (_/100:ℝ),← ht]; /-> ⊢ 0 ≤ (∫ (z : Space × Space), h z * (h z / ‖z.1 - z.2‖)) - ∑ x, ∑ x_1, t x x_1 * c x x_1 -/ linarith
def p6 : Fin 6 → Equiv.Perm (Fin 4) := ![1,.swap 1 2,.swap 1 3,.swap 0 2,.swap 0 3,.swap 0 2*.swap 1 3]
def l6 (u : Fin 4 → Option (Fin 5)) := ∑ k, lm (u (p6 k 0)) (u (p6 k 1))
lemma comb8 : ∀ a b c d : Option (Fin 5), wn a+wn b+wn c+wn d ≤ 328 ∨ (wn a+wn b+wn c+wn d ≤ 336 ∧ 822 ≤ l6 ![a,b,c,d]) ∨ (∃ i j k, i ≠ j ∧ ![a,b,c,d] i = some k ∧ ![a,b,c,d] j = some k) ∨ ∃ k, ∃ p : Equiv.Perm (Fin 4), ∀ i, ![a,b,c,d] (p i) = some (al k i) := by decide +kernel
lemma Ve_low {w : Type} [Countable w] (b : HilbertBasis w ℝ (Hs Space)) {e : Fin 5 → w} (ei : e.Injective) (he : ∀ a, b (e a) = ph a) {f : X 4 → ℝ} (h : Nice f) (s : As f) : ∃ v, HasSum (fun u : Fin 4 → w => l6 (fun i => Function.partialInv e (u i))/100*⟪tL (pd (b ∘ u)),tL f⟫^2) v ∧ v ≤ ⟪tL f,tL (Ve f)⟫ := by
  classical
  have m : MeasurePreserving fun p : (Space×Space)×X 2 => (![p.1.1,p.1.2,p.2 0,p.2 1] : X 4) := by
    have := (mp_ins (α := Space) (n := 3) 0).comp (((MeasurePreserving.id volume).prod (mp_ins (α := Space) (n := 2) 0)).comp (measurePreserving_prodAssoc volume volume volume))
    --> this : MeasurePreserving ((fun p => Fin.insertNth 0 p.1 p.2) ∘ (Prod.map id fun p => Fin.insertNth 0 p.1 p.2) ∘ ⇑MeasurableEquiv.prodAssoc) ((volume.prod volume).prod volume) volume
    refine Eq.subst (motive := fun f => MeasurePreserving f volume volume) (funext fun p => funext fun i => ?_) this
    --> p : (Space × Space) × X 2;  i : Fin (Nat.succ 3)
    --> ⊢ ((fun p => Fin.insertNth 0 p.1 p.2) ∘ (Prod.map id fun p => Fin.insertNth 0 p.1 p.2) ∘ ⇑MeasurableEquiv.prodAssoc) p i = ![p.1.1, p.1.2, p.2 0, p.2 1] i
    simp only [Function.comp_apply,Prod.map,Fin.insertNth_zero']; /-> ⊢ Fin.cons (id (MeasurableEquiv.prodAssoc p).1) (Fin.cons (MeasurableEquiv.prodAssoc p).2.1 (MeasurableEquiv.prodAssoc p).2.2) i = ![p.1.1, p.1.2, p.2 0, p.2 1] i -/ fin_cases i <;> rfl
  let c (u : Fin 4 → w) := ⟪tL (pd (b ∘ u)),tL f⟫
  have cp (u) (p : Equiv.Perm (Fin 4)) : c (u ∘ p) = sn p*c u := (((sq_pd _).hi h.sq).mp (mp_perm p)).eq (((sq_pd _).hi h.sq).cmul _) fun x => by
    --> u : Fin 4 → w;  p : Equiv.Perm (Fin 4);  x : X 4
    --> ⊢ pd (⇑b ∘ u ∘ ⇑p) (x ∘ ⇑p) * f (x ∘ ⇑p) = sn p * (pd (⇑b ∘ u) x * f x)
    rw [s p x,mul_left_comm]; congr 2; exact Equiv.prod_comp p fun i => b (u i) (x i)
  let C (a : Fin 5×Fin 5) (y : X 2) := ∫ z : Space×Space, ph a.1 z.1*ph a.2 z.2*f ![z.1,z.2,y 0,y 1]
  have S (a) : Sq (C a) := (h.sq.mp m).contr ((sph a.1).prod (sph a.2))
  have P (a : Fin 5×Fin 5) : HasSum (fun u => if u 0 = e a.1 ∧ u 1 = e a.2 then c u^2 else 0) ⟪tL (C a),tL (C a)⟫ := by
    refine (Function.Injective.hasSum_iff (g := fun u : Fin 2 → w => ![e a.1,e a.2,u 0,u 1]) (fun u v k => funext (Fin.forall_fin_two.2 ⟨congrFun k 2,congrFun k 3⟩)) fun u hu => if_neg fun k => hu ⟨![u 2,u 3],by ext i; fin_cases i <;> simp [k]⟩).1 ((pars b (S a)).congr_fun fun u => ?_)
    --> u : Fin 2 → w  ⊢ (… ∘ fun u => ![e a.1, e a.2, u 0, u 1]) u = ⟪tL (pd (⇑b ∘ u)), tL (C a)⟫ ^ 2
    refine (if_pos ⟨rfl,rfl⟩).trans (congrArg (·^2) ((((sq_pd _).hi h.sq).mp m).fub.eq ((sq_pd _).hi (S a)) fun y => ?_))
    --> y : X 2
    --> ⊢ ∫ (x : Space × Space), pd (⇑b ∘ (fun u => ![e a.1, e a.2, u 0, u 1]) u) ![(x, y).1.1, (x, y).1.2, (x, y).2 0, (x, y).2 1] * f ![(x, y).1.1, (x, y).1.2, (x, y).2 0, (x, y).2 1] = pd (⇑b ∘ u) y * C a y
    simp only [C]; rw [← integral_const_mul]; congr 1; ext z; simp [pd,Fin.prod_univ_four,he]; /-> z : Space × Space  ⊢ ↑↑(ph a.1) z.1 * ↑↑(ph a.2) z.2 * ↑↑(b (u 0)) (y 0) * ↑↑(b (u 1)) (y 1) * f ![z.1, z.2, y 0, y 1] = ↑↑(b (u 0)) (y 0) * ↑↑(b (u 1)) (y 1) * (↑↑(ph a.1) z.1 * ↑↑(ph a.2) z.2 * f ![z.1, z.2, y 0, y 1]) -/ ring
  have Q := (hasSum_sum (s := univ) fun a _ => (P a).mul_left (lm a.1 a.2/100:ℝ)).congr_fun (g := fun u => lm (Function.partialInv e (u 0)) (Function.partialInv e (u 1))/100*c u^2) fun u => by
    --> u : Fin 4 → w
    --> ⊢ ↑(lm (Function.partialInv e (u 0)) (Function.partialInv e (u 1))) / 100 * c u ^ 2 = ∑ i, ↑(lm (some i.1) (some i.2)) / 100 * if u 0 = e i.1 ∧ u 1 = e i.2 then c u ^ 2 else 0
    simp only [eq_comm (a := u _),← ei.isPartialInv _ (u _)]
    --> ⊢ … = ∑ x, ↑(lm (some x.1) (some x.2)) / 100 * if Function.partialInv e (u 0) = some x.1 ∧ Function.partialInv e (u 1) = some x.2 then c u ^ 2 else 0
    cases Function.partialInv e (u 0) <;> cases Function.partialInv e (u 1) <;> simp [lm,Fintype.sum_prod_type,ite_and]
  --> Q : HasSum (fun u => ↑(lm (Function.partialInv e (u 0)) (Function.partialInv e (u 1))) / 100 * c u ^ 2) (∑ i, ↑(lm (some i.1) (some i.2)) / 100 * ⟪tL (C i), tL (C i)⟫)
  refine ⟨_,(hasSum_sum (s := univ) fun k _ => (Equiv.hasSum_iff ((p6 k).symm.arrowCongr (.refl w))).2 Q).congr_fun fun u => ?_,?_⟩
  --> u : Fin 4 → w
  --> ⊢ … = ∑ i, ((fun u => ↑(lm (Function.partialInv e (u 0)) (Function.partialInv e (u 1))) / 100 * c u ^ 2) ∘ ⇑((Equiv.symm (p6 i)).arrowCongr (Equiv.refl w))) u
  · simp only [l6,Nat.cast_sum,sum_div,sum_mul]; refine sum_congr rfl fun k _ => congrArg _ ?_
    --> k : Fin 6;  x✝ : k ∈ univ
    --> ⊢ ⟪tL (pd (⇑b ∘ u)), tL f⟫ ^ 2 = c (((Equiv.symm (p6 k)).arrowCongr (Equiv.refl w)) u) ^ 2
    show c u^2 = c (u ∘ p6 k)^2; rw [cp,mul_pow,sq (sn _),sn_sq,one_mul]
  --> ⊢ ∑ i, ∑ i, ↑(lm (some i.1) (some i.2)) / 100 * ⟪tL (C i), tL (C i)⟫ ≤ ⟪tL f, tL (Ve f)⟫
  have V := h.sq.hi (sq_e h (i := 0) (j := 1) (by decide))
  --> V : HI (fun x => f x * (f x / ‖x 0 - x 1‖)) ⟪tL f, tL fun x => f x / ‖x 0 - x 1‖⟫
  rw [(h.sq.hi h.ve).eq (HI.sum univ fun k _ => V.mp (mp_perm (p6 k))) fun x => by
    --> x : X 4
    --> ⊢ f x * Ve f x = ∑ i, f (x ∘ ⇑(p6 i)) * (f (x ∘ ⇑(p6 i)) / ‖(x ∘ ⇑(p6 i)) 0 - (x ∘ ⇑(p6 i)) 1‖)
    simp only [s _ x,show ∀ (p : Equiv.Perm (Fin 4)) (a b : ℝ), sn p*a*(sn p*a/b) = a*a/b from fun p a b => by linear_combination a*a/b*sn_sq p]
    --> ⊢ f x * Ve f x = ∑ x_1, f x * f x / ‖(x ∘ ⇑(p6 x_1)) 0 - (x ∘ ⇑(p6 x_1)) 1‖
    simp [Ve_eq,Fin.sum_univ_four,Fin.sum_univ_six,p6,Equiv.swap_apply_def,norm_sub_rev]; /-> ⊢ f x * ((‖x 0 - x 1‖⁻¹ + ‖x 0 - x 2‖⁻¹ + ‖x 0 - x 3‖⁻¹ + (‖x 0 - x 1‖⁻¹ + ‖x 1 - x 2‖⁻¹ + ‖x 1 - x 3‖⁻¹) + (‖x 0 - x 2‖⁻¹ + ‖x 1 - x 2‖⁻¹ + ‖x 2 - x 3‖⁻¹) + (‖x 0 - x 3‖⁻¹ + ‖x 1 - x 3‖⁻¹ + ‖x 2 - x 3‖⁻¹)) / 2 * f x) = f x * f x / ‖x 0 - x 1‖ + f x * f x / ‖x 0 - x 2‖ + f x * f x / ‖x 0 - x 3‖ + f x * f x / ‖x 1 - x 2‖ + f x * f x / ‖x 1 - x 3‖ + f x * f x / ‖x 2 - x 3‖ -/ ring]
  --> ⊢ … ≤ ∑ i, ⟪tL f, tL fun x => f x / ‖x 0 - x 1‖⟫
  refine sum_le_sum fun _ _ => sub_nonneg.1 (((V.mp m).fub.sub (HI.sum univ fun a _ => ((S a).hi (S a)).cmul _)).pos ?_)
  --> x✝¹ : Fin 6;  x✝ : x✝¹ ∈ univ
  --> ⊢ ∀ᵐ (x : X 2), 0 ≤ (∫ (x_1 : Space × Space), f ![(x_1, x).1.1, (x_1, x).1.2, (x_1, x).2 0, (x_1, x).2 1] * (f ![(x_1, x).1.1, (x_1, x).1.2, (x_1, x).2 0, (x_1, x).2 1] / ‖![(x_1, x).1.1, (x_1, x).1.2, (x_1, x).2 0, (x_1, x).2 1] 0 - ![(x_1, x).1.1, (x_1, x).1.2, (x_1, x).2 0, (x_1, x).2 1] 1‖)) - ∑ i, ↑(lm (some i.1) (some i.2)) / 100 * (C i x * C i x)
  filter_upwards [(h.sq.mp m).slice,(V.mp m).1.prod_left_ae] with y p q using pair_low p q
lemma Nice.sc {E : Type} [NormedAddCommGroup E] [NormedSpace ℝ E] {f : E → ℝ} (h : Nice f) {c : ℝ} (p : 0 < c) : Nice fun x => f (c•x) := by
  intro n
  --> n : ℕ  ⊢ Nc n fun x => f (c • x)
  induction n generalizing f with
  --> ⊢ Nc 0 fun x => f (c • x)
  | zero => trivial
  | succ n ih =>
    --> ih : ∀ {f : E → ℝ}, Nice f → Nc n fun x => f (c • x)  ⊢ Nc (n + 1) fun x => f (c • x)
    refine ⟨⟨h.sm.comp (by fun_prop), fun a ha => ?_⟩, fun v => ?_⟩
    --> a : ℝ;  ha : 0 ≤ a  ⊢ ∃ C, 0 ≤ C ∧ ∀ (x : E), |(fun x => f (c • x)) x| ≤ C * Real.exp (-a * ‖x‖)
    · obtain ⟨C,k,h⟩ := h.dec (a/c) (by positivity)
      --> C : ℝ;  k : 0 ≤ C;  h : ∀ (x : E), |f x| ≤ C * Real.exp (-(a / c) * ‖x‖)
      exact ⟨C,k,fun x => (h _).trans_eq (by rw [norm_smul,Real.norm_of_nonneg p.le]; /-> x : E  ⊢ C * Real.exp (-(a / c) * (c * ‖x‖)) = C * Real.exp (-a * ‖x‖) -/ field_simp)⟩
    --> v : E  ⊢ Nc n (DD v fun x => f (c • x))
    · convert ih (h.d (c•v)) using 1; ext x; /-> x : E  ⊢ DD v (fun x => f (c • x)) x = DD (c • v) f (c • x) -/ simp [DD,smul_comm c]
lemma odd1 {f : Space → ℝ} (h : Nice f) (o : ∀ x, f (-x) = -f x) : 0 ≤ ∫ x, (∑ k, DD (e3 k) f x*DD (e3 k) f x)/2+72*(f x*f x)-24*(f x*f x/‖x‖) := by
  let F : Hy.CC := ⟨f,Hy.ccN h⟩
  have z : ⟪ph 0,Hy.I0 F⟫ = 0 := by
    have := ((Hy.h0 (Hy.en 0) F).mp (Measure.measurePreserving_neg volume)).eq ((Hy.h0 (Hy.en 0) F).cmul (-1)) fun x => by simp [F,o,Hy.en,Hy.ef,Hy.GG,Hy.G,Hy.mo]
    --> this : ⟪Hy.I0 (Hy.en 0), Hy.I0 F⟫ = -1 * ⟪Hy.I0 (Hy.en 0), Hy.I0 F⟫
    rw [ph]; /-> ⊢ ⟪Hy.I0 (Hy.en 0), Hy.I0 F⟫ = 0 -/ linarith
  refine le_of_le_of_eq ?_ (HI.cg ((((HI.sum univ fun i _ => Hy.h1 F F i).cmul (1/2)).add ((Hy.h0 F F).cmul 72)).sub ((Hy.hr F F).cmul 24)) (fun x => by simp only [F]; ring) rfl).2.symm
  --> ⊢ 0 ≤ 1 / 2 * ∑ i, ⟪(Hy.I1 i) F, (Hy.I1 i) F⟫ + 72 * ⟪Hy.I0 F, Hy.I0 F⟫ - 24 * ⟪Hy.Ir F, Hy.Ir F⟫
  have a := Hy.gapC F; have b := Hy.ph_on.sum_inner_products_le (s := univ) (Hy.I0 F)
  --> a : 0 ≤ (Hy.Q F) F + ∑ a, Hy.la a * ⟪ph a, Hy.I0 F⟫ ^ 2
  --> b : ∑ i, ‖⟪ph i, Hy.I0 F⟫‖ ^ 2 ≤ ‖Hy.I0 F‖ ^ 2
  simp [Hy.Qa,Hy.kin,Fin.sum_univ_five,Hy.la,z] at a b ⊢; /-> a : 0 ≤ (∑ x, ‖(Hy.I1 x) F‖ ^ 2) / 2 + 32 * ‖Hy.I0 F‖ ^ 2 - 24 * ‖Hy.Ir F‖ ^ 2 + (40 * ⟪ph 1, Hy.I0 F⟫ ^ 2 + 40 * ⟪ph 2, Hy.I0 F⟫ ^ 2 + 40 * ⟪ph 3, Hy.I0 F⟫ ^ 2 + 40 * ⟪ph 4, Hy.I0 F⟫ ^ 2);  b : ⟪ph 1, Hy.I0 F⟫ ^ 2 + ⟪ph 2, Hy.I0 F⟫ ^ 2 + ⟪ph 3, Hy.I0 F⟫ ^ 2 + ⟪ph 4, Hy.I0 F⟫ ^ 2 ≤ ‖Hy.I0 F‖ ^ 2  ⊢ 24 * ‖Hy.Ir F‖ ^ 2 ≤ 2⁻¹ * ∑ x, ‖(Hy.I1 x) F‖ ^ 2 + 72 * ‖Hy.I0 F‖ ^ 2 -/ linarith
lemma odd4 {f : X 4 → ℝ} (h : Nice f) (s : As f) : ⟪tL f,tL (Ve f)⟫ ≤ ⟪tL f,tL (Tk f)⟫/750+562.5*⟪tL f,tL f⟫ := by
  have D (i j k) := ((h.d (ee i k)).sub (h.d (ee j k))).sq
  --> D : ∀ (i j : Fin 4) (k : Fin 3), Sq fun x => DD (ee i k) f x - DD (ee j k) f x
  have B (i j) (e : j∈univ.erase i) := (((HI.sum univ fun k _ => (D i j k).hi (D i j k)).cmul (1/6000)).add ((h.sq.hi h.sq).cmul 93.75)).sub (h.sq.hi (sq_e h (mem_erase.1 e).1))
  --> B : ∀ (i j : Fin 4), j ∈ univ.erase i → HI (fun x => 1 / 6000 * ∑ i_1, (DD (ee i i_1) f x - DD (ee j i_1) f x) * (DD (ee i i_1) f x - DD (ee j i_1) f x) + 93.75 * (f x * f x) - f x * (f x / ‖x i - x j‖)) (1 / 6000 * ∑ i_1, ⟪tL fun x => DD (ee i i_1) f x - DD (ee j i_1) f x, tL fun x => DD (ee i i_1) f x - DD (ee j i_1) f x⟫ + 93.75 * ⟪tL f, tL f⟫ - ⟪tL f, tL fun x => f x / ‖x i - x j‖⟫)
  have C := (((((hT h h).cmul (2/750)).add ((h.sq.hi h.sq).cmul 1125)).sub ((h.sq.hi h.ve).cmul 2)).sub (HI.sum univ fun i _ => HI.sum _ (B i))).pos (.of_forall fun x => (show 0 ≤ ∑ k, (∑ i, DD (ee i k) f x)^2/3000 by positivity).trans_eq (by
    --> x : X 4
    --> ⊢ ∑ k, (∑ i, DD (ee i k) f x) ^ 2 / 3000 = 2 / 750 * (1 / 2 * ∑ i, ∑ k, DD (ee i k) f x * DD (ee i k) f x) + 1125 * (f x * f x) - 2 * (f x * Ve f x) - ∑ i, ∑ i_1 ∈ univ.erase i, (1 / 6000 * ∑ i_2, (DD (ee i i_2) f x - DD (ee i_1 i_2) f x) * (DD (ee i i_2) f x - DD (ee i_1 i_2) f x) + 93.75 * (f x * f x) - f x * (f x / ‖x i - x i_1‖))
    simp only [sum_erase_eq_sub (mem_univ _),Ve_eq,Fin.sum_univ_four,Fin.sum_univ_three,sub_self,norm_zero]; ring))
  --> C : 0 ≤ 2 / 750 * ⟪tL f, tL (Tk f)⟫ + 1125 * ⟪tL f, tL f⟫ - 2 * ⟪tL f, tL (Ve f)⟫ - ∑ i, ∑ i_1 ∈ univ.erase i, (1 / 6000 * ∑ i_2, ⟪tL fun x => DD (ee i i_2) f x - DD (ee i_1 i_2) f x, tL fun x => DD (ee i i_2) f x - DD (ee i_1 i_2) f x⟫ + 93.75 * ⟪tL f, tL f⟫ - ⟪tL f, tL fun x => f x / ‖x i - x i_1‖⟫)
  have := le_trans (sum_nonneg fun i _ => sum_nonneg fun j e => by
    --> i : Fin 4;  x✝ : i ∈ univ;  j : Fin 4;  e : j ∈ univ.erase i
    --> ⊢ 0 ≤ 1 / 6000 * ∑ i_1, ⟪tL fun x => DD (ee i i_1) f x - DD (ee j i_1) f x, tL fun x => DD (ee i i_1) f x - DD (ee j i_1) f x⟫ + 93.75 * ⟪tL f, tL f⟫ - ⟪tL f, tL fun x => f x / ‖x i - x j‖⟫
    obtain ⟨j,rfl⟩ := Fin.exists_succAbove_eq (mem_erase.1 e).1
    --> j : Fin 3;  e : i.succAbove j ∈ univ.erase i
    --> ⊢ 0 ≤ 1 / 6000 * ∑ i_1, ⟪tL fun x => DD (ee i i_1) f x - DD (ee (i.succAbove j) i_1) f x, tL fun x => DD (ee i i_1) f x - DD (ee (i.succAbove j) i_1) f x⟫ + 93.75 * ⟪tL f, tL f⟫ - ⟪tL f, tL fun x => f x / ‖x i - x (i.succAbove j)‖⟫
    have m : MeasurePreserving fun p : Space×X 3 => (p.1,p.2-(Pi.single j ((1/2:ℝ)•p.1) : X 3)) := by
      have c : Continuous fun p : Space×X 3 => p.2-(Pi.single j ((1/2:ℝ)•p.1) : X 3) := continuous_snd.sub ((continuous_single (A := fun _ : Fin 3 => Space) j).comp (continuous_fst.const_smul (1/2:ℝ)))
      exact (MeasurePreserving.id (volume : Measure Space)).skew_product (μc := volume) (μd := volume) (g := fun (z : Space) (y : X 3) => y-(Pi.single j ((1/2:ℝ)•z) : X 3)) c.measurable (.of_forall fun y => map_sub_right_eq_self volume _)
    refine (((B i _ e).mp (mp_sl i (.proj j))).mp m).fub.pos (.of_forall fun y => ?_)
    --> y : X 3  ⊢ (long)
    let L : Space →L[ℝ] X 4 := .single ℝ (fun _ => Space) i-.single ℝ (fun _ => Space) (i.succAbove j)
    let b : X 4 := i.insertNth (y j) y
    have E (z : Space) : sl i (.proj j) (z,y-Pi.single j ((1/2:ℝ)•z)) = b+L ((1/2:ℝ)•z) := by
      ext1 k; induction k using i.succAboveCases with
      --> ⊢ sl i (ContinuousLinearMap.proj j) (z, y - Pi.single j ((1 / 2) • z)) i = (b + L ((1 / 2) • z)) i
      | x => simp [sl,b,L]; /-> ⊢ z + (y j - 2⁻¹ • z) = y j + 2⁻¹ • z -/ module
      --> k : Fin 3
      --> ⊢ sl i (ContinuousLinearMap.proj j) (z, y - Pi.single j ((1 / 2) • z)) (i.succAbove k) = (b + L ((1 / 2) • z)) (i.succAbove k)
      | p k => by_cases q : k = j <;> simp [sl,b,L,q,sub_eq_add_neg]
    have Li (z) : L z i = z := by simp [L]
    have Lj (z) : L z (i.succAbove j) = -z := by simp [L]
    have N := odd1 ((h.aff L (fun z => by simpa only [Li] using norm_le_pi_norm (L z) i) b).sc (c := 2/125) (by norm_num)) fun z => by
      --> z : Space  ⊢ f (b + L ((2 / 125) • -z)) = -f (b + L ((2 / 125) • z))
      rw [← neg_one_mul,← sn_sw (i.ne_succAbove j),← s]; congr 1; ext1 k
      --> k : Fin 4
      --> ⊢ (b + L ((2 / 125) • -z)) k = ((b + L ((2 / 125) • z)) ∘ ⇑(Equiv.swap i (i.succAbove j))) k
      by_cases p : k = i <;> by_cases q : k = i.succAbove j <;> simp [Equiv.swap_apply_def,L,b,p,q]
    --> N : 0 ≤ ∫ (x : Space), (∑ k, DD (e3 k) (fun x => f (b + L ((2 / 125) • x))) x * DD (e3 k) (fun x => f (b + L ((2 / 125) • x))) x) / 2 + 72 * (f (b + L ((2 / 125) • x)) * f (b + L ((2 / 125) • x))) - 24 * (f (b + L ((2 / 125) • x)) * f (b + L ((2 / 125) • x)) / ‖x‖)
    --> ⊢ (long)
    have d (k z) : DD (e3 k) (fun z => f (b+L ((2/125:ℝ)•z))) z = 2/125*(DD (ee i k) f (b+L ((2/125:ℝ)•z))-DD (ee (i.succAbove j) k) f (b+L ((2/125:ℝ)•z))) := by
      trans DD ((2/125:ℝ)•L (e3 k)) f (b+L ((2/125:ℝ)•z))
      --> ⊢ DD (e3 k) (fun z => f (b + L ((2 / 125) • z))) z = DD ((2 / 125) • L (e3 k)) f (b + L ((2 / 125) • z))
      · simp only [DD,smul_add,map_add,map_smul,add_assoc,smul_comm (2/125:ℝ)]
      --> ⊢ DD ((2 / 125) • L (e3 k)) f (b + L ((2 / 125) • z)) = …
      simp only [DD_eq h.df,map_smul,← map_sub]; /-> ⊢ (2 / 125) • (fderiv ℝ f (b + (2 / 125) • L z)) (L (e3 k)) = 2 / 125 * (fderiv ℝ f (b + (2 / 125) • L z)) (ee i k - ee (i.succAbove j) k) -/ rfl
    have Z (g : Space → ℝ) (p : 0 ≤ ∫ z, 0.768*g ((4/125:ℝ)•z)) : 0 ≤ ∫ z, g z := by
      rw [integral_const_mul,Measure.integral_comp_smul] at p; norm_num at p; /-> p : 0 ≤ ∫ (x : Space), g x -/ linarith
    simp only [E]; refine Z _ (N.trans_eq (congrArg _ (funext fun z => ?_)))
    --> z : Space  ⊢ (long)
    have r : ‖(b+L ((2/125:ℝ)•z)) i-(b+L ((2/125:ℝ)•z)) (i.succAbove j)‖ = 4/125*‖z‖ := by
      rw [← norm_smul_of_nonneg (by norm_num)]; congr 1; simp only [Pi.add_apply,Li,Lj]; simp [b]; /-> ⊢ (2 / 125) • z + (2 / 125) • z = (4 / 125) • z -/ module
    simp only [d,smul_smul,show (1/2*(4/125):ℝ) = 2/125 by norm_num,r,Fin.sum_univ_three]; ring) (sub_nonneg.1 C)
  --> this : 0 ≤ 2 / 750 * ⟪tL f, tL (Tk f)⟫ + 1125 * ⟪tL f, tL f⟫ - 2 * ⟪tL f, tL (Ve f)⟫
  linarith
section
lemma gap8 {f f2 : X 4 → ℝ} (h : Nice f) (s : As f) (h2 : Nice f2) (s2 : As f2) (o : ∀ k, ⟪tL (pd (Hy.ph ∘ al k)),tL f⟫ = 0) : -456*⟪tL f,tL f⟫ ≤ ⟪tL f,tL (H0 f)⟫+⟪tL f2,tL (Ve f2)⟫+300*⟪tL f-tL f2,tL f-tL f2⟫ := by
  classical
  obtain ⟨w,b,hw,hb⟩ := Hy.ph_on.toSubtypeRange.exists_hilbertBasis_extension
  --> w : Set ↥(Hs Space);  b : HilbertBasis ↑w ℝ ↥(Hs Space);  hw : Set.range ph ⊆ w
  --> hb : ⇑b = Subtype.val
  have : Fact ((2:ENNReal) ≠ ⊤) := ⟨by simp⟩
  have : Countable w := by
    refine Pairwise.countable_of_isOpen_disjoint (s := fun i => Metric.ball (b i) (1/2)) (fun i j e => Metric.ball_disjoint_ball ?_) (fun _ => Metric.isOpen_ball) (by simp)
    --> i j : ↑w;  e : i ≠ j  ⊢ 1 / 2 + 1 / 2 ≤ dist (b i) (b j)
    have := norm_sub_sq_real (b i) (b j)
    --> this : ‖b i - b j‖ ^ 2 = ‖b i‖ ^ 2 - 2 * ⟪b i, b j⟫ + ‖b j‖ ^ 2
    rw [b.orthonormal.2 e,b.orthonormal.1,b.orthonormal.1] at this
    --> this : ‖b i - b j‖ ^ 2 = 1 ^ 2 - 2 * 0 + 1 ^ 2
    rw [dist_eq_norm]; nlinarith [norm_nonneg (b i-b j)]
  obtain ⟨e,he⟩ : ∃ e : Fin 5 → w, ∀ a, b (e a) = Hy.ph a := ⟨fun a => ⟨_,hw ⟨a,rfl⟩⟩,by simp [hb]⟩
  have ei : e.Injective := fun a c k => Hy.ph_on.linearIndependent.injective (by rw [← he,k,he])
  let c (u : Fin 4 → w) := ⟪tL (pd (b ∘ u)),tL f⟫
  have cp (u) (p : Equiv.Perm (Fin 4)) : c (u ∘ p) = sn p*c u := (((sq_pd _).hi h.sq).mp (mp_perm p)).eq (((sq_pd _).hi h.sq).cmul _) fun x => by
    --> u : Fin 4 → ↑w;  p : Equiv.Perm (Fin 4);  x : X 4
    --> ⊢ pd (⇑b ∘ u ∘ ⇑p) (x ∘ ⇑p) * f (x ∘ ⇑p) = sn p * (pd (⇑b ∘ u) x * f x)
    rw [s p x,mul_left_comm]; congr 2; exact Equiv.prod_comp p fun i => b (u i) (x i)
  have S (i a) := (sq_ctr i (Hy.ph a) h.sq).hi (sq_ctr i (Hy.ph a) h.sq)
  --> S : ∀ (i : Fin (3 + 1)) (a : Fin 5), HI (fun x => ctr i (ph a) f x * ctr i (ph a) f x) ⟪tL (ctr i (ph a) f), tL (ctr i (ph a) f)⟫
  have P (i a) : HasSum (fun u => if u i = e a then c u^2 else 0) ⟪tL (ctr i (Hy.ph a) f),tL (ctr i (Hy.ph a) f)⟫ := by
    refine (Function.Injective.hasSum_iff (Fin.insertNth_right_injective (α := fun _ => w) (p := i) (e a)) fun u hu => if_neg fun k => hu ⟨i.removeNth u,by simp [← k]⟩).1 ((pars b (sq_ctr i _ h.sq)).congr_fun fun u => ?_)
    --> u : Fin 3 → ↑w  ⊢ (… ∘ i.insertNth (e a)) u = ⟪tL (pd (⇑b ∘ u)), tL (ctr i (ph a) f)⟫ ^ 2
    simp only [Function.comp_apply,Fin.insertNth_apply_same,if_true,c,pd_ctr b _ _ _ h.sq,he]
  obtain ⟨v,hv,lv⟩ := Ve_low b ei he h2 s2
  --> v : ℝ
  --> hv : HasSum (fun u => ↑(l6 fun i => Function.partialInv e (u i)) / 100 * ⟪tL (pd (⇑b ∘ u)), tL f2⟫ ^ 2) v
  --> lv : v ≤ ⟪tL f2, tL (Ve f2)⟫
  have hd := pars b (h.sq.sub h2.sq); rw [tL_sub h.sq h2.sq] at hd; simp only [inner_sub_right (tL (pd _))] at hd
  --> hd : HasSum (fun u => (⟪tL (pd (⇑b ∘ u)), tL f⟫ - ⟪tL (pd (⇑b ∘ u)), tL f2⟫) ^ 2) ⟪tL f - tL f2, tL f - tL f2⟫
  have U := hasSum_le (fun u => by
    --> u : Fin 4 → ↑w
    --> ⊢ (∑ i, ∑ i_1, Hy.la i_1 * if u i = e i_1 then c u ^ 2 else 0) ≤ 328 * ⟪tL (pd (⇑b ∘ u)), tL f⟫ ^ 2 + ↑(l6 fun i => Function.partialInv e (u i)) / 100 * ⟪tL (pd (⇑b ∘ u)), tL f2⟫ ^ 2 + 300 * (⟪tL (pd (⇑b ∘ u)), tL f⟫ - ⟪tL (pd (⇑b ∘ u)), tL f2⟫) ^ 2
    show _ ≤ 328*c u^2+l6 (fun i => Function.partialInv e (u i))/100*⟪tL (pd (b ∘ u)),tL f2⟫^2+300*(c u-⟪tL (pd (b ∘ u)),tL f2⟫)^2
    --> ⊢ … ≤ 328 * c u ^ 2 + … + 300 * (c u - ⟪tL (pd (⇑b ∘ u)), tL f2⟫) ^ 2
    generalize ⟪tL (pd (b ∘ u)),tL f2⟫ = y
    --> y : ℝ  ⊢ … ≤ 328 * c u ^ 2 + … * y ^ 2 + 300 * (c u - y) ^ 2
    have pi := Function.Injective.isPartialInv ei
    --> pi : Function.IsPartialInv e (Function.partialInv e)
    let g := Function.partialInv e
    have k (y) : ∑ a, Hy.la a*(if y = e a then c u^2 else 0) = wn (g y)*c u^2 := by
      simp only [eq_comm (a := y),← pi _ y,g]
      --> ⊢ (∑ x, Hy.la x * if Function.partialInv e y = some x then c u ^ 2 else 0) = ↑(wn (Function.partialInv e y)) * c u ^ 2
      cases Function.partialInv e y <;> simp [wn,Hy.la]
    simp only [k,← sum_mul]
    --> ⊢ (∑ i, ↑(wn (g (u i)))) * c u ^ 2 ≤ …
    have v : ![g (u 0),g (u 1),g (u 2),g (u 3)] = fun i => g (u i) := by ext1 i; fin_cases i <;> rfl
    have := comb8 (g (u 0)) (g (u 1)) (g (u 2)) (g (u 3))
    --> this : wn (g (u 0)) + wn (g (u 1)) + wn (g (u 2)) + wn (g (u 3)) ≤ 328 ∨ wn (g (u 0)) + wn (g (u 1)) + wn (g (u 2)) + wn (g (u 3)) ≤ 336 ∧ 822 ≤ l6 ![g (u 0), g (u 1), g (u 2), g (u 3)] ∨ (∃ i j k, i ≠ j ∧ ![g (u 0), g (u 1), g (u 2), g (u 3)] i = some k ∧ ![g (u 0), g (u 1), g (u 2), g (u 3)] j = some k) ∨ ∃ k p, ∀ (i : Fin 4), ![g (u 0), g (u 1), g (u 2), g (u 3)] (p i) = some (al k i)
    simp only [v] at this
    --> this : … ∨ (… ∧ 822 ≤ l6 fun i => g (u i)) ∨ (∃ i j k, i ≠ j ∧ g (u i) = some k ∧ g (u j) = some k) ∨ ∃ k p, ∀ (i : Fin 4), g (u (p i)) = some (al k i)
    obtain l|⟨l,m⟩|⟨i,j,a,n,p,q⟩|⟨a,p,q⟩ := this
    --> this : Countable ↑w;  l : wn (g (u 0)) + wn (g (u 1)) + wn (g (u 2)) + wn (g (u 3)) ≤ 328
    · refine le_add_of_le_of_nonneg (le_add_of_le_of_nonneg ?_ (by positivity)) (by positivity)
      --> ⊢ (∑ i, ↑(wn (g (u i)))) * c u ^ 2 ≤ 328 * c u ^ 2
      rw [Fin.sum_univ_four]; gcongr; /-> ⊢ ↑(wn (g (u 0))) + ↑(wn (g (u 1))) + ↑(wn (g (u 2))) + ↑(wn (g (u 3))) ≤ 328 -/ exact_mod_cast l
    --> this : Countable ↑w;  l : wn (g (u 0)) + wn (g (u 1)) + wn (g (u 2)) + wn (g (u 3)) ≤ 336
    --> m : 822 ≤ l6 fun i => g (u i)
    · rw [Fin.sum_univ_four]; rify at l m
      --> l : ↑(wn (g (u 0))) + ↑(wn (g (u 1))) + ↑(wn (g (u 2))) + ↑(wn (g (u 3))) ≤ 336
      --> m : 822 ≤ ↑(l6 fun i => g (u i))
      --> ⊢ (↑(wn (g (u 0))) + ↑(wn (g (u 1))) + ↑(wn (g (u 2))) + ↑(wn (g (u 3)))) * c u ^ 2 ≤ …
      linarith [mul_le_mul_of_nonneg_right l (sq_nonneg (c u)),mul_le_mul_of_nonneg_right m (sq_nonneg y),sq_nonneg (292*c u-300*y),sq_nonneg y]
    --> this : Countable ↑w;  i j : Fin (Nat.succ 0).succ.succ.succ;  a : Fin 5;  n : i ≠ j
    --> p : g (u i) = some a;  q : g (u j) = some a
    · have := cp u (Equiv.swap i j)
      --> this : c (u ∘ ⇑(Equiv.swap i j)) = sn (Equiv.swap i j) * c u
      rw [show u ∘ Equiv.swap i j = u from funext (Equiv.apply_swap_eq_self (((pi _ _).1 p).symm.trans ((pi _ _).1 q))),sn_sw n] at this
      --> this : c u = -1 * c u
      simp [show c u = 0 by linarith]; /-> ⊢ 0 ≤ ↑(l6 fun i => Function.partialInv e (u i)) / 100 * y ^ 2 + 300 * y ^ 2 -/ positivity
    --> this : Countable ↑w;  a : Fin 4;  p : Equiv.Perm (Fin 4)
    --> q : ∀ (i : Fin 4), g (u (p i)) = some (al a i)
    · have : c (u ∘ p) = 0 := by rw [← o a]; simp only [c]; congr 3; ext1 i; /-> i : Fin 4  ⊢ (⇑b ∘ u ∘ ⇑p) i = (ph ∘ al a) i -/ simp only [Function.comp,← (pi _ _).1 (q i),he]
      rw [cp] at this
      --> this : sn p * c u = 0
      simp [show c u = 0 by linear_combination sn p*this-c u*sn_sq p]; positivity) (hasSum_sum (s := univ) fun i _ => hasSum_sum (s := univ) fun a _ => (P i a).mul_left (Hy.la a)) ((((pars b h.sq).mul_left 328).add hv).add (hd.mul_left 300))
  --> U : ∑ i, ∑ i_1, Hy.la i_1 * ⟪tL (ctr i (ph i_1) f), tL (ctr i (ph i_1) f)⟫ ≤ 328 * ⟪tL f, tL f⟫ + v + 300 * ⟪tL f - tL f2, tL f - tL f2⟫
  have A (i) := (((hK h i).cmul (1/2)).add ((h.sq.hi h.sq).cmul 32)).sub ((h.sq.hi (sq_n h i)).cmul 24)
  --> A : ∀ (i : Fin 4), HI (fun x => 1 / 2 * ∑ k, DD (ee i k) f x * DD (ee i k) f x + 32 * (f x * f x) - 24 * (f x * (f x / ‖x i‖))) (1 / 2 * ∑ k, ⟪tL (DD (ee i k) f), tL (DD (ee i k) f)⟫ + 32 * ⟪tL f, tL f⟫ - 24 * ⟪tL f, tL fun x => f x / ‖x i‖⟫)
  have C := (HI.sum univ fun i _ => A i).eq (((hT h h).add ((h.sq.hi h.sq).cmul 128)).sub ((h.sq.hi h.vn).cmul 24)) fun x => by
    --> x : X 4
    --> ⊢ ∑ i, (1 / 2 * ∑ k, DD (ee i k) f x * DD (ee i k) f x + 32 * (f x * f x) - 24 * (f x * (f x / ‖x i‖))) = 1 / 2 * ∑ i, ∑ k, DD (ee i k) f x * DD (ee i k) f x + 128 * (f x * f x) - 24 * (f x * Vn f x)
    simp only [Vn,Fin.sum_univ_four]; ring
  --> C : ∑ i, (1 / 2 * ∑ k, ⟪tL (DD (ee i k) f), tL (DD (ee i k) f)⟫ + 32 * ⟪tL f, tL f⟫ - 24 * ⟪tL f, tL fun x => f x / ‖x i‖⟫) = ⟪tL f, tL (Tk f)⟫ + 128 * ⟪tL f, tL f⟫ - 24 * ⟪tL f, tL (Vn f)⟫
  have B (i) := (((A i).mp (mp_sl i 0)).fub.add (HI.sum univ fun a _ => (S i a).cmul (Hy.la a))).pos (.of_forall fun y => by
    --> i : Fin 4;  y : X 3
    --> ⊢ 0 ≤ (∫ (x : Space), 1 / 2 * ∑ k, DD (ee i k) f (sl i 0 (x, y)) * DD (ee i k) f (sl i 0 (x, y)) + 32 * (f (sl i 0 (x, y)) * f (sl i 0 (x, y))) - 24 * (f (sl i 0 (x, y)) * (f (sl i 0 (x, y)) / ‖sl i 0 (x, y) i‖))) + ∑ i_1, Hy.la i_1 * (ctr i (ph i_1) f y * ctr i (ph i_1) f y)
    obtain ⟨a,b⟩ := slice h i 0 y
    --> hb : ⇑b✝ = Subtype.val;  he : ∀ (a : Fin 5), b✝ (e a) = ph a
    --> hv : HasSum (fun u => ↑(l6 fun i => Function.partialInv e (u i)) / 100 * ⟪tL (pd (⇑b✝ ∘ u)), tL f2⟫ ^ 2) v
    --> hd : HasSum (fun u => (⟪tL (pd (⇑b✝ ∘ u)), tL f⟫ - ⟪tL (pd (⇑b✝ ∘ u)), tL f2⟫) ^ 2) ⟪tL f - tL f2, tL f - tL f2⟫
    --> a : Nice fun z => f (sl i 0 (z, y))
    --> b : ∀ (k : Fin 3) (z : Space), DD (e3 k) (fun z => f (sl i 0 (z, y))) z = DD (ee i k) f (sl i 0 (z, y))
    have := Hy.gap a
    --> this : 0 ≤ (∫ (x : Space), (∑ k, DD (e3 k) (fun z => f (sl i 0 (z, y))) x * DD (e3 k) (fun z => f (sl i 0 (z, y))) x) / 2 + 32 * (f (sl i 0 (x, y)) * f (sl i 0 (x, y))) - 24 * (f (sl i 0 (x, y)) * f (sl i 0 (x, y)) / ‖x‖)) + ∑ a, Hy.la a * (∫ (x : Space), ↑↑(ph a) x * f (sl i 0 (x, y))) ^ 2
    simp only [b] at this; simpa [sl,mul_div_assoc,ctr,sq,inv_mul_eq_div] using this)
  --> B : ∀ (i : Fin 4), 0 ≤ 1 / 2 * ∑ k, ⟪tL (DD (ee i k) f), tL (DD (ee i k) f)⟫ + 32 * ⟪tL f, tL f⟫ - 24 * ⟪tL f, tL fun x => f x / ‖x i‖⟫ + ∑ i_1, Hy.la i_1 * ⟪tL (ctr i (ph i_1) f), tL (ctr i (ph i_1) f)⟫
  have B := sum_nonneg (s := univ) fun i _ => B i
  --> B : 0 ≤ ∑ i, (… + …)
  rw [sum_add_distrib,C] at B
  --> B : 0 ≤ ⟪tL f, tL (Tk f)⟫ + 128 * ⟪tL f, tL f⟫ - 24 * ⟪tL f, tL (Vn f)⟫ + ∑ x, ∑ i, Hy.la i * ⟪tL (ctr x (ph i) f), tL (ctr x (ph i) f)⟫
  unfold H0; rw [tL_sub h.tk (h.vn.cmul _),tL_cmul h.vn,inner_sub_right,real_inner_smul_right]; /-> ⊢ -456 * ⟪tL f, tL f⟫ ≤ ⟪tL f, tL (Tk f)⟫ - 24 * ⟪tL f, tL (Vn f)⟫ + ⟪tL f2, tL (Ve f2)⟫ + 300 * ⟪tL f - tL f2, tL f - tL f2⟫ -/ linarith
def Cond {V : Type} [NormedAddCommGroup V] [InnerProductSpace ℝ V] (G : ℝ) (f k g v : V) := ⟪f,k⟫ < G*⟪f,f⟫ ∧ ⟪k+v,k+v⟫ ≤ (G+8)*(⟪f,k⟫+2*⟪f,v⟫-⟪g,v⟫-300*(⟪f,f⟫-2*⟪f,g⟫+⟪g,g⟫))
def Good (E : ℝ) (p : (Fin 3 → Bool) → ℝ) := ∃ f g, St p f ∧ St p g ∧ Cond (-464-E) (tL f) (tL (Kk E f)) (tL g) (tL (Ve g))
lemma Good.rot {E p} (h : Good E p) (t : Equiv.Perm (Fin 3)) : Good E fun s => p (s ∘ t) := by
  obtain ⟨f,g,a,b,c⟩ := h
  --> f g : X 4 → ℝ;  a : St p f;  b : St p g;  c : Cond (-464 - E) (tL f) (tL (Kk E f)) (tL g) (tL (Ve g))
  have S {f} (a : St p f) : St (fun s => p (s ∘ t)) fun x => f (tr 1 t (fun _ => false) x) :=
    ⟨a.n.tr _ _ _,fun q x => a.a q (tr 1 t _ x),fun s x => by rw [← a.p]; /-> a✝ : St p f✝;  c : Cond (-464 - E) (tL f✝) (tL (Kk E f✝)) (tL g) (tL (Ve g));  s : Fin 3 → Bool;  x : X 4  ⊢ f ((tr 1 t fun x => false) ((tr 1 1 s) x)) = f ((tr 1 1 (s ∘ ⇑t)) ((tr 1 t fun x => false) x)) -/ congr 1⟩
  --> S : ∀ {f : X 4 → ℝ}, St p f → St (fun s => p (s ∘ ⇑t)) fun x => f ((tr 1 t fun x => false) x)
  refine ⟨_,_,S a,S b,?_⟩
  --> ⊢ Cond (-464 - E) (tL fun x => f ((tr 1 t fun x => false) x)) (tL (Kk E fun x => f ((tr 1 t fun x => false) x))) (tL fun x => g ((tr 1 t fun x => false) x)) (tL (Ve fun x => g ((tr 1 t fun x => false) x)))
  rw [funext ((opK E).tr f _ _ _),funext (opE.tr g _ _ _)]
  --> ⊢ Cond (-464 - E) … (tL fun x => Kk E f ((tr 1 t fun x => false) x)) … (tL fun x => Ve g ((tr 1 t fun x => false) x))
  have m {f g : X 4 → ℝ} (a : Sq f) (b : Sq g) := tL_mp a b (mp_tr (n := 4) 1 t fun _ => false)
  --> m : ∀ {f g : X 4 → ℝ}, Sq f → Sq g → ⟪tL fun x => f ((tr 1 t fun x => false) x), tL fun x => g ((tr 1 t fun x => false) x)⟫ = ⟪tL f, tL g⟫
  simpa only [Cond,inner_add_left,inner_add_right,m a.n.sq a.n.sq,m a.n.sq b.n.sq,m b.n.sq b.n.sq,m a.n.sq (a.n.kk E),m a.n.sq b.n.ve,m b.n.sq b.n.ve,m b.n.ve b.n.ve,m b.n.ve (a.n.kk E),m (a.n.kk E) b.n.ve,m (a.n.kk E) (a.n.kk E)] using c
def pP (s : Fin 3 → Bool) := sg (s 0)*sg (s 1)
def pS (s : Fin 3 → Bool) := sg (s 0)*sg (s 1)*sg (s 2)
lemma lower {E} (hE : E < -464) (h1 : Good E pP) (h2 : Good E pS) {u : X 4 → ℝ} (h : Nice u) (s : As u) : 0 ≤ ⟪tL u,tL (Kk E u)⟫+⟪tL u,tL (Ve u)⟫ := by
  let p : Fin 4 → (Fin 3 → Bool) → ℝ := ![pP,fun s => sg (s 2)*sg (s 1),fun s => sg (s 0)*sg (s 2),pS]
  have this (a) : Good E (p a) := by fin_cases a; /-> ⊢ Good E (p ((fun i => i) ⟨0, ⋯⟩)) -/ exacts [h1,h1.rot (Equiv.swap 0 2),h1.rot (Equiv.swap 1 2),h2]
  choose f g F G C using this
  --> f g : Fin 4 → X 4 → ℝ;  F : ∀ (a : Fin 4), St (p a) (f a);  G : ∀ (a : Fin 4), St (p a) (g a)
  --> C : ∀ (a : Fin 4), Cond (-464 - E) (tL (f a)) (tL (Kk E (f a))) (tL (g a)) (tL (Ve (g a)))
  have ne (a b) (e : a ≠ b) : ∃ k : Fin 3, p a (· = k)*p b (· = k) = -1 := by
    fin_cases a <;> fin_cases b <;> simp [p,pP,pS,sg,Fin.exists_fin_succ] at e ⊢
  let M (c : Fin 4 → ℝ) (f : Fin 4 → X 4 → ℝ) (x) := ∑ a, c a*f a x
  have MN (c) {f : Fin 4 → X 4 → ℝ} (F : ∀ a, St (p a) (f a)) : Nice (M c f) := Nice.sum _ fun a => (F a).n.cmul _
  have MA (c) : As (M c f) := fun q x => by simp only [M,(F _).a q x,mul_sum,mul_left_comm]
  have MT (c) {f : Fin 4 → X 4 → ℝ} (F : ∀ a, St (p a) (f a)) {O} (o : Op O) : tL (O (M c f)) = ∑ a, c a•tL (O (f a)) := by
    rw [funext (o.sum _ fun a _ => (F a).n.cmul _)]; simp only [o.cmul]
    --> ⊢ (tL fun x => ∑ x_1, c x_1 * O (f x_1) x) = ∑ a, c a • tL (O (f a))
    rw [tL_sum _ fun a _ => (o.sq (F a).n).cmul _]; /-> ⊢ (∑ i, tL fun x => c i * O (f i) x) = ∑ a, c a • tL (O (f a)) -/ simp only [tL_cmul (o.sq (F _).n)]
  have D (c) {f g : Fin 4 → X 4 → ℝ} (F : ∀ a, St (p a) (f a)) (G : ∀ a, St (p a) (g a)) {O O'} (o : Op O) (o' : Op O') : ⟪tL (O (M c f)),tL (O' (M c g))⟫ = ∑ a, c a^2*⟪tL (O (f a)),tL (O' (g a))⟫ := by
    rw [MT c F o,MT c G o',sum_inner]; refine sum_congr rfl fun a _ => ?_
    --> a : Fin 4;  x✝ : a ∈ univ
    --> ⊢ ⟪c a • tL (O (f a)), ∑ a, c a • tL (O' (g a))⟫ = c a ^ 2 * ⟪tL (O (f a)), tL (O' (g a))⟫
    simp only [inner_sum,real_inner_smul_left,real_inner_smul_right]
    --> ⊢ ∑ x, c x * (c a * ⟪tL (O (f a)), tL (O' (g x))⟫) = c a ^ 2 * ⟪tL (O (f a)), tL (O' (g a))⟫
    rw [Fintype.sum_eq_single a]; /-> ⊢ c a * (c a * ⟪tL (O (f a)), tL (O' (g a))⟫) = c a ^ 2 * ⟪tL (O (f a)), tL (O' (g a))⟫ -/ ring
    --> ⊢ ∀ (x : Fin 4), x ≠ a → c x * (c a * ⟪tL (O (f a)), tL (O' (g x))⟫) = 0
    intro b e; obtain ⟨k,hk⟩ := ne a b e.symm
    --> b : Fin 4;  e : b ≠ a;  k : Fin 3
    --> hk : ((p a fun x => decide (x = k)) * p b fun x => decide (x = k)) = -1
    --> ⊢ c b * (c a * ⟪tL (O (f a)), tL (O' (g b))⟫) = 0
    have i := (o.sq (F a).n).hi (o'.sq (G b).n)
    --> i : HI (fun x => O (f a) x * O' (g b) x) ⟪tL (O (f a)), tL (O' (g b))⟫
    have := (i.mp (mp_tr 1 1 (· = k))).eq (i.cmul (-1)) fun x => by rw [o.par (F a).p,o'.par (G b).p,← hk]; /-> x : X 4  ⊢ (p a fun x => decide (x = k)) * O (f a) x * ((p b fun x => decide (x = k)) * O' (g b) x) = ((p a fun x => decide (x = k)) * p b fun x => decide (x = k)) * (O (f a) x * O' (g b) x) -/ ring
    --> this : ⟪tL (O (f a)), tL (O' (g b))⟫ = -1 * ⟪tL (O (f a)), tL (O' (g b))⟫
    linear_combination c a*c b/2*this
  let l : Hs (X 4) →ₗ[ℝ] Fin 4 → ℝ := LinearMap.pi fun k => innerₗ _ (tL (pd (Hy.ph ∘ al k)))
  have P {u} (h : Nice u) (s : As u) (z : l (tL u) = 0) : (-464-E)*⟪tL u,tL u⟫ ≤ ⟪tL u,tL (Kk E u)⟫ := by
    rw [tK h,inner_sub_right,real_inner_smul_right]; /-> ⊢ (-464 - E) * ⟪tL u, tL u⟫ ≤ ⟪tL u, tL (H0 u)⟫ - E * ⟪tL u, tL u⟫ -/ linarith [gap4 h s (congrFun z)]
  have k := opK (n := 4) E
  --> k : Op (Kk E)
  obtain ⟨c,hc⟩ := fdim (l (tL u)) (l ∘ₗ Fintype.linearCombination ℝ fun a => tL (f a)) fun c z => by
    --> c : Fin 4 → ℝ;  z : (l ∘ₗ Fintype.linearCombination ℝ fun a => tL (f a)) c = 0  ⊢ c = 0
    have := P (MN c F) (MA c) (by rw [MT c F op1]; /-> ⊢ l (∑ a, c a • tL (f a)) = 0 -/ exact z)
    --> this : (-464 - E) * ⟪tL (M c f), tL (M c f)⟫ ≤ ⟪tL (M c f), tL (Kk E (M c f))⟫
    rw [D c F F op1 op1,D c F F op1 k,mul_sum] at this
    --> this : ∑ i, (-464 - E) * (c i ^ 2 * ⟪tL (f i), tL (f i)⟫) ≤ ∑ a, c a ^ 2 * ⟪tL (f a), tL (Kk E (f a))⟫
    simp only [mul_left_comm (-464-E)] at this
    --> this : ∑ x, c x ^ 2 * ((-464 - E) * ⟪tL (f x), tL (f x)⟫) ≤ ∑ a, c a ^ 2 * ⟪tL (f a), tL (Kk E (f a))⟫
    ext a; by_contra n
    --> a : Fin 4;  n : ¬c a = 0 a  ⊢ False
    exact this.not_gt (sum_lt_sum (fun b _ => mul_le_mul_of_nonneg_left (C b).1.le (sq_nonneg _)) ⟨a,mem_univ _,mul_lt_mul_of_pos_left (C a).1 (sq_pos_iff.2 n)⟩)
  --> c : Fin 4 → ℝ;  hc : (l ∘ₗ Fintype.linearCombination ℝ fun a => tL (f a)) c = l (tL u)
  have MG : As (M c g) := fun q x => by simp only [M,(G _).a q x,mul_sum,mul_left_comm]
  have a := gap8 (h.sub (MN c F)) (fun q x => by simp only [s q x,MA c q x]; ring) (h.sub (MN c G)) (fun q x => by simp only [s q x,MG q x]; ring) (congrFun (show l (tL fun x => u x-M c f x) = 0 by rw [op1.ts h (MN c F),map_sub,← hc,MT c F op1]; /-> ⊢ (l ∘ₗ Fintype.linearCombination ℝ fun a => tL (f a)) c - l (∑ a, c a • tL (f a)) = 0 -/ exact sub_self _))
  --> a : -456 * ⟪tL fun x => u x - M c f x, tL fun x => u x - M c f x⟫ ≤ ⟪tL fun x => u x - M c f x, tL (H0 fun x => u x - M c f x)⟫ + ⟪tL fun x => u x - M c g x, tL (Ve fun x => u x - M c g x)⟫ + 300 * ⟪(tL fun x => u x - M c f x) - tL fun x => u x - M c g x, (tL fun x => u x - M c f x) - tL fun x => u x - M c g x⟫
  rw [← eq_sub_iff_add_eq.1 (tK (h.sub (MN c F)) E),op1.ts h (MN c F),k.ts h (MN c F),op1.ts h (MN c G),opE.ts h (MN c G),sub_sub_sub_cancel_left,show (-456:ℝ) = -464-E+8+E by ring] at a
  --> a : (-464 - E + 8 + E) * ⟪tL u - tL (M c f), tL u - tL (M c f)⟫ ≤ ⟪tL u - tL (M c f), tL (Kk E u) - tL (Kk E (M c f)) + E • (tL u - tL (M c f))⟫ + ⟪tL u - tL (M c g), tL (Ve u) - tL (Ve (M c g))⟫ + 300 * ⟪tL (M c g) - tL (M c f), tL (M c g) - tL (M c f)⟫
  have d := sum_le_sum (s := univ) fun a _ => mul_le_mul_of_nonneg_left (C a).2 (sq_nonneg (c a))
  --> d : ∑ i, c i ^ 2 * ⟪tL (Kk E (f i)) + tL (Ve (g i)), tL (Kk E (f i)) + tL (Ve (g i))⟫ ≤ ∑ i, c i ^ 2 * ((-464 - E + 8) * (⟪tL (f i), tL (Kk E (f i))⟫ + 2 * ⟪tL (f i), tL (Ve (g i))⟫ - ⟪tL (g i), tL (Ve (g i))⟫ - 300 * (⟪tL (f i), tL (f i)⟫ - 2 * ⟪tL (f i), tL (g i)⟫ + ⟪tL (g i), tL (g i)⟫)))
  simp only [mul_left_comm _ (-464-E+8),← mul_sum] at d
  --> d : … ≤ (-464 - E + 8) * ∑ i, c i ^ 2 * …
  have g0 : 0 < -464-E+8 := by linarith
  generalize -464-E+8 = γ at a d g0
  --> γ : ℝ
  --> a : (γ + E) * ⟪tL u - tL (M c f), tL u - tL (M c f)⟫ ≤ ⟪tL u - tL (M c f), tL (Kk E u) - tL (Kk E (M c f)) + E • (tL u - tL (M c f))⟫ + ⟪tL u - tL (M c g), tL (Ve u) - tL (Ve (M c g))⟫ + 300 * ⟪tL (M c g) - tL (M c f), tL (M c g) - tL (M c f)⟫
  --> d : ∑ i, c i ^ 2 * ⟪tL (Kk E (f i)) + tL (Ve (g i)), tL (Kk E (f i)) + tL (Ve (g i))⟫ ≤ γ * ∑ i, c i ^ 2 * (⟪tL (f i), tL (Kk E (f i))⟫ + 2 * ⟪tL (f i), tL (Ve (g i))⟫ - ⟪tL (g i), tL (Ve (g i))⟫ - 300 * (⟪tL (f i), tL (f i)⟫ - 2 * ⟪tL (f i), tL (g i)⟫ + ⟪tL (g i), tL (g i)⟫))
  --> g0 : 0 < γ
  simp only [inner_add_left,inner_add_right,mul_add,mul_sub,mul_left_comm (_^2) (2:ℝ),mul_left_comm (_^2) (300:ℝ),sum_add_distrib,sum_sub_distrib,← mul_sum] at d
  rw [← D c F F k k,← D c F G k opE,← D c G F opE k,← D c G G opE opE,← D c F F op1 k,← D c F G op1 opE,← D c G G op1 opE,← D c F F op1 op1,← D c F G op1 op1,← D c G G op1 op1] at d
  --> d : ⟪tL (Kk E (M c f)), tL (Kk E (M c f))⟫ + ⟪tL (Ve (M c g)), tL (Kk E (M c f))⟫ + (⟪tL (Kk E (M c f)), tL (Ve (M c g))⟫ + ⟪tL (Ve (M c g)), tL (Ve (M c g))⟫) ≤ γ * ⟪tL (M c f), tL (Kk E (M c f))⟫ + γ * (2 * ⟪tL (M c f), tL (Ve (M c g))⟫) - γ * ⟪tL (M c g), tL (Ve (M c g))⟫ - (γ * (300 * ⟪tL (M c f), tL (M c f)⟫) - γ * (300 * (2 * ⟪tL (M c f), tL (M c g)⟫)) + γ * (300 * ⟪tL (M c g), tL (M c g)⟫))
  have e := real_inner_self_nonneg (x := γ•(tL u-tL (M c f))+(tL (Kk E (M c f))+tL (Ve (M c g))))
  --> e : 0 ≤ ⟪γ • (tL u - tL (M c f)) + (tL (Kk E (M c f)) + tL (Ve (M c g))), γ • (tL u - tL (M c f)) + (tL (Kk E (M c f)) + tL (Ve (M c g)))⟫
  rw [real_inner_add_add_self] at e
  --> e : 0 ≤ ⟪γ • (tL u - tL (M c f)), γ • (tL u - tL (M c f))⟫ + 2 * ⟪γ • (tL u - tL (M c f)), tL (Kk E (M c f)) + tL (Ve (M c g))⟫ + ⟪tL (Kk E (M c f)) + tL (Ve (M c g)), tL (Kk E (M c f)) + tL (Ve (M c g))⟫
  simp only [inner_add_left,inner_add_right,inner_sub_left,inner_sub_right,real_inner_smul_left,real_inner_smul_right,k.sym (MN c F) h,opE.sym (MN c G) h,real_inner_comm (tL (M c f)) (tL (M c g))] at a e
  --> e : 0 ≤ γ * (γ * (⟪tL u, tL u⟫ - ⟪tL (M c f), tL u⟫) - γ * (⟪tL u, tL (M c f)⟫ - ⟪tL (M c f), tL (M c f)⟫)) + 2 * (γ * (⟪tL u, tL (Kk E (M c f))⟫ - ⟪tL (M c f), tL (Kk E (M c f))⟫) + γ * (⟪tL u, tL (Ve (M c g))⟫ - ⟪tL (M c f), tL (Ve (M c g))⟫)) + (⟪tL (Kk E (M c f)), tL (Kk E (M c f))⟫ + ⟪tL (Ve (M c g)), tL (Kk E (M c f))⟫ + (⟪tL (Kk E (M c f)), tL (Ve (M c g))⟫ + ⟪tL (Ve (M c g)), tL (Ve (M c g))⟫))
  apply le_of_mul_le_mul_left _ g0
  --> ⊢ γ * 0 ≤ γ * (⟪tL u, tL (Kk E u)⟫ + ⟪tL u, tL (Ve u)⟫)
  linear_combination γ*a+d+e
def Up (E : ℝ) := ∃ f : X 4 → ℝ, Nice f ∧ As f ∧ ⟪tL f,tL (Kk E f)⟫+⟪tL f,tL (Ve f)⟫ < 0
lemma both {E U} (hE : E < -464) (h1 : Good E pP) (h2 : Good E pS) (h3 : Up U) : Claim E ∧ ¬Claim U := by
  obtain ⟨f,a,b,c⟩ := h3
  --> f : X 4 → ℝ;  a : Nice f;  b : As f;  c : ⟪tL f, tL (Kk U f)⟫ + ⟪tL f, tL (Ve f)⟫ < 0
  obtain ⟨g,a,b⟩ := upper a b c
  --> g : (Fin 4 → Space) → ℝ;  a : Sy.IsState g;  b : Sy.energy g < U
  have : ∀ y ∈ Sy.energy '' {f | Sy.IsState f}, E ≤ y := by
    rintro _ ⟨f,⟨a,b,c,d⟩,rfl⟩
    --> a✝¹ : Nice f✝;  b✝¹ : As f✝;  c✝ : ⟪tL f✝, tL (Kk U f✝)⟫ + ⟪tL f✝, tL (Ve f✝)⟫ < 0
    --> f : (Fin 4 → Space) → ℝ;  a : ContDiff ℝ (↑⊤) f;  b : HasCompactSupport f;  c : Sy.Allowed f
    --> d : ∫ (x : Fin 4 → Space), f x ^ 2 = 1  ⊢ E ≤ Sy.energy f
    have n := nice_cs a b
    --> n : Nice f
    simp only [sq] at d
    --> d : ∫ (x : Fin 4 → Space), f x * f x = 1
    rw [Particles.energy,(hEn n E).2,tL_in n.sq n.sq,d]; /-> ⊢ E ≤ ⟪tL f, tL (Kk E f)⟫ + ⟪tL f, tL (Ve f)⟫ + E * 1 -/ linarith [lower hE h1 h2 n (as_iff.2 c)]
  exact ⟨le_csInf ⟨_,g,a,rfl⟩ this,not_le.2 ((csInf_le ⟨E,this⟩ ⟨g,a,rfl⟩).trans_lt b)⟩
end
end
section

section
variable {n : ℕ}
abbrev Mt (n : ℕ) := Matrix (Fin n) (Fin n) ℝ
variable {A : Mt n}
def q1 (A : Mt n) (y : Fin n → ℝ) := y ⬝ᵥ A *ᵥ y
def cl (k : Fin 3) (x : X n) : Fin n → ℝ := fun i => x i k
def qf (A : Mt n) (x : X n) := ∑ k, q1 A (cl k x)
def gs (A : Mt n) (x : X n) := Real.exp (-qf A x)
lemma pdT (h : A.PosDef) : Aᵀ = A := by simpa using h.1.eq
lemma bsym (h : A.PosDef) (u v) : u ⬝ᵥ A *ᵥ v = v ⬝ᵥ A *ᵥ u := by rw [Matrix.dotProduct_mulVec,← Matrix.mulVec_transpose,pdT h,dotProduct_comm]
lemma q1_ex (h : A.PosDef) (y v) (t : ℝ) : q1 A (y+t•v) = q1 A y+t*(2*(v ⬝ᵥ A *ᵥ y))+t^2*q1 A v := by
  simp [q1,Matrix.mulVec_add,Matrix.mulVec_smul,bsym h y v]; /-> ⊢ y ⬝ᵥ A *ᵥ y + t * v ⬝ᵥ A *ᵥ y + t * (v ⬝ᵥ A *ᵥ y + t * v ⬝ᵥ A *ᵥ v) = y ⬝ᵥ A *ᵥ y + t * (2 * v ⬝ᵥ A *ᵥ y) + t ^ 2 * v ⬝ᵥ A *ᵥ v -/ ring
lemma q1_pos (h : A.PosDef) (y) (e : y ≠ 0) : 0 < q1 A y := h.dotProduct_mulVec_pos e
def bl (A : Mt n) (v : Fin n → ℝ) : (Fin n → ℝ) →ₗ[ℝ] ℝ := ⟨⟨fun y => 2*(v ⬝ᵥ A *ᵥ y),by simp [Matrix.mulVec_add,mul_add]⟩,by simp [Matrix.mulVec_smul,mul_left_comm]⟩
lemma nice_g1 (h : A.PosDef) : Nice fun y => Real.exp (-q1 A y) := nice_gs _ (bl A) (by unfold q1 Matrix.mulVec dotProduct; fun_prop) (q1_ex h) (q1_pos h)
def clL : X n ≃ₗ[ℝ] (Fin 3 → Fin n → ℝ) := ⟨⟨⟨fun x k => cl k x,fun _ _ => rfl⟩,fun _ _ => rfl⟩,fun y i => WithLp.toLp 2 fun k => y k i,fun _ => rfl,fun _ => rfl⟩
lemma qf_ex (h : A.PosDef) (x v) (t : ℝ) : qf A (x+t•v) = qf A x+t*(∑ k, 2*(cl k v ⬝ᵥ A *ᵥ cl k x))+t^2*qf A v := by
  simp only [qf,mul_sum,← sum_add_distrib]; /-> ⊢ ∑ k, q1 A (cl k (x + t • v)) = ∑ x_1, (q1 A (cl x_1 x) + t * (2 * cl x_1 v ⬝ᵥ A *ᵥ cl x_1 x) + t ^ 2 * q1 A (cl x_1 v)) -/ exact sum_congr rfl fun k _ => q1_ex h _ _ t
lemma nice_g (h : A.PosDef) : Nice (gs A) := nice_gs _ (fun v => ∑ k, bl A (cl k v) ∘ₗ .proj k ∘ₗ clL.toLinearMap) (by unfold qf q1 Matrix.mulVec dotProduct cl; fun_prop) (fun x v t => by rw [qf_ex h,LinearMap.sum_apply]; rfl) fun x hx => by
  --> ⊢ 0 < qf A x
  obtain ⟨k,hk⟩ := Function.ne_iff.1 (clL.map_ne_zero_iff.2 hx)
  --> k : Fin 3;  hk : clL x k ≠ 0 k
  exact sum_pos' (fun _ _ => h.posSemidef.dotProduct_mulVec_nonneg _) ⟨k,mem_univ _,q1_pos h _ hk⟩
lemma gs_add (A B : Mt n) (x) : gs (A+B) x = gs A x*gs B x := by simp [gs,qf,q1,Matrix.add_mulVec,sum_add_distrib,Real.exp_add,mul_comm]
def sp := √Real.pi
lemma sp0 : 0 < sp := by unfold sp; positivity
lemma std1 : ∫ y : Fin n → ℝ, Real.exp (-q1 1 y) = sp^n := by
  simp only [q1,Matrix.one_mulVec,dotProduct,← sum_neg_distrib,Real.exp_sum]
  --> ⊢ ∫ (y : Fin n → ℝ), ∏ x, Real.exp (-(y x * y x)) = sp ^ n
  rw [integral_fintype_prod_volume_eq_prod fun _ (t : ℝ) => Real.exp (-(t*t))]
  --> ⊢ ∏ i, ∫ (x : ℝ), Real.exp (-(x * x)) = sp ^ n
  have := integral_gaussian 1; simp [sq] at this; /-> this : ∫ (x : ℝ), Real.exp (-(x * x)) = √Real.pi -/ simp [this,sp]
def Mo (A : Mt n) (h : (Fin n → ℝ) → ℝ) (m : ℝ) := HI (fun y => h y*Real.exp (-q1 A y)) (m*(sp^n/√A.det))
open scoped MatrixOrder in
lemma mo0 (h : A.PosDef) : Mo A (fun _ => 1) 1 := by
  refine ⟨((nice_g1 h).cmul 1).int,?_⟩
  --> ⊢ ∫ (x : Fin n → ℝ), (fun y => (fun x => 1) y * Real.exp (-q1 A y)) x = 1 * (sp ^ n / √(Matrix.det A))
  have d := h.det_pos.ne'
  --> d : Matrix.det A ≠ 0
  obtain ⟨B,rfl⟩ := CStarAlgebra.nonneg_iff_eq_star_mul_self.1 h.posSemidef.nonneg
  --> B : Matrix (Fin n) (Fin n) ℝ;  h : (star B * B).PosDef;  d : (star B * B).det ≠ 0
  --> ⊢ ∫ (x : Fin n → ℝ), (fun y => (fun x => 1) y * Real.exp (-q1 (star B * B) y)) x = 1 * (sp ^ n / √(star B * B).det)
  rw [show star B = Bᵀ from rfl] at d ⊢
  --> d : (Bᵀ * B).det ≠ 0
  --> ⊢ ∫ (x : Fin n → ℝ), (fun y => (fun x => 1) y * Real.exp (-q1 (Bᵀ * B) y)) x = 1 * (sp ^ n / √(Bᵀ * B).det)
  have := integral_map (μ := volume) (Matrix.toLin' B).continuous_of_finiteDimensional.aemeasurable (nice_g1 (Matrix.PosDef.one (n := Fin n))).ct.aestronglyMeasurable
  --> this : ∫ (y : Fin n → ℝ), Real.exp (-q1 1 y) ∂Measure.map (⇑(Matrix.toLin' B)) volume = ∫ (x : Fin n → ℝ), Real.exp (-q1 1 ((Matrix.toLin' B) x))
  rw [Measure.map_linearMap_addHaar_eq_smul_addHaar _ (by simpa using d),integral_smul_measure,std1] at this
  --> this : (ENNReal.ofReal |(LinearMap.det (Matrix.toLin' B))⁻¹|).toReal • sp ^ n = …
  have e (y) : q1 (Bᵀ*B) y = q1 1 (B *ᵥ y) := by rw [q1,← Matrix.mulVec_mulVec,Matrix.dotProduct_mulVec,Matrix.vecMul_transpose,q1,Matrix.one_mulVec]
  simpa [e,Real.sqrt_mul_self_eq_abs,div_eq_inv_mul] using this.symm
lemma stein (h : A.PosDef) (i) : DD (A⁻¹ i) (fun y => Real.exp (-q1 A y)) = fun y => -(2*y i)*Real.exp (-q1 A y) := by
  ext y; rw [DD_gs _ y _ _ _ (q1_ex h y _)]; congr 3
  --> y : Fin n → ℝ  ⊢ A⁻¹ i ⬝ᵥ A *ᵥ y = y i
  show (A⁻¹ *ᵥ A *ᵥ y) i = _
  --> ⊢ (A⁻¹ *ᵥ A *ᵥ y) i = y i
  rw [Matrix.mulVec_mulVec,Matrix.nonsing_inv_mul _ h.det_pos.ne'.isUnit,Matrix.one_mulVec]
lemma mo1 (h : A.PosDef) (i) : Mo A (fun y => y i) 0 :=
  (HI.cmul ⟨((nice_g1 h).d (A⁻¹ i)).int,(nice_g1 h).i0 _⟩ (-1/2)).cg (fun y => by rw [stein h]; ring) (by simp)
lemma inv_ap (A : Mt n) : A⁻¹ = A.det⁻¹•A.adjugate := by simp [Matrix.inv_def]
lemma mo2 (h : A.PosDef) (i j) : Mo A (fun y => y i*y j) (A.adjugate i j/A.det/2) := by
  have N := Po.lin (.proj j) _ (nice_g1 h)
  --> N : Nice fun x => (fun x => (ContinuousLinearMap.proj j) x) x * Real.exp (-q1 A x)
  exact ((HI.cmul ⟨(N.d (A⁻¹ i)).int,N.i0 _⟩ (-1/2)).add (HI.cmul (mo0 h) (A⁻¹ i j/2))).cg (fun y => by rw [DD_mul (ContinuousLinearMap.differentiable _) (nice_g1 h).df,DD_lin,stein h]; simp; ring) (by simp [inv_ap,div_eq_inv_mul])
lemma mp_cl : MeasurePreserving (clL (n := n)) := by
  let e := (clL (n := n)).toContinuousLinearEquiv
  have : (volume : Measure (Fin 3 → Fin n → ℝ)).IsAddHaarMeasure := Measure.pi.isAddHaarMeasure _
  have k := Measure.isAddLeftInvariant_eq_smul (volume.map e) volume
  --> k : Measure.map (⇑e) volume = (Measure.map (⇑e) volume).addHaarScalarFactor volume • volume
  generalize Measure.addHaarScalarFactor (volume.map e) volume = c at k
  --> c : NNReal;  k : Measure.map (⇑e) volume = c • volume
  have c1 := (nice_g1 (Matrix.PosDef.one (n := Fin n))).ct
  --> c1 : Continuous fun y => Real.exp (-q1 1 y)
  have := integral_map (μ := volume) e.continuous.aemeasurable (f := fun y => ∏ k, Real.exp (-q1 1 (y k))) (continuous_finsetProd _ fun k _ => c1.comp (continuous_apply k)).aestronglyMeasurable
  --> this : ∫ (y : Fin 3 → Fin n → ℝ), ∏ k, Real.exp (-q1 1 (y k)) ∂Measure.map (⇑e) volume = ∫ (x : X n), ∏ k, Real.exp (-q1 1 (e x k))
  have z (x) : ∏ k, Real.exp (-q1 1 (e x k)) = ∏ i, Real.exp (-q1 1 (x i)) := by simp only [q1,Matrix.one_mulVec,dotProduct,← sum_neg_distrib,Real.exp_sum]; /-> ⊢ ∏ x_1, ∏ x_2, Real.exp (-(e x x_1 x_2 * e x x_1 x_2)) = ∏ x_1, ∏ x_2, Real.exp (-((x x_1).ofLp x_2 * (x x_1).ofLp x_2)) -/ exact prod_comm
  simp only [z] at this
  --> this : … = ∫ (x : X n), ∏ x_1, Real.exp (-q1 1 (x x_1).ofLp)
  rw [k,integral_smul_nnreal_measure,integral_fintype_prod_volume_eq_prod fun _ y => Real.exp (-q1 1 y),integral_fintype_prod_volume_eq_prod fun _ (y : Space) => Real.exp (-q1 1 y.ofLp),((hi (nice_g1 Matrix.PosDef.one).int).mp (PiLp.volume_preserving_ofLp (Fin 3))).2] at this
  --> this : c • ∏ i, ∫ (x : Fin n → ℝ), Real.exp (-q1 1 x) = ∏ i, ∫ (x : Fin 3 → ℝ), Real.exp (-q1 1 x)
  simp [std1,NNReal.smul_def,pow_right_comm _ n,sp0.ne'] at this
  --> this : c = 1
  exact ⟨e.continuous.measurable,k.trans (by simp [this])⟩
lemma wick {a b c : (Fin n → ℝ) → ℝ} {p q r} (ha : Mo A a p) (hb : Mo A b q) (hc : Mo A c r) : HI (fun x => a (cl 0 x)*b (cl 1 x)*c (cl 2 x)*gs A x) (p*q*r*(sp^n/√A.det)^3) := by
  have h (k) : Mo A (![a,b,c] k) (![p,q,r] k) := by fin_cases k <;> assumption
  refine (HI.mp ⟨Integrable.fintype_prod fun k => (h k).1,(integral_fintype_prod_volume_eq_prod _).trans (prod_congr rfl fun k _ => (h k).2)⟩ mp_cl).cg (fun x => ?_) (by simp [Fin.prod_univ_three]; /-> ⊢ p * q * r * (sp ^ n / √(Matrix.det A)) ^ 3 = p * (sp ^ n / √(Matrix.det A)) * (q * (sp ^ n / √(Matrix.det A))) * (r * (sp ^ n / √(Matrix.det A))) -/ ring)
  --> x : X n
  --> ⊢ a (cl 0 x) * b (cl 1 x) * c (cl 2 x) * gs A x = ∏ i, ![a, b, c] i (clL x i) * Real.exp (-q1 A (clL x i))
  simp [Fin.prod_univ_three,gs,qf,Fin.sum_univ_three,Real.exp_add,show ∀ k, clL x k = cl k x from fun _ => rfl]; /-> ⊢ … * (Real.exp (-q1 A (cl 2 x)) * (Real.exp (-q1 A (cl 1 x)) * Real.exp (-q1 A (cl 0 x)))) = a (cl 0 x) * Real.exp (-q1 A (cl 0 x)) * (b (cl 1 x) * Real.exp (-q1 A (cl 1 x))) * (c (cl 2 x) * Real.exp (-q1 A (cl 2 x))) -/ ring
def rr (a : Fin n → ℝ) (x : X n) := ‖∑ i, a i•x i‖
lemma rr2 (a) (x : X n) : rr a x^2 = ∑ k, (∑ i, a i*x i k)^2 := by simp [rr,EuclideanSpace.norm_sq_eq]
def tl (A : Mt n) (t : ℝ) (a : Fin n → ℝ) : Mt n := A+t•Matrix.vecMulVec a a
lemma tl_pd (h : A.PosDef) {t} (p : 0 ≤ t) (a) : (tl A t a).PosDef := h.add_posSemidef ((Matrix.posSemidef_vecMulVec_self_star a).smul p)
lemma gs_tl (A : Mt n) (t a x) : gs (tl A t a) x = gs A x*Real.exp (-t*rr a x^2) := by
  rw [tl,gs_add,rr2,neg_mul]; congr 1; unfold gs; congr 2
  --> ⊢ qf (t • Matrix.vecMulVec a a) x = t * ∑ k, (∑ i, a i * (x i).ofLp k) ^ 2
  simp only [qf,q1,sq,dotProduct,Matrix.mulVec,sum_mul,mul_sum,cl,Matrix.smul_apply,Matrix.vecMulVec_apply,smul_eq_mul]
  --> ⊢ ∑ k, ∑ i, ∑ i_1, (x i).ofLp k * (t * (a i * a i_1) * (x i_1).ofLp k) = ∑ x_1, ∑ x_2, ∑ i, t * (a i * (x i).ofLp x_1 * (a x_2 * (x x_2).ofLp x_1))
  exact sum_congr rfl fun _ _ => sum_congr rfl fun _ _ => sum_congr rfl fun _ _ => by ring
lemma po_rr (a : Fin n → ℝ) : Po fun x => rr a x^2 := by simp only [rr2]; /-> ⊢ Po fun x => ∑ x_1, (∑ x_2, a x_2 * (x x_2).ofLp x_1) ^ 2 -/ exact .sum _ fun _ => (Po.sum _ fun _ => (Po.c _).mul (po_c _ _)).pow 2
@[fun_prop] lemma rr_ct (a : Fin n → ℝ) : Continuous (rr a) := by unfold rr; /-> ⊢ Continuous fun x => ‖∑ i, a i • x i‖ -/ fun_prop
lemma rr_ae {a : Fin n → ℝ} (h : a ≠ 0) : ∀ᵐ x, 0 < rr a x := by
  obtain ⟨i,h⟩ := Function.ne_iff.1 h
  --> i : Fin n;  h : a i ≠ 0 i
  refine measure_mono_null (fun x hx => ?_) (Measure.addHaar_submodule volume (LinearMap.ker (∑ i, a i•LinearMap.proj i : X n →ₗ[ℝ] Space)) fun e => h ?_)
  --> x : X n;  hx : x ∈ {x | (fun x => 0 < rr a x) x}ᶜ  ⊢ x ∈ ↑(∑ i, a i • LinearMap.proj i).ker
  · simpa [rr] using hx
  --> e : (∑ i, a i • LinearMap.proj i).ker = ⊤  ⊢ a i = 0 i
  simpa [ee_ap] using congrArg (fun x : Space => x 0) (LinearMap.congr_fun (LinearMap.ker_eq_top.1 e) (ee i 0))
variable {w : X n → ℝ} {a b : Fin n → ℝ}
lemma int_tl (i : Integrable w) {t : ℝ} (p : 0 ≤ t) (a) : Integrable fun x => w x*Real.exp (-t*rr a x^2) :=
  i.mul_bdd (c := 1) (by fun_prop) (.of_forall fun x => by simp; /-> ⊢ 0 ≤ t * rr a x ^ 2 -/ positivity)
lemma tQ (i : Integrable w) (j : Integrable fun x => w x*rr a x^2) {G : ℝ → ℝ} {d} (h : ∀ t, 0 ≤ t → ∫ x, w x*Real.exp (-t*rr a x^2) = G t) (k : HasDerivAt G d 0) : HI (fun x => w x*rr a x^2) (-d) := by
  refine ⟨j,tendsto_nhds_unique ?_ k.tendsto_slope_zero_right.neg⟩
  --> ⊢ Tendsto (fun x => -(x⁻¹ • (G (0 + x) - G 0))) (𝓝[>] 0) (𝓝 (∫ (x : X n), (fun x => w x * rr a x ^ 2) x))
  have m := i.1
  --> m : AEStronglyMeasurable w volume
  refine (tendsto_integral_filter_of_dominated_convergence (F := fun (t : ℝ) x => w x*(t⁻¹*(1-Real.exp (-t*rr a x^2)))) _ (.of_forall fun t => by fun_prop) ?_ j.norm (.of_forall fun x => Tendsto.const_mul _ ?_)).congr' ?_
  --> ⊢ ∀ᶠ (n_1 : ℝ) in 𝓝[>] 0, ∀ᵐ (a_1 : X n), ‖w a_1 * (n_1⁻¹ * (1 - Real.exp (-n_1 * rr a a_1 ^ 2)))‖ ≤ ‖w a_1 * rr a a_1 ^ 2‖
  · filter_upwards [self_mem_nhdsWithin] with t (p : 0 < t)
    --> t : ℝ;  p : 0 < t
    --> ⊢ ∀ᵐ (a_1 : X n), ‖w a_1 * (t⁻¹ * (1 - Real.exp (-t * rr a a_1 ^ 2)))‖ ≤ ‖w a_1 * rr a a_1 ^ 2‖
    refine .of_forall fun x => ?_
    --> x : X n  ⊢ ‖w x * (t⁻¹ * (1 - Real.exp (-t * rr a x ^ 2)))‖ ≤ ‖w x * rr a x ^ 2‖
    rw [norm_mul,norm_mul (w x)]; gcongr _*?_
    --> ⊢ ‖t⁻¹ * (1 - Real.exp (-t * rr a x ^ 2))‖ ≤ ‖rr a x ^ 2‖
    rw [Real.norm_of_nonneg (mul_nonneg (by positivity) (by simp; positivity)),Real.norm_of_nonneg (sq_nonneg _),inv_mul_le_iff₀ p]; /-> ⊢ 1 - Real.exp (-t * rr a x ^ 2) ≤ t * rr a x ^ 2 -/ linarith [Real.add_one_le_exp (-t*rr a x^2)]
  --> x : X n  ⊢ Tendsto (fun n_1 => n_1⁻¹ * (1 - Real.exp (-n_1 * rr a x ^ 2))) (𝓝[>] 0) (𝓝 (rr a x ^ 2))
  · simpa using (((hasDerivAt_neg' (0:ℝ)).mul_const (rr a x^2)).exp.const_sub 1).tendsto_slope_zero_right
  --> ⊢ (fun n_1 => ∫ (a_1 : X n), w a_1 * (n_1⁻¹ * (1 - Real.exp (-n_1 * rr a a_1 ^ 2)))) =ᶠ[𝓝[>] 0] fun x => -(x⁻¹ • (G (0 + x) - G 0))
  · filter_upwards [self_mem_nhdsWithin] with t (p : 0 < t)
    --> t : ℝ;  p : 0 < t
    --> ⊢ ∫ (a_1 : X n), w a_1 * (t⁻¹ * (1 - Real.exp (-t * rr a a_1 ^ 2))) = -(t⁻¹ • (G (0 + t) - G 0))
    exact ((((hi (int_tl i le_rfl a)).sub (hi (int_tl i p.le a))).cmul t⁻¹).cg (fun x => by simp; ring) (by rw [h _ le_rfl,h _ p.le]; simp; ring)).2
lemma tV (z : a ≠ 0) (i : Integrable w) (j : Integrable fun x => w x/rr a x) {s : ℝ} (s0 : 0 < s) {P p : ℝ → ℝ} (d : ∀ u, 0 ≤ u → u ≤ 1 → HasDerivAt P (p u) u)
    (h : ∀ u y : ℝ, 0 ≤ u → 0 < y → y^2 = 1-u^2 → ∫ x, w x*Real.exp (-(u^2/y^2/s)*rr a x^2) = p u*y^3) : HI (fun x => w x/rr a x) (2*(P 1-P 0)/(sp*√s)) := by
  have := sp0
  --> this : 0 < sp
  have g {r : ℝ} (p : 0 < r) : ∫ t in Set.Ioi 0, Real.exp (-(r^2/s)*t^2) = sp*√s/2/r := by
    rw [integral_gaussian_Ioi,Real.sqrt_div Real.pi_pos.le,Real.sqrt_div (sq_nonneg _),Real.sqrt_sq p.le,← sp]; /-> ⊢ sp / (r / √s) / 2 = sp * √s / 2 / r -/ field_simp
  have I : Integrable (Function.uncurry fun x (t : ℝ) => w x*Real.exp (-(rr a x^2/s)*t^2)) (volume.prod (volume.restrict (Set.Ioi 0))) := by
    refine (integrable_prod_iff (i.1.comp_fst.mul (Continuous.aestronglyMeasurable (by fun_prop)))).2 ⟨(rr_ae z).mono fun x p => ((integrable_exp_neg_mul_sq (b := rr a x^2/s) (by positivity)).const_mul (w x)).integrableOn,(j.norm.const_mul (sp*√s/2)).congr ((rr_ae z).mono fun x p => ?_)⟩
    --> d : ∀ (u : ℝ), 0 ≤ u → u ≤ 1 → HasDerivAt P (p✝ u) u
    --> h : ∀ (u y : ℝ), 0 ≤ u → 0 < y → y ^ 2 = 1 - u ^ 2 → … = p✝ u * y ^ 3;  x : X n;  p : 0 < rr a x
    --> ⊢ (fun x => sp * √s / 2 * ‖w x / rr a x‖) x = (fun x => ∫ (y : ℝ) in Set.Ioi 0, ‖((fun z => w z.1) * fun a_1 => Real.exp (-(rr a a_1.1 ^ 2 / s) * a_1.2 ^ 2)) (x, y)‖) x
    simp only [Pi.mul_apply,Function.uncurry,Real.norm_eq_abs,abs_mul,Real.abs_exp,integral_const_mul,g p,abs_div,abs_of_pos p]; /-> ⊢ sp * √s / 2 * (|w x| / rr a x) = |w x| * (sp * √s / 2 / rr a x) -/ ring
  have e := integral_integral_swap I
  --> e : ∫ (x : X n), ∫ (y : ℝ) in Set.Ioi 0, w x * Real.exp (-(rr a x ^ 2 / s) * y ^ 2) = ∫ (y : ℝ) in Set.Ioi 0, ∫ (x : X n), w x * Real.exp (-(rr a x ^ 2 / s) * y ^ 2)
  rw [integral_congr_ae (g := fun x => sp*√s/2*(w x/rr a x)) ((rr_ae z).mono fun x p => by simp only [integral_const_mul,g p]; ring),integral_const_mul,integral_Ioi_of_hasDerivAt_of_tendsto' (f := fun t => P (Real.sin (Real.arctan t))) (m := P 1) ?_ (by exact I.integral_prod_right) ?_] at e
  --> e : sp * √s / 2 * ∫ (a_1 : X n), w a_1 / rr a a_1 = P 1 - P (Real.sin (Real.arctan 0))
  · simp at e; /-> e : sp * √s / 2 * ∫ (a_1 : X n), w a_1 / rr a a_1 = P 1 - P 0 -/ exact ⟨j,by rw [← e]; /-> ⊢ ∫ (x : X n), (fun x => w x / rr a x) x = 2 * (sp * √s / 2 * ∫ (a_1 : X n), w a_1 / rr a a_1) / (sp * √s) -/ field_simp⟩
  --> e : sp * √s / 2 * ∫ (a_1 : X n), w a_1 / rr a a_1 = …
  --> ⊢ ∀ x ∈ Set.Ici 0, HasDerivAt (fun t => P (Real.sin (Real.arctan t))) (∫ (x_1 : X n), w x_1 * Real.exp (-(rr a x_1 ^ 2 / s) * x ^ 2)) x
  · intro t (t0 : 0 ≤ t)
    --> t : ℝ;  t0 : 0 ≤ t
    --> ⊢ HasDerivAt (fun t => P (Real.sin (Real.arctan t))) (∫ (x : X n), w x * Real.exp (-(rr a x ^ 2 / s) * t ^ 2)) t
    have u0 := Real.sin_arctan_nonneg.2 t0
    --> u0 : 0 ≤ Real.sin (Real.arctan t)
    refine ((d _ u0 (Real.sin_le_one _)).comp t (Real.hasDerivAt_arctan t).sin).congr_deriv ?_
    --> ⊢ p (Real.sin (Real.arctan t)) * (Real.cos (Real.arctan t) * (1 / (1 + t ^ 2))) = ∫ (x : X n), …
    have := h _ _ u0 (Real.cos_arctan_pos t) (Real.cos_sq' _)
    --> this : ∫ (x : X n), w x * Real.exp (-(Real.sin (Real.arctan t) ^ 2 / Real.cos (Real.arctan t) ^ 2 / s) * rr a x ^ 2) = p (Real.sin (Real.arctan t)) * Real.cos (Real.arctan t) ^ 3
    rw [← div_pow,← Real.tan_eq_sin_div_cos,Real.tan_arctan] at this
    --> this : ∫ (x : X n), w x * Real.exp (-(t ^ 2 / s) * rr a x ^ 2) = …
    rw [← Real.cos_sq_arctan,← pow_succ',← this]; congr 1; ext x; /-> x : X n  ⊢ w x * Real.exp (-(t ^ 2 / s) * rr a x ^ 2) = w x * Real.exp (-(rr a x ^ 2 / s) * t ^ 2) -/ ring_nf
  --> e : sp * √s / 2 * ∫ (a_1 : X n), w a_1 / rr a a_1 = …
  --> ⊢ Tendsto (fun t => P (Real.sin (Real.arctan t))) atTop (𝓝 (P 1))
  · exact (d 1 zero_le_one le_rfl).continuousAt.tendsto.comp ((Real.continuous_sin.tendsto' _ _ Real.sin_pi_div_two).comp (Real.tendsto_arctan_atTop.mono_right nhdsWithin_le_nhds))
def T7 (w : X n → ℝ) (a : Fin n → ℝ) (s c0 c1 c2 : ℝ) := ∀ t, 0 ≤ t → ∫ x, w x*Real.exp (-(t/s)*rr a x^2) = (c0+c1*t+c2*t^2)/√(1+t)^7
variable {s c0 c1 c2 : ℝ}
lemma T7.z (h : T7 w a s c0 c1 c2) (i : Integrable w) : HI w c0 := ⟨i,by simpa using h 0 le_rfl⟩
lemma T7.q (h : T7 w a s c0 c1 c2) (s0 : 0 < s) (i : Integrable w) (j : Integrable fun x => w x*rr a x^2) : HI (fun x => w x*rr a x^2) (s*(7/2*c0-c1)) := by
  have d := (hasDerivAt_id' (0:ℝ)).mul_const s
  --> d : HasDerivAt (fun y => y * s) (1 * s) 0
  exact (tQ i j (fun t p => by rw [← h (t*s) (by positivity),mul_div_cancel_right₀ _ s0.ne']) ((((d.const_mul c1).const_add c0).fun_add ((d.fun_pow 2).const_mul c2)).fun_div (((d.const_add 1).sqrt (by simp)).fun_pow 7) (by simp))).cg (fun _ => rfl) (by simp; /-> ⊢ s * (7 / 2 * c0 - c1) = c0 * (7 * (s / 2)) - c1 * s -/ ring)
lemma dpol (a b c u : ℝ) : HasDerivAt (fun u => a*u+b/3*u^3+c/5*u^5) (a+b*u^2+c*u^4) u :=
  ((((hasDerivAt_id' u).const_mul a).fun_add ((hasDerivAt_pow 3 u).const_mul _)).fun_add ((hasDerivAt_pow 5 u).const_mul _)).congr_deriv (by simp; /-> ⊢ a + b / 3 * (3 * u ^ 2) + c / 5 * (5 * u ^ 4) = a + b * u ^ 2 + c * u ^ 4 -/ ring)
lemma T7.v (h : T7 w a s c0 c1 c2) (s0 : 0 < s) (z : a ≠ 0) (i : Integrable w) (j : Integrable fun x => w x/rr a x) : HI (fun x => w x/rr a x) ((16*c0+4*c1+6*c2)/15/(sp*√s)) := by
  refine (tV z i j s0 (fun u _ _ => dpol c0 (c1-2*c0) (c0-c1+c2) u) fun u y _ y0 e => ?_).cg (fun _ => rfl) (by ring)
  --> u y : ℝ;  x✝ : 0 ≤ u;  y0 : 0 < y;  e : y ^ 2 = 1 - u ^ 2
  --> ⊢ ∫ (x : X n), w x * Real.exp (-(u ^ 2 / y ^ 2 / s) * rr a x ^ 2) = (c0 + (c1 - 2 * c0) * u ^ 2 + (c0 - c1 + c2) * u ^ 4) * y ^ 3
  rw [h _ (by positivity),show u^4 = (u^2)^2 by ring,show u^2 = 1-y^2 by linarith,show 1+(1-y^2)/y^2 = y⁻¹^2 by field_simp; ring,Real.sqrt_sq (by positivity)]; field_simp; /-> ⊢ y ^ 2 * (c0 * y ^ 2 + c1 * (1 - y ^ 2)) + (1 - y ^ 2) ^ 2 * c2 = c0 + (1 - y ^ 2) * (c1 - c0 * 2) + (1 - y ^ 2) ^ 2 * (c0 - c1 + c2) -/ ring
lemma sq57 {x : ℝ} (h : 0 < x) (c : ℝ) : c/√x^5 = c*x/√x^7 := by rw [pow_add _ 5 2,Real.sq_sqrt h.le]; /-> ⊢ c / √x ^ 5 = c * x / (√x ^ 5 * x) -/ field_simp
def T2 (w : X n → ℝ) (a b : Fin n → ℝ) (s r F f h g z : ℝ) := ∀ t u, 0 ≤ t → 0 ≤ u → ∫ x, w x*Real.exp (-(t/s)*rr a x^2)*Real.exp (-(u/r)*rr b x^2) = (F+t*f+u*h+t*u*g)/√(1+t+u+t*u*(1-z))^5
variable {r F f h g z : ℝ}
lemma T2.o (k : T2 w a b s r F f h g z) : T7 w a s F (F+f) f := fun t p => by
  --> ⊢ ∫ (x : X n), w x * Real.exp (-(t / s) * rr a x ^ 2) = (F + (F + f) * t + f * t ^ 2) / √(1 + t) ^ 7
  have := k t 0 p le_rfl
  --> this : ∫ (x : X n), w x * Real.exp (-(t / s) * rr a x ^ 2) * Real.exp (-(0 / r) * rr b x ^ 2) = (F + t * f + 0 * h + t * 0 * g) / √(1 + t + 0 + t * 0 * (1 - z)) ^ 5
  simp only [zero_div,neg_zero,zero_mul,Real.exp_zero,mul_one,mul_zero,add_zero] at this
  --> this : ∫ (x : X n), w x * Real.exp (-(t / s) * rr a x ^ 2) = (F + t * f) / √(1 + t) ^ 5
  rw [this,sq57 (by positivity)]; /-> ⊢ (F + t * f) * (1 + t) / √(1 + t) ^ 7 = (F + (F + f) * t + f * t ^ 2) / √(1 + t) ^ 7 -/ ring
lemma T2.i (k : T2 w a b s r F f h g z) (z1 : z ≤ 1) {t p o : ℝ} (t0 : 0 ≤ t) (p0 : 0 < p) (o0 : 0 < o) (hp : 1+t = p^2) (ho : 1+t*(1-z) = p^2*o) : T7 (fun x => w x*Real.exp (-(t/s)*rr a x^2)) b (r*o) ((F+t*f)/p^5) ((F+t*f+(h+t*g)/o)/p^5) ((h+t*g)/o/p^5) := fun u u0 => by
  --> ⊢ ∫ (x : X n), (fun x => w x * Real.exp (-(t / s) * rr a x ^ 2)) x * Real.exp (-(u / (r * o)) * rr b x ^ 2) = ((F + t * f) / p ^ 5 + (F + t * f + (h + t * g) / o) / p ^ 5 * u + (h + t * g) / o / p ^ 5 * u ^ 2) / √(1 + u) ^ 7
  rw [← div_div,div_right_comm,k t _ t0 (by positivity),show 1+t+u/o+t*(u/o)*(1-z) = p^2*(1+u) by field_simp; linear_combination o*hp+u*ho,Real.sqrt_mul (sq_nonneg _),Real.sqrt_sq p0.le,mul_pow,← div_div,sq57 (by positivity)]; /-> ⊢ (F + t * f + u / o * h + t * (u / o) * g) / p ^ 5 * (1 + u) / √(1 + u) ^ 7 = … -/ ring
lemma Nice.r2 (h : Nice w) (a) : Nice fun x => w x*rr a x^2 := by simpa only [mul_comm] using po_rr a _ h
lemma T2.q (k : T2 w a b s r F f h g z) (z1 : z ≤ 1) (s0 : 0 < s) (r0 : 0 < r) (N : Nice w) : T7 (fun x => w x*rr b x^2) a s (r*(5/2*F-h)) (r*(5/2*(f+F*(1-z))-h-g)) (r*(5/2*f*(1-z)-g)) := fun t t0 => by
  --> ⊢ ∫ (x : X n), (fun x => w x * rr b x ^ 2) x * Real.exp (-(t / s) * rr a x ^ 2) = (r * (5 / 2 * F - h) + r * (5 / 2 * (f + F * (1 - z)) - h - g) * t + r * (5 / 2 * f * (1 - z) - g) * t ^ 2) / √(1 + t) ^ 7
  have : 0 ≤ 1-z := by linarith
  have e := Real.sq_sqrt (x := 1+t) (by positivity)
  --> e : √(1 + t) ^ 2 = 1 + t
  have ts : 0 ≤ t/s := by positivity
  refine (((k.i z1 (o := (1+t*(1-z))/(1+t)) t0 (by positivity) (by positivity) e.symm (by rw [e]; field_simp)).q (by positivity) (int_tl N.int ts a) ((hi (int_tl (N.r2 b).int ts a)).cg (fun _ => by ring) rfl).1).cg (fun _ => by ring) ?_).2
  --> ⊢ … = r * ((1 + t * (1 - z)) / (1 + t)) * (7 / 2 * ((F + t * f) / √(1 + t) ^ 5) - (F + t * f + (h + t * g) / ((1 + t * (1 - z)) / (1 + t))) / √(1 + t) ^ 5)
  rw [pow_add _ 5 2,e]; field_simp; /-> ⊢ 5 * F - 2 * h + (5 * (f + F * (1 - z)) - 2 * h - 2 * g) * t + t ^ 2 * (5 * f * (1 - z) - 2 * g) = (1 + (1 - z) * t) * 7 * (F + f * t) - 2 * ((1 + (1 - z) * t) * (F + f * t) + (1 + t) * (h + g * t)) -/ ring
def vvf (F f g z : ℝ) : ℝ := let w := √(1-z); let r := √z; let F2 := F+F; F2*w+(if z = 0 then 2/3 else (Real.arcsin r/r-w)/z)*(F2*z+f-F-g)+g/w
lemma T2.vv (k : T2 w a b s r F f h g z) (z0 : 0 ≤ z) (z1 : z < 1) (s0 : 0 < s) (r0 : 0 < r) (a0 : a ≠ 0) (b0 : b ≠ 0) (i : Integrable w) (j : Integrable fun x => w x/rr b x) (l : Integrable fun x => w x/rr b x/rr a x) : HI (fun x => w x/rr b x/rr a x) (4/3*vvf F (f+h) g z/(sp*√s)/(sp*√r)) := by
  have := sp0
  --> this : 0 < sp
  obtain ⟨P,d,e⟩ : ∃ P : ℝ → ℝ, (∀ u, 0 ≤ u → u ≤ 1 → HasDerivAt P (2*(F*(1-u^2)+f*u^2)/√(1-z*u^2)+(h*(1-u^2)+g*u^2)/√(1-z*u^2)^3) u) ∧ P 1-P 0 = vvf F (f+h) g z := by
    by_cases e : z = 0
    --> e : z = 0
    · subst e; /-> k : T2 w a b s r F f h g 0;  z0 : 0 ≤ 0;  z1 : 0 < 1  ⊢ ∃ P, (∀ (u : ℝ), 0 ≤ u → u ≤ 1 → HasDerivAt P (2 * (F * (1 - u ^ 2) + f * u ^ 2) / √(1 - 0 * u ^ 2) + (h * (1 - u ^ 2) + g * u ^ 2) / √(1 - 0 * u ^ 2) ^ 3) u) ∧ P 1 - P 0 = vvf F (f + h) g 0 -/ exact ⟨_,fun u _ _ => (dpol (2*F+h) (2*f-2*F+g-h) 0 u).congr_deriv (by simp; ring),by simp [vvf]; /-> ⊢ 2 * F + h + (2 * f - 2 * F + g - h) / 3 = F + F + 2 / 3 * (f + h - F - g) + g -/ ring⟩
    --> e : ¬z = 0
    obtain ⟨c,c0,rfl⟩ : ∃ c, 0 < c ∧ c^2 = z := ⟨√z,by positivity,Real.sq_sqrt z0⟩
    --> ⊢ ∃ P, (∀ (u : ℝ), 0 ≤ u → u ≤ 1 → HasDerivAt P (2 * (F * (1 - u ^ 2) + f * u ^ 2) / √(1 - c ^ 2 * u ^ 2) + (h * (1 - u ^ 2) + g * u ^ 2) / √(1 - c ^ 2 * u ^ 2) ^ 3) u) ∧ P 1 - P 0 = vvf F (f + h) g (c ^ 2)
    refine ⟨fun u => (2*F+(f-F-g+h)/c^2)/c*Real.arcsin (c*u)+(F-f)/c^2*(u*√(1-c^2*u^2))+(h+(g-h)/c^2)*(u/√(1-c^2*u^2)),fun u u0 u1 => ?_,?_⟩
    --> u : ℝ;  u0 : 0 ≤ u;  u1 : u ≤ 1
    --> ⊢ HasDerivAt (fun u => (2 * F + (f - F - g + h) / c ^ 2) / c * Real.arcsin (c * u) + (F - f) / c ^ 2 * (u * √(1 - c ^ 2 * u ^ 2)) + (h + (g - h) / c ^ 2) * (u / √(1 - c ^ 2 * u ^ 2))) … u
    · have p : 0 < 1-c^2*u^2 := by nlinarith [pow_le_one₀ u0 u1 (n := 2)]
      have I := hasDerivAt_id' u
      --> I : HasDerivAt (fun x => x) 1 u
      have R := (((I.fun_pow 2).const_mul (c^2)).const_sub 1).sqrt p.ne'
      --> R : HasDerivAt (fun y => √(1 - c ^ 2 * y ^ 2)) (-(c ^ 2 * (↑2 * u ^ (2 - 1) * 1)) / (2 * √(1 - c ^ 2 * u ^ 2))) u
      have q := Real.sqrt_pos.2 p; have e := Real.sq_sqrt p.le
      --> q : 0 < √(1 - c ^ 2 * u ^ 2);  e : √(1 - c ^ 2 * u ^ 2) ^ 2 = 1 - c ^ 2 * u ^ 2
      refine (((((Real.hasDerivAt_arcsin (x := c*u) (by nlinarith) (by intro; nlinarith)).comp u (I.const_mul c)).const_mul _).fun_add ((I.fun_mul R).const_mul _)).fun_add ((I.fun_div R q.ne').const_mul _)).congr_deriv ?_
      --> ⊢ … * (1 / √(1 - (c * u) ^ 2) * (c * 1)) + (F - f) / c ^ 2 * (1 * √(1 - c ^ 2 * u ^ 2) + u * (-(c ^ 2 * (↑2 * u ^ (2 - 1) * 1)) / (2 * √(1 - c ^ 2 * u ^ 2)))) + (h + (g - h) / c ^ 2) * ((1 * √(1 - c ^ 2 * u ^ 2) - u * (-(c ^ 2 * (↑2 * u ^ (2 - 1) * 1)) / (2 * √(1 - c ^ 2 * u ^ 2)))) / √(1 - c ^ 2 * u ^ 2) ^ 2) = … + …
      rw [mul_pow]; generalize √(1-c^2*u^2) = y at *
      --> y : ℝ;  R : HasDerivAt (fun y => √(1 - c ^ 2 * y ^ 2)) (-(c ^ 2 * (↑2 * u ^ (2 - 1) * 1)) / (2 * y)) u
      --> q : 0 < y;  e : y ^ 2 = 1 - c ^ 2 * u ^ 2
      --> ⊢ … * (1 / y * (c * 1)) + (F - f) / c ^ 2 * (1 * y + u * (-(c ^ 2 * (↑2 * u ^ (2 - 1) * 1)) / (2 * y))) + (h + (g - h) / c ^ 2) * ((1 * y - u * (-(c ^ 2 * (↑2 * u ^ (2 - 1) * 1)) / (2 * y))) / y ^ 2) = 2 * (F * (1 - u ^ 2) + f * u ^ 2) / y + (h * (1 - u ^ 2) + g * u ^ 2) / y ^ 3
      norm_num; field_simp; /-> ⊢ y ^ 2 * (2 * F * c ^ 2 + (f - F - g + h) + (F - f) * (y ^ 2 + -(c ^ 2 * u ^ 2))) + (h * c ^ 2 + (g - h)) * (y ^ 2 - -(c ^ 2 * u ^ 2)) = c ^ 2 * (2 * y ^ 2 * (F * (1 - u ^ 2) + f * u ^ 2) + (h * (1 - u ^ 2) + g * u ^ 2)) -/ grind
    --> ⊢ (fun u => (2 * F + (f - F - g + h) / c ^ 2) / c * Real.arcsin (c * u) + (F - f) / c ^ 2 * (u * √(1 - c ^ 2 * u ^ 2)) + (h + (g - h) / c ^ 2) * (u / √(1 - c ^ 2 * u ^ 2))) 1 - (fun u => (2 * F + (f - F - g + h) / c ^ 2) / c * Real.arcsin (c * u) + (F - f) / c ^ 2 * (u * √(1 - c ^ 2 * u ^ 2)) + (h + (g - h) / c ^ 2) * (u / √(1 - c ^ 2 * u ^ 2))) 0 = vvf F (f + h) g (c ^ 2)
    · have p : 0 < 1-c^2 := by linarith
      have q := Real.sqrt_pos.2 p; have e := Real.sq_sqrt p.le
      --> q : 0 < √(1 - c ^ 2);  e : √(1 - c ^ 2) ^ 2 = 1 - c ^ 2
      simp [vvf,c0.ne',Real.sqrt_sq c0.le]; generalize √(1-c^2) = y at *; field_simp; /-> y : ℝ;  q : 0 < y;  e : y ^ 2 = 1 - c ^ 2  ⊢ y * ((2 * F * c ^ 2 + (f - F - g + h)) * Real.arcsin c + c * (F - f) * y) + c * (h * c ^ 2 + (g - h)) = y * (F * c ^ 3 * y * (1 + 1) + (Real.arcsin c - c * y) * (F * c ^ 2 * (1 + 1) + (f + h) - F - g)) + g * c ^ 3 -/ grind
  refine (tV a0 j l s0 (fun u p q => (d u p q).const_mul (2/3/(sp*√r))) fun u y u0 y0 e => ?_).cg (fun _ => rfl) (by rw [← e]; /-> ⊢ 4 / 3 * (P 1 - P 0) / (sp * √s) / (sp * √r) = 2 * (2 / 3 / (sp * √r) * P 1 - 2 / 3 / (sp * √r) * P 0) / (sp * √s) -/ ring)
  --> u y : ℝ;  u0 : 0 ≤ u;  y0 : 0 < y;  e : y ^ 2 = 1 - u ^ 2
  --> ⊢ ∫ (x : X n), w x / rr b x * Real.exp (-(u ^ 2 / y ^ 2 / s) * rr a x ^ 2) = 2 / 3 / (sp * √r) * (2 * (F * (1 - u ^ 2) + f * u ^ 2) / √(1 - z * u ^ 2) + (h * (1 - u ^ 2) + g * u ^ 2) / √(1 - z * u ^ 2) ^ 3) * y ^ 3
  have p : 0 < 1-z*u^2 := by nlinarith [sq_nonneg u,sq_pos_of_pos y0]
  have ts : 0 ≤ u^2/y^2/s := by positivity
  refine (((k.i z1.le (t := u^2/y^2) (by positivity) (inv_pos.2 y0) p (by field_simp; linarith) (by field_simp; linarith)).v (by positivity) b0 (int_tl i ts a) ((hi (int_tl j ts a)).cg (fun _ => by ring) rfl).1).cg (fun _ => by ring) ?_).2
  --> ⊢ … = (16 * ((F + u ^ 2 / y ^ 2 * f) / y⁻¹ ^ 5) + 4 * ((F + u ^ 2 / y ^ 2 * f + (h + u ^ 2 / y ^ 2 * g) / (1 - z * u ^ 2)) / y⁻¹ ^ 5) + 6 * ((h + u ^ 2 / y ^ 2 * g) / (1 - z * u ^ 2) / y⁻¹ ^ 5)) / 15 / (sp * √(r * (1 - z * u ^ 2)))
  rw [Real.sqrt_mul r0.le,pow_succ (√_) 2,Real.sq_sqrt p.le,← e]; generalize 1-z*u^2 = o at *; field_simp; /-> o : ℝ;  p : 0 < o  ⊢ 2 * (2 * (F * y ^ 2 + f * u ^ 2) * o + (y ^ 2 * h + u ^ 2 * g)) * 15 = 3 * ((F * y ^ 2 + f * u ^ 2) * o * 16 + 4 * ((F * y ^ 2 + f * u ^ 2) * o + (y ^ 2 * h + u ^ 2 * g)) + (y ^ 2 * h + u ^ 2 * g) * 6) -/ ring
lemma T2.dd (k : T2 w a a s s F f f 0 1) (s0 : 0 < s) (a0 : a ≠ 0) (i : Integrable w) (j : Integrable fun x => w x/rr a x) (l : Integrable fun x => w x/rr a x/rr a x) : HI (fun x => w x/rr a x/rr a x) (2/3*(F+2*f)/s) := by
  have e {t : ℝ} (p : 0 ≤ t) : (F+(F+f)*t+f*t^2)/√(1+t)^7 = (F-f)*(1+t)^(-5/2:ℝ)+f*(1+t)^(-3/2:ℝ) := by
    rw [Real.rpow_div_two_eq_sqrt _ (by positivity),Real.rpow_div_two_eq_sqrt _ (by positivity)]
    --> ⊢ (F + (F + f) * t + f * t ^ 2) / √(1 + t) ^ 7 = (F - f) * √(1 + t) ^ (-5) + f * √(1 + t) ^ (-3)
    obtain ⟨y,y0,rfl⟩ : ∃ y, 0 < y ∧ y^2-1 = t := ⟨√(1+t),by positivity,by rw [Real.sq_sqrt (by positivity)]; /-> ⊢ 1 + t - 1 = t -/ ring⟩
    --> ⊢ (F + (F + f) * (y ^ 2 - 1) + f * (y ^ 2 - 1) ^ 2) / √(1 + (y ^ 2 - 1)) ^ 7 = (F - f) * √(1 + (y ^ 2 - 1)) ^ (-5) + f * √(1 + (y ^ 2 - 1)) ^ (-3)
    simp [Real.sqrt_sq y0.le]; field_simp; /-> ⊢ F + (F + f) * (y ^ 2 - 1) + f * (y ^ 2 - 1) ^ 2 = y ^ 2 * (F - f + f * y ^ 2) -/ ring
  have g {r : ℝ} (p : 0 < r) : ∫ t in Set.Ioi 0, Real.exp (-(r^2/s)*t) = s/r/r := by
    rw [integral_exp_mul_Ioi (by simp; positivity)]; simp; /-> ⊢ s / r ^ 2 = s / r / r -/ field_simp
  have I : Integrable (Function.uncurry fun x (t : ℝ) => w x*Real.exp (-(rr a x^2/s)*t)) (volume.prod (volume.restrict (Set.Ioi 0))) := by
    refine (integrable_prod_iff (i.1.comp_fst.mul (Continuous.aestronglyMeasurable (by fun_prop)))).2 ⟨(rr_ae a0).mono fun x p => (exp_neg_integrableOn_Ioi 0 (b := rr a x^2/s) (by positivity)).const_mul (w x),(l.norm.const_mul s).congr ((rr_ae a0).mono fun x p => ?_)⟩
    --> x : X n;  p : 0 < rr a x
    --> ⊢ (fun x => s * ‖w x / rr a x / rr a x‖) x = (fun x => ∫ (y : ℝ) in Set.Ioi 0, ‖((fun z => w z.1) * fun a_1 => Real.exp (-(rr a a_1.1 ^ 2 / s) * a_1.2)) (x, y)‖) x
    simp only [Pi.mul_apply,Function.uncurry,Real.norm_eq_abs,abs_mul,Real.abs_exp,integral_const_mul,g p,abs_div,abs_of_pos p]; /-> ⊢ s * (|w x| / rr a x / rr a x) = |w x| * (s / rr a x / rr a x) -/ ring
  have E := integral_integral_swap I
  --> E : ∫ (x : X n), ∫ (y : ℝ) in Set.Ioi 0, w x * Real.exp (-(rr a x ^ 2 / s) * y) = ∫ (y : ℝ) in Set.Ioi 0, ∫ (x : X n), w x * Real.exp (-(rr a x ^ 2 / s) * y)
  have L {p : ℝ} (h : 0 < p) : Tendsto (fun t : ℝ => (1+t)^(-p)) atTop (𝓝 0) := (tendsto_rpow_neg_atTop h).comp (tendsto_atTop_add_const_left _ 1 tendsto_id)
  rw [integral_congr_ae (g := fun x => s*(w x/rr a x/rr a x)) ((rr_ae a0).mono fun x p => by simp only [integral_const_mul,g p]; ring),integral_const_mul,integral_Ioi_of_hasDerivAt_of_tendsto' ?_ (by exact I.integral_prod_right) (((L (p := 3/2) (by norm_num)).const_mul (2/3*(f-F))).add ((L (p := 1/2) (by norm_num)).const_mul (-2*f)))] at E
  --> E : s * ∫ (a_1 : X n), w a_1 / rr a a_1 / rr a a_1 = 2 / 3 * (f - F) * 0 + -2 * f * 0 - (2 / 3 * (f - F) * (1 + 0) ^ (-(3 / 2)) + -2 * f * (1 + 0) ^ (-(1 / 2)))
  · simp at E; /-> E : s * ∫ (a_1 : X n), w a_1 / rr a a_1 / rr a a_1 = 2 * f + -(2 / 3 * (f - F)) -/ exact ⟨l,by rw [eq_div_iff s0.ne']; /-> ⊢ (∫ (x : X n), (fun x => w x / rr a x / rr a x) x) * s = 2 / 3 * (F + 2 * f) -/ linarith⟩
  --> E : s * ∫ (a_1 : X n), w a_1 / rr a a_1 / rr a a_1 = …
  --> ⊢ ∀ x ∈ Set.Ici 0, HasDerivAt (fun x => 2 / 3 * (f - F) * (1 + x) ^ (-(3 / 2)) + -2 * f * (1 + x) ^ (-(1 / 2))) (∫ (x_1 : X n), w x_1 * Real.exp (-(rr a x_1 ^ 2 / s) * x)) x
  intro t (t0 : 0 ≤ t)
  --> t : ℝ;  t0 : 0 ≤ t  ⊢ HasDerivAt … (∫ (x : X n), w x * Real.exp (-(rr a x ^ 2 / s) * t)) t
  have d (p) := ((hasDerivAt_id' t).const_add 1).rpow_const (p := p) (.inl (by positivity))
  --> d : ∀ (p : ℝ), HasDerivAt (fun y => (1 + y) ^ p) (1 * p * (1 + t) ^ (p - 1)) t
  refine (((d _).const_mul _).fun_add ((d _).const_mul _)).congr_deriv ?_
  --> ⊢ 2 / 3 * (f - F) * (1 * -(3 / 2) * (1 + t) ^ (-(3 / 2) - 1)) + -2 * f * (1 * -(1 / 2) * (1 + t) ^ (-(1 / 2) - 1)) = ∫ (x : X n), …
  simp only [show ∀ x, -(rr a x^2/s)*t = -(t/s)*rr a x^2 from fun _ => by ring]
  --> ⊢ … = ∫ (x : X n), w x * Real.exp (-(t / s) * rr a x ^ 2)
  rw [k.o t t0,e t0]; norm_num; /-> ⊢ -(2 / 3 * (f - F) * (3 / 2 * (1 + t) ^ (-(5 / 2)))) + 2 * f * (1 / 2 * (1 + t) ^ (-(3 / 2))) = (F - f) * (1 + t) ^ (-(5 / 2)) + f * (1 + t) ^ (-(3 / 2)) -/ ring
def Ca (A : Mt n) (a b : Fin n → ℝ) := a ⬝ᵥ A.adjugate *ᵥ b
lemma adj_pd (h : A.PosDef) : A.adjugate.PosDef := by simpa [inv_ap,smul_smul,h.det_pos.ne'] using h.inv.smul h.det_pos
lemma Ca_pos (h : A.PosDef) (z : a ≠ 0) : 0 < Ca A a a := q1_pos (adj_pd h) a z
lemma det_tl (h : A.PosDef) (t u a b) : (tl (tl A t a) u b).det = A.det+t*Ca A a a+u*Ca A b b+t*u*(Ca A a a*Ca A b b-Ca A a b^2)/A.det := by
  have d := h.det_pos.ne'
  --> d : Matrix.det A ≠ 0
  have : tl (tl A t a) u b = A+(Matrix.of ![t•a,u•b])ᵀ*Matrix.of ![a,b] := by ext i j; simp [tl,Matrix.mul_apply,Matrix.vecMulVec_apply,-Matrix.cons_transpose]; /-> i j : Fin n  ⊢ A i j + t * (a i * a j) + u * (b i * b j) = A i j + (t * a i * a j + u * b i * b j) -/ ring
  have e (U V : Fin 2 → Fin n → ℝ) (i j) : (Matrix.of V*A⁻¹*(Matrix.of U)ᵀ) i j = V i ⬝ᵥ A⁻¹ *ᵥ U j := by rw [Matrix.mul_assoc]; /-> ⊢ (Matrix.of V * (A⁻¹ * (Matrix.of U)ᵀ)) i j = V i ⬝ᵥ A⁻¹ *ᵥ U j -/ rfl
  rw [this,Matrix.det_add_mul _ _ d.isUnit,Matrix.det_fin_two]
  --> ⊢ Matrix.det A * ((1 + Matrix.of ![a, b] * A⁻¹ * (Matrix.of ![t • a, u • b])ᵀ) 0 0 * (1 + Matrix.of ![a, b] * A⁻¹ * (Matrix.of ![t • a, u • b])ᵀ) 1 1 - (1 + Matrix.of ![a, b] * A⁻¹ * (Matrix.of ![t • a, u • b])ᵀ) 0 1 * (1 + Matrix.of ![a, b] * A⁻¹ * (Matrix.of ![t • a, u • b])ᵀ) 1 0) = …
  simp only [Matrix.add_apply,e]
  --> ⊢ Matrix.det A * ((1 0 0 + ![a, b] 0 ⬝ᵥ A⁻¹ *ᵥ ![t • a, u • b] 0) * (1 1 1 + ![a, b] 1 ⬝ᵥ A⁻¹ *ᵥ ![t • a, u • b] 1) - (1 0 1 + ![a, b] 0 ⬝ᵥ A⁻¹ *ᵥ ![t • a, u • b] 1) * (1 1 0 + ![a, b] 1 ⬝ᵥ A⁻¹ *ᵥ ![t • a, u • b] 0)) = …
  simp [Ca,inv_ap,Matrix.mulVec_smul,Matrix.smul_mulVec,bsym (adj_pd h) b a]; field_simp; /-> ⊢ (Matrix.det A + t * a ⬝ᵥ Matrix.adjugate A *ᵥ a) * (Matrix.det A + u * b ⬝ᵥ Matrix.adjugate A *ᵥ b) - t * u * (a ⬝ᵥ Matrix.adjugate A *ᵥ b) ^ 2 = Matrix.det A * (Matrix.det A + t * a ⬝ᵥ Matrix.adjugate A *ᵥ a + u * b ⬝ᵥ Matrix.adjugate A *ᵥ b) + t * u * (a ⬝ᵥ Matrix.adjugate A *ᵥ a * b ⬝ᵥ Matrix.adjugate A *ᵥ b - (a ⬝ᵥ Matrix.adjugate A *ᵥ b) ^ 2) -/ ring
def Tw (P : X n → ℝ) (A : Mt n) (F : ℝ) (f : (Fin n → ℝ) → ℝ) (g : (Fin n → ℝ) → (Fin n → ℝ) → ℝ) := Po P ∧ (∀ a, g a a = 0) ∧ ∀ a b t u, 0 ≤ t → 0 ≤ u → HI (fun x => P x*gs (tl (tl A t a) u b) x) ((F+t*f a+u*f b+t*u*g a b)/(tl (tl A t a) u b).det*(sp^n/√(tl (tl A t a) u b).det)^3)
lemma five {d : ℝ} (h : 0 < d) (F c : ℝ) : F/d*(c/√d)^3 = c^3*F/√d^5 := by rw [pow_add _ 3 2,Real.sq_sqrt h.le]; /-> ⊢ F / d * (c / √d) ^ 3 = c ^ 3 * F / (√d ^ 3 * d) -/ ring
lemma Tw.t2 {P F f g} (k : Tw P A F f g) (h : A.PosDef) (a0 : a ≠ 0) (b0 : b ≠ 0) :
    let i (a) := A.det*(1/Ca A a a)
    T2 (fun x => P x*gs A x) a b (i a)⁻¹ (i b)⁻¹ ((sp^n)^3/√A.det^5*F) ((sp^n)^3/√A.det^5*(f a*i a)) ((sp^n)^3/√A.det^5*(f b*i b)) ((sp^n)^3/√A.det^5*(g a b*i a*i b)) (Ca A a b^2*(1/Ca A a a)*(1/Ca A b b)) := by
  intro i t u t0 u0
  --> i : (Fin n → ℝ) → ℝ;  t u : ℝ;  t0 : 0 ≤ t;  u0 : 0 ≤ u
  --> ⊢ ∫ (x : X n), (fun x => P x * gs A x) x * Real.exp (-(t / (i a)⁻¹) * rr a x ^ 2) * Real.exp (-(u / (i b)⁻¹) * rr b x ^ 2) = ((sp ^ n) ^ 3 / √(Matrix.det A) ^ 5 * F + t * … + u * … + t * u * …) / √(1 + t + u + t * u * (1 - Ca A a b ^ 2 * (1 / Ca A a a) * (1 / Ca A b b))) ^ 5
  have d := h.det_pos; have := Ca_pos h a0; have := Ca_pos h b0
  --> d : 0 < Matrix.det A;  this✝ : 0 < Ca A a a;  this : 0 < Ca A b b
  have p : 0 ≤ t/(i a)⁻¹ := by simp only [i]; /-> ⊢ 0 ≤ t / (Matrix.det A * (1 / Ca A a a))⁻¹ -/ positivity
  have q : 0 ≤ u/(i b)⁻¹ := by simp only [i]; /-> ⊢ 0 ≤ u / (Matrix.det A * (1 / Ca A b b))⁻¹ -/ positivity
  refine ((k.2.2 a b _ _ p q).cg (fun x => by simp only [gs_tl]; ring) ?_).2
  --> ⊢ … = (F + t / (i a)⁻¹ * f a + u / (i b)⁻¹ * f b + t / (i a)⁻¹ * (u / (i b)⁻¹) * g a b) / Matrix.det (tl (tl A (t / (i a)⁻¹) a) (u / (i b)⁻¹) b) * (sp ^ n / √(Matrix.det (tl (tl A (t / (i a)⁻¹) a) (u / (i b)⁻¹) b))) ^ 3
  rw [five (tl_pd (tl_pd h p a) q b).det_pos,show (tl _ _ b).det = A.det*(1+t+u+t*u*(1-Ca A a b^2*(1/Ca A a a)*(1/Ca A b b))) by rw [det_tl h]; simp only [i]; field_simp,Real.sqrt_mul d.le]
  --> ⊢ … = (sp ^ n) ^ 3 * … / (√(Matrix.det A) * √(1 + t + u + t * u * (1 - Ca A a b ^ 2 * (1 / Ca A a a) * (1 / Ca A b b)))) ^ 5
  simp only [div_inv_eq_mul]; generalize √(1+_+_+_) = y; /-> y : ℝ  ⊢ … / y ^ 5 = (sp ^ n) ^ 3 * (F + t * i a * f a + u * i b * f b + t * i a * (u * i b) * g a b) / (√(Matrix.det A) * y) ^ 5 -/ ring
structure Chs (m : ℕ) (ch : ℕ → Fin n → ℝ) : Prop where
  le : n ≤ m
  m0 : 0 < m
  nz : ∀ a < m, ch a ≠ 0
  ind : ∀ a < m, ∀ b < a, ∀ t : ℝ, ch a+t•ch b ≠ 0
  sq : ∀ a < m, ∀ f, Nice f → Sq fun x => f x/rr (ch a) x
  vn : ∀ f x, Vn f x = ∑ a∈range n, f x/rr (ch a) x
  ve : ∀ f x, Ve f x = ∑ a∈range (m-n), f x/rr (ch (n+a)) x
def Pr (m : ℕ) (ch : ℕ → Fin n → ℝ) (P PT : X n → ℝ) (A : Mt n) (q : ℕ → ℝ) := A.PosDef ∧ Po P ∧ ∀ x, Tk (fun x => P x*gs A x) x = (PT x+P x*∑ a∈range m, q a*rr (ch a) x^2)*gs A x
def O4 (a : ℕ) (f : X n → ℝ) : X n → ℝ := if a = 0 then f else if a = 1 then Tk f else if a = 2 then Vn f else Ve f
lemma Nice.o4 (h : Nice w) (a) : Sq (O4 a w) := by unfold O4; split_ifs; /-> h✝ : a = 0  ⊢ Sq w -/ exacts [h.sq,h.tk,h.vn,h.ve]
lemma op4 (a) : Op (O4 (n := n) a) := by unfold O4; split_ifs; /-> h✝ : a = 0  ⊢ Op fun f => f -/ exacts [op1,opT,opN,opE]
def el (n m : ℕ) (dt : ℝ) (cc : ℕ → ℕ → ℝ) (Fv : ℕ → ℝ) (Fa Fb : ℕ → ℕ → ℝ) (q : ℕ → ℕ → ℝ) (u v : ℕ) : ℝ :=
  let iv a := 1/cc a a
  let js a := dt*iv a
  let r a := √(js a)/sp
  let f e a := Fa e a*js a
  let Q e a := q e a/js a
  let z a b := if b < a then cc a b^2*iv a*iv b else 1
  let g a b := if b < a then Fb a b*js a*js b else 0
  let SQ e := ∑ a∈range m, Q e a
  let SF e k := ∑ a∈range m, Q e a*f k a
  let ZQ e a := ∑ b∈range m, Q e b*z (max a b) (min a b)
  let GQ e a := ∑ b∈range m, Q e b*g (max a b) (min a b)
  let LQ e k := 2.5*Fv k*SQ e-SF e k
  let V k a := Fv k+Fv k+f k a
  let VV a b := if b < a then vvf (Fv 0) (f 0 a+f 0 b) (g a b) (z a b)*r a*r b else if a = b then (Fv 0+f 0 a+f 0 a)*js a/2 else 0
  let V1 w := (∑ a∈range (if w = 2 then n else m-n), V 0 ((w-2)*n+a)*r ((w-2)*n+a))/1.5
  let TV e a := (V (e+1) a+2.5*V 0 a*SQ e-2*SF e 0-GQ e a-(Fv 0+1.5*f 0 a)*ZQ e a)*r a
  let T1 e w := (∑ a∈range (if w = 2 then n else m-n), TV e ((w-2)*n+a))/1.5
  (sp^n)^3/√dt^5*(if u = 0 then (if v = 0 then Fv 0 else if v = 1 then Fv 2+LQ 1 0 else V1 v) else if u = 1 then (if v = 0 then Fv 1+LQ 0 0 else if v = 1 then Fv 3+LQ 1 1+LQ 0 2+∑ a∈range m, Q 0 a*(GQ 1 a+2.5*(Fv 0*ZQ 1 a+LQ 1 0-f 0 a*SQ 1)) else T1 0 v) else if v = 0 then V1 u else if v = 1 then T1 1 u else (∑ a∈range (if u = 2 then n else m-n), ∑ b∈range (if v = 2 then n else m-n), VV (max ((u-2)*n+a) ((v-2)*n+b)) (min ((u-2)*n+a) ((v-2)*n+b)))/0.75)
lemma gs_half (A : Mt n) (x) : gs A x = gs ((1/2:ℝ)•A) x*gs ((1/2:ℝ)•A) x := by rw [← gs_add,← add_smul]; /-> ⊢ gs A x = gs ((1 / 2 + 1 / 2) • A) x -/ norm_num
lemma Chs.int {m ch} (c : Chs (n := n) m ch) (h : A.PosDef) {P} (p : Po P) {a} (ha : a < m) : Integrable (fun x => P x*gs A x/rr (ch a) x) ∧ ∀ b < m, Integrable fun x => P x*gs A x/rr (ch a) x/rr (ch b) x := by
  have N := nice_g (h.smul (show (0:ℝ) < 1/2 by norm_num))
  --> N : Nice (gs ((1 / 2) • A))
  exact ⟨(((c.sq a ha _ (p _ N)).hi N.sq).cg (fun x => by rw [gs_half A]; ring) rfl).1,fun b hb => (((c.sq a ha _ (p _ N)).hi (c.sq b hb _ N)).cg (fun x => by rw [gs_half A]; ring) rfl).1⟩
lemma T2.sw (k : T2 w a b s r F f h g z) : T2 w b a r s F h f g z := fun t u p q => by
  --> ⊢ ∫ (x : X n), w x * Real.exp (-(t / r) * rr b x ^ 2) * Real.exp (-(u / s) * rr a x ^ 2) = (F + t * h + u * f + t * u * g) / √(1 + t + u + t * u * (1 - z)) ^ 5
  simp only [mul_right_comm (w _) (Real.exp (-(t/r)*_))]; rw [k u t q p]; /-> ⊢ (F + u * f + t * h + u * t * g) / √(1 + u + t + u * t * (1 - z)) ^ 5 = … -/ ring_nf
lemma el_ok {m ch} (c : Chs (n := n) m ch) {P R : ℕ → X n → ℝ} {B C : Mt n} {q : ℕ → ℕ → ℝ} (p : Pr m ch (P 0) (P 1) B (q 0)) (p' : Pr m ch (R 0) (R 1) C (q 1)) (hA : A = B+C) {dt cc Fa Fb} {Fv : ℕ → ℝ} {f' : ℕ → _} {g' : ℕ → _}
    (T : ∀ e, Tw (fun x => P (e%2) x*R (e/2) x) A (Fv e) (f' e) (g' e)) (hd : dt = A.det) (hc : ∀ a < m, ∀ b < m, cc a b = Ca A (ch a) (ch b) ∧ Fb a b = g' 0 (ch a) (ch b)) (hf : ∀ e, ∀ a < m, Fa e a = f' e (ch a)) (u v) (hu : u < 4) (hv : v < 4) :
    HI (fun x => O4 u (fun x => P 0 x*gs B x) x*O4 v (fun x => R 0 x*gs C x) x) (el n m dt cc Fv Fa Fb q u v) := by
  have h : A.PosDef := hA ▸ p.1.add p'.1
  subst hd
  --> ⊢ HI … (el n m (Matrix.det A) cc Fv Fa Fb q u v)
  have d := h.det_pos
  --> d : 0 < Matrix.det A
  unfold el; extract_lets iv js r f Q z g SQ SF ZQ GQ LQ V VV V1 TV T1
  --> iv js r : ℕ → ℝ;  f Q z g : ℕ → ℕ → ℝ;  SQ : ℕ → ℝ;  SF ZQ GQ LQ V VV : ℕ → ℕ → ℝ;  V1 : ℕ → ℝ
  --> TV T1 : ℕ → ℕ → ℝ  ⊢ (long)
  set κ := (sp^n)^3/√A.det^5
  have cp (a) (l : a < m) := Ca_pos h (c.nz a l)
  --> cp : ∀ a < m, 0 < Ca A (ch a) (ch a)  ⊢ (long)
  have j0 (a) (l : a < m) : 0 < (js a)⁻¹ := by have := cp a l; simp only [js,iv,(hc a l a l).1]; /-> this : 0 < Ca A (ch a) (ch a)  ⊢ 0 < (Matrix.det A * (1 / Ca A (ch a) (ch a)))⁻¹ -/ positivity
  let W (e x) := P (e%2) x*R (e/2) x*gs A x
  have N (e) : Nice (W e) := (T e).1 _ (nice_g h)
  have I (e) {a} := c.int h (T e).1 (a := a)
  --> I : ∀ (e : ℕ) {a : ℕ}, a < m → Integrable (fun x => P (e % 2) x * R (e / 2) x * gs A x / rr (ch a) x) volume ∧ ∀ b < m, Integrable (fun x => P (e % 2) x * R (e / 2) x * gs A x / rr (ch a) x / rr (ch b) x) volume
  --> ⊢ (long)
  have t7 (e a) (l : a < m) : T7 (W e) (ch a) (js a)⁻¹ (κ*Fv e) (κ*Fv e+κ*f e a) (κ*f e a) := by
    simp only [f,js,iv,(hc a l a l).1,hf e a l]; /-> ⊢ T7 (W e) (ch a) (Matrix.det A * (1 / Ca A (ch a) (ch a)))⁻¹ (κ * Fv e) (κ * Fv e + κ * (f' e (ch a) * (Matrix.det A * (1 / Ca A (ch a) (ch a))))) (κ * (f' e (ch a) * (Matrix.det A * (1 / Ca A (ch a) (ch a))))) -/ exact ((T e).t2 h (c.nz a l) (c.nz a l)).o
  have t2 (a b) (l : a < m) (k : b ≤ a) : T2 (W 0) (ch a) (ch b) (js a)⁻¹ (js b)⁻¹ (κ*Fv 0) (κ*f 0 a) (κ*f 0 b) (κ*g a b) (z a b) := by
    have o := k.trans_lt l
    --> o : b < m
    have := (T 0).t2 h (c.nz a l) (c.nz b o)
    simp only [g,z,f,js,iv,(hc a l a l).1,(hc b o b o).1,hc a l b o,hf 0 a l,hf 0 b o]
    split_ifs with e
    --> e : b < a  ⊢ (long)
    · exact this
    --> e : ¬b < a
    --> ⊢ T2 (W 0) (ch a) (ch b) (Matrix.det A * (1 / Ca A (ch a) (ch a)))⁻¹ (Matrix.det A * (1 / Ca A (ch b) (ch b)))⁻¹ (κ * Fv 0) (κ * (f' 0 (ch a) * (Matrix.det A * (1 / Ca A (ch a) (ch a))))) (κ * (f' 0 (ch b) * (Matrix.det A * (1 / Ca A (ch b) (ch b))))) (κ * 0) 1
    obtain rfl : b = a := by omega
    --> ⊢ T2 (W 0) (ch b) (ch b) … …⁻¹ (κ * Fv 0) (κ * (f' 0 (ch b) * (Matrix.det A * (1 / Ca A (ch b) (ch b))))) (κ * (f' 0 (ch b) * (Matrix.det A * (1 / Ca A (ch b) (ch b))))) (κ * 0) 1
    have := cp b l
    --> this : 0 < Ca A (ch b) (ch b)
    rename_i t; dsimp only at t; rwa [(T 0).2.1,zero_mul,zero_mul,show Ca A (ch b) (ch b)^2*(1/Ca A (ch b) (ch b))*(1/Ca A (ch b) (ch b)) = 1 by field_simp] at t
  have zb (a b) (l : a < m) (k : b < a) : 0 ≤ z a b ∧ z a b < 1 := by
    have o := k.trans l; have := cp a l; have := cp b o
    --> o : b < m;  this✝ : 0 < Ca A (ch a) (ch a);  this : 0 < Ca A (ch b) (ch b)
    simp only [z,iv,if_pos k,(hc a l a l).1,(hc b o b o).1,hc a l b o]
    --> ⊢ 0 ≤ Ca A (ch a) (ch b) ^ 2 * (1 / Ca A (ch a) (ch a)) * (1 / Ca A (ch b) (ch b)) ∧ Ca A (ch a) (ch b) ^ 2 * (1 / Ca A (ch a) (ch a)) * (1 / Ca A (ch b) (ch b)) < 1
    refine ⟨by positivity,?_⟩
    --> ⊢ Ca A (ch a) (ch b) ^ 2 * (1 / Ca A (ch a) (ch a)) * (1 / Ca A (ch b) (ch b)) < 1
    have e := q1_pos (adj_pd h) _ (c.ind a l b k (-Ca A (ch a) (ch b)/Ca A (ch b) (ch b)))
    --> e : 0 < q1 (Matrix.adjugate A) (ch a + (-Ca A (ch a) (ch b) / Ca A (ch b) (ch b)) • ch b)
    rw [q1_ex (adj_pd h),bsym (adj_pd h)] at e; simp only [q1,← Ca.eq_1] at e
    --> e : 0 < Ca A (ch a) (ch a) + -Ca A (ch a) (ch b) / Ca A (ch b) (ch b) * (2 * Ca A (ch a) (ch b)) + … ^ 2 * Ca A (ch b) (ch b)
    field_simp at e ⊢; /-> e : 0 * Ca A (ch b) (ch b) < Ca A (ch a) (ch a) * Ca A (ch b) (ch b) + -(Ca A (ch a) (ch b) ^ 2 * 2) + Ca A (ch a) (ch b) ^ 2  ⊢ Ca A (ch a) (ch b) ^ 2 < Ca A (ch a) (ch a) * Ca A (ch b) (ch b) -/ linarith
  have tq (a b) (l : a < m) (o : b < m) := T2.q (w := W 0) (a := ch a) (b := ch b) (F := κ*Fv 0) (f := κ*f 0 a) (h := κ*f 0 b) (g := κ*g (max a b) (min a b)) (z := z (max a b) (min a b))
    (by rcases le_total a b with k|k; (simpa [k] using (t2 b a o k).sw); /-> a b : ℕ;  l : a < m;  o : b < m;  k : b ≤ a  ⊢ T2 (W 0) (ch a) (ch b) (js a)⁻¹ (js b)⁻¹ (κ * Fv 0) (κ * f 0 a) (κ * f 0 b) (κ * g (max a b) (min a b)) (z (max a b) (min a b)) -/ simpa [k] using t2 a b l k)
    (by by_cases k : min a b < max a b; exact (zb _ _ (max_lt l o) k).2.le; simp only [z,if_neg k,le_rfl]) (j0 a l) (j0 b o) (N 0)
  --> tq : ∀ (a b : ℕ), a < m → b < m → T7 (fun x => W 0 x * rr (ch b) x ^ 2) (ch a) (js a)⁻¹ ((js b)⁻¹ * (5 / 2 * (κ * Fv 0) - κ * f 0 b)) ((js b)⁻¹ * (5 / 2 * (κ * f 0 a + κ * Fv 0 * (1 - z (max a b) (min a b))) - κ * f 0 b - κ * g (max a b) (min a b))) ((js b)⁻¹ * (5 / 2 * (κ * f 0 a) * (1 - z (max a b) (min a b)) - κ * g (max a b) (min a b)))
  --> ⊢ (long)
  have er (a) (y : ℝ) : y/(sp*√(js a)⁻¹) = y*r a := by simp only [r,Real.sqrt_inv,div_eq_mul_inv,mul_inv,inv_inv]; /-> ⊢ y * (sp⁻¹ * √(js a)) = y * (√(js a) * sp⁻¹) -/ ring
  let Y (e x) := ∑ a∈range m, q e a*rr (ch a) x^2
  have hS (e) := (t7 e 0 c.m0).z (N e).int
  --> hS : ∀ (e : ℕ), HI (W e) (κ * Fv e)  ⊢ (long)
  have hQ (e k) : HI (fun x => W k x*Y e x) (κ*LQ e k) := by
    simp only [Y,LQ,SQ,SF,mul_sum,← sum_sub_distrib]
    --> ⊢ HI (fun x => ∑ i ∈ range m, W k x * (q e i * rr (ch i) x ^ 2)) (∑ i ∈ range m, κ * (2.5 * Fv k * Q e i - Q e i * f k i))
    exact .sum _ fun a l => have l := mem_range.1 l; (((t7 k a l).q (j0 a l) (N k).int ((N k).r2 _).int).cmul (q e a)).cg (fun _ => by ring) (by simp only [Q]; /-> a : ℕ;  l✝ : a ∈ range m;  l : a < m  ⊢ κ * (2.5 * Fv k * (q e a / js a) - q e a / js a * f k a) = q e a * ((js a)⁻¹ * (7 / 2 * (κ * Fv k) - (κ * Fv k + κ * f k a))) -/ ring)
  have hV (k a) (l : a < m) : HI (fun x => W k x/rr (ch a) x) (κ*(V k a*r a/1.5)) := ((t7 k a l).v (j0 a l) (c.nz a l) (N k).int (I k l).1).cg (fun _ => rfl) (by simp only [er,V]; /-> k a : ℕ;  l : a < m  ⊢ κ * ((Fv k + Fv k + f k a) * r a / 1.5) = (16 * (κ * Fv k) + 4 * (κ * Fv k + κ * f k a) + 6 * (κ * f k a)) / 15 * r a -/ ring)
  have hTV (e a) (l : a < m) : HI (fun x => (W (e+1) x+W 0 x*Y e x)/rr (ch a) x) (κ*(TV e a/1.5)) := by
    have := HI.sum (range m) fun b o => have o := mem_range.1 o; (((tq a b l o).v (j0 a l) (c.nz a l) ((N 0).r2 _).int ((hi (c.int h ((T 0).1.mul (po_rr (ch b))) l).1).cg (fun _ => by simp only [W]; ring) rfl).1).cmul (q e b)).cg (g := fun x => W 0 x/rr (ch a) x*(q e b*rr (ch b) x^2)) (b := κ*r a/1.5*(2.5*V 0 a*Q e b-2*(Q e b*f 0 b)-Q e b*g (max a b) (min a b)-(Fv 0+1.5*f 0 a)*(Q e b*z (max a b) (min a b)))) (fun _ => by ring) (by simp only [er,V,Q]; /-> b : ℕ;  o✝ : b ∈ range m;  o : b < m  ⊢ (long) -/ ring)
    --> this : HI (fun x => ∑ i ∈ range m, W 0 x / rr (ch a) x * (q e i * rr (ch i) x ^ 2)) (∑ i ∈ range m, κ * r a / 1.5 * (2.5 * V 0 a * Q e i - 2 * (Q e i * f 0 i) - Q e i * g (max a i) (min a i) - (Fv 0 + 1.5 * f 0 a) * (Q e i * z (max a i) (min a i))))
    simp only [← mul_sum,sum_sub_distrib] at this
    --> this : HI (fun x => W 0 x / rr (ch a) x * ∑ i ∈ range m, q e i * rr (ch i) x ^ 2) (κ * r a / 1.5 * (2.5 * V 0 a * ∑ i ∈ range m, Q e i - 2 * ∑ i ∈ range m, Q e i * f 0 i - ∑ x ∈ range m, Q e x * g (max a x) (min a x) - (Fv 0 + 1.5 * f 0 a) * ∑ i ∈ range m, Q e i * z (max a i) (min a i)))
    exact ((hV (e+1) a l).add this).cg (fun _ => by simp only [Y]; ring) (by simp only [TV,SQ,SF,GQ,ZQ]; ring)
  have hQQ : HI (fun x => W 0 x*Y 1 x*Y 0 x) (κ*∑ a∈range m, Q 0 a*(GQ 1 a+2.5*(Fv 0*ZQ 1 a+LQ 1 0-f 0 a*SQ 1))) := by
    simp only [Y,LQ,SQ,SF,GQ,ZQ,mul_sum,sum_mul,← sum_sub_distrib,← sum_add_distrib]
    --> ⊢ HI (fun x => ∑ x_1 ∈ range m, ∑ i ∈ range m, W 0 x * (q 1 i * rr (ch i) x ^ 2) * (q 0 x_1 * rr (ch x_1) x ^ 2)) (∑ x ∈ range m, ∑ i ∈ range m, κ * (Q 0 x * (Q 1 i * g (max x i) (min x i) + 2.5 * (Fv 0 * (Q 1 i * z (max x i) (min x i)) + (2.5 * Fv 0 * Q 1 i - Q 1 i * f 0 i) - f 0 x * Q 1 i))))
    refine .sum _ fun a l => .sum _ fun b o => ?_
    --> a : ℕ;  l : a ∈ range m;  b : ℕ;  o : b ∈ range m
    --> ⊢ HI (fun x => W 0 x * (q 1 b * rr (ch b) x ^ 2) * (q 0 a * rr (ch a) x ^ 2)) (κ * (Q 0 a * (Q 1 b * g (max a b) (min a b) + 2.5 * (Fv 0 * (Q 1 b * z (max a b) (min a b)) + (2.5 * Fv 0 * Q 1 b - Q 1 b * f 0 b) - f 0 a * Q 1 b))))
    rw [mem_range] at l o
    --> l : a < m;  o : b < m
    exact (((tq a b l o).q (j0 a l) ((N 0).r2 _).int (((N 0).r2 _).r2 _).int).cmul (q 0 a*q 1 b)).cg (fun _ => by ring) (by simp only [Q]; /-> ⊢ κ * (q 0 a / js a * (q 1 b / js b * g (max a b) (min a b) + 2.5 * (Fv 0 * (q 1 b / js b * z (max a b) (min a b)) + (2.5 * Fv 0 * (q 1 b / js b) - q 1 b / js b * f 0 b) - f 0 a * (q 1 b / js b)))) = q 0 a * q 1 b * ((js a)⁻¹ * (7 / 2 * ((js b)⁻¹ * (5 / 2 * (κ * Fv 0) - κ * f 0 b)) - (js b)⁻¹ * (5 / 2 * (κ * f 0 a + κ * Fv 0 * (1 - z (max a b) (min a b))) - κ * f 0 b - κ * g (max a b) (min a b)))) -/ ring)
  have hVV (a b) (l : a < m) (o : b < m) : HI (fun x => W 0 x/rr (ch b) x/rr (ch a) x) (κ*(VV (max a b) (min a b)/0.75)) := by
    have K (a b) (l : a < m) (k : b ≤ a) : HI (fun x => W 0 x/rr (ch b) x/rr (ch a) x) (κ*(VV a b/0.75)) := by
      have t := t2 a b l k; have o := k.trans_lt l
      --> t : T2 (W 0) (ch a) (ch b) (js a)⁻¹ (js b)⁻¹ (κ * Fv 0) (κ * f 0 a) (κ * f 0 b) (κ * g a b) (z a b)
      --> o : b < m
      obtain rfl|k := k.eq_or_lt
      --> l : b < m;  k : b ≤ b
      --> t : T2 (W 0) (ch b) (ch b) (js b)⁻¹ (js b)⁻¹ (κ * Fv 0) (κ * f 0 b) (κ * f 0 b) (κ * g b b) (z b b)
      --> ⊢ HI (fun x => W 0 x / rr (ch b) x / rr (ch b) x) (κ * (VV b b / 0.75))
      · simp only [g,z,lt_irrefl,if_false,mul_zero] at t
        --> t : T2 (W 0) (ch b) (ch b) (js b)⁻¹ (js b)⁻¹ (κ * Fv 0) (κ * f 0 b) (κ * f 0 b) 0 1
        exact (t.dd (j0 b l) (c.nz b l) (N 0).int (I 0 l).1 ((I 0 l).2 b l)).cg (fun _ => rfl) (by simp [VV]; /-> ⊢ κ * ((Fv 0 + f 0 b + f 0 b) * js b / 2 / 0.75) = 2 / 3 * (κ * Fv 0 + 2 * (κ * f 0 b)) * js b -/ ring)
      --> k : b < a
      exact (t.vv (zb a b l k).1 (zb a b l k).2 (j0 a l) (j0 b o) (c.nz a l) (c.nz b o) (N 0).int (I 0 o).1 ((I 0 o).2 a l)).cg (fun _ => rfl) (by simp only [er,VV,if_pos k,vvf]; ring)
    rcases le_total a b with k|k
    --> k : a ≤ b
    · exact (K b a o k).cg (fun _ => by ring) (by simp [k])
    --> k : b ≤ a
    simpa [k] using K a b l k
  have G (x) : gs A x = gs B x*gs C x := by rw [hA,gs_add]
  have o0 (f : X n → ℝ) : O4 0 f = f := rfl
  have o1 (f : X n → ℝ) : O4 1 f = Tk f := rfl
  have o2 (u) (l : u < 4) (a : ¬u = 0) (b : ¬u = 1) (f x) : O4 u f x = ∑ a∈range (if u = 2 then n else m-n), f x/rr (ch ((u-2)*n+a)) x := by interval_cases u <;> simp [O4,c.vn,c.ve] at a b ⊢
  have ix {u} (l : u < 4) {a} (k : a∈range (if u = 2 then n else m-n)) : (u-2)*n+a < m := by have := c.le; /-> this : n ≤ m -/ interval_cases u <;> simp at k <;> omega
  obtain rfl|rfl|⟨u0,u1⟩ : u = 0 ∨ u = 1 ∨ ¬u = 0 ∧ ¬u = 1 := (by omega) <;> obtain rfl|rfl|⟨v0,v1⟩ : v = 0 ∨ v = 1 ∨ ¬v = 0 ∧ ¬v = 1 := (by omega)
  all_goals try simp only [u0,u1,o2 u hu u0 u1]
  all_goals try simp only [v0,v1,o2 v hv v0 v1]
  all_goals simp only [o0,o1,p.2.2,p'.2.2,if_true,if_false,one_ne_zero,V1,T1,show ∀ e x, ∑ a∈range m, q e a*rr (ch a) x^2 = Y e x from fun _ _ => rfl]
  --> ⊢ HI (fun x => P 0 x * gs B x * (R 0 x * gs C x)) (κ * Fv 0)
  · exact (hS 0).cg (fun _ => by simp [W,G]; ring) rfl
  --> hv : 1 < 4  ⊢ HI (fun x => P 0 x * gs B x * ((R 1 x + R 0 x * Y 1 x) * gs C x)) (κ * (Fv 2 + LQ 1 0))
  · exact ((hS 2).add (hQ 1 0)).cg (fun _ => by simp [W,G]; ring) (by ring)
  --> hv : v < 4;  v0 : ¬v = 0;  v1 : ¬v = 1
  --> ⊢ HI (fun x => P 0 x * gs B x * ∑ a ∈ range (if v = 2 then n else m - n), R 0 x * gs C x / rr (ch ((v - 2) * n + a)) x) (κ * ((∑ a ∈ range (if v = 2 then n else m - n), V 0 ((v - 2) * n + a) * r ((v - 2) * n + a)) / 1.5))
  · simp only [sum_div,mul_sum]; /-> ⊢ HI (fun x => ∑ i ∈ range (if v = 2 then n else m - n), P 0 x * gs B x * (R 0 x * gs C x / rr (ch ((v - 2) * n + i)) x)) (∑ i ∈ range (if v = 2 then n else m - n), κ * (V 0 ((v - 2) * n + i) * r ((v - 2) * n + i) / 1.5)) -/ exact .sum _ fun a l => (hV 0 _ (ix hv l)).cg (fun _ => by simp [W,G]; ring) rfl
  --> hu : 1 < 4  ⊢ HI (fun x => (P 1 x + P 0 x * Y 0 x) * gs B x * (R 0 x * gs C x)) (κ * (Fv 1 + LQ 0 0))
  · exact ((hS 1).add (hQ 0 0)).cg (fun _ => by simp [W,G]; ring) (by ring)
  --> hu hv : 1 < 4
  --> ⊢ HI (fun x => (P 1 x + P 0 x * Y 0 x) * gs B x * ((R 1 x + R 0 x * Y 1 x) * gs C x)) (κ * (Fv 3 + LQ 1 1 + LQ 0 2 + ∑ a ∈ range m, Q 0 a * (GQ 1 a + 2.5 * (Fv 0 * ZQ 1 a + LQ 1 0 - f 0 a * SQ 1))))
  · exact ((((hS 3).add (hQ 1 1)).add (hQ 0 2)).add hQQ).cg (fun _ => by simp [W,G]; ring) (by ring)
  --> hv : v < 4;  hu : 1 < 4;  v0 : ¬v = 0;  v1 : ¬v = 1
  --> ⊢ HI (fun x => (P 1 x + P 0 x * Y 0 x) * gs B x * ∑ a ∈ range (if v = 2 then n else m - n), R 0 x * gs C x / rr (ch ((v - 2) * n + a)) x) (κ * ((∑ a ∈ range (if v = 2 then n else m - n), TV 0 ((v - 2) * n + a)) / 1.5))
  · simp only [sum_div,mul_sum]; /-> ⊢ HI (fun x => ∑ i ∈ range (if v = 2 then n else m - n), (P 1 x + P 0 x * Y 0 x) * gs B x * (R 0 x * gs C x / rr (ch ((v - 2) * n + i)) x)) (∑ i ∈ range (if v = 2 then n else m - n), κ * (TV 0 ((v - 2) * n + i) / 1.5)) -/ exact .sum _ fun a l => (hTV 0 _ (ix hv l)).cg (fun _ => by simp [W,G]; ring) rfl
  --> hu : u < 4;  u0 : ¬u = 0;  u1 : ¬u = 1
  --> ⊢ HI (fun x => (∑ a ∈ range (if u = 2 then n else m - n), P 0 x * gs B x / rr (ch ((u - 2) * n + a)) x) * (R 0 x * gs C x)) (κ * ((∑ a ∈ range (if u = 2 then n else m - n), V 0 ((u - 2) * n + a) * r ((u - 2) * n + a)) / 1.5))
  · simp only [sum_div,mul_sum,sum_mul]; /-> ⊢ HI (fun x => ∑ i ∈ range (if u = 2 then n else m - n), P 0 x * gs B x / rr (ch ((u - 2) * n + i)) x * (R 0 x * gs C x)) (∑ i ∈ range (if u = 2 then n else m - n), κ * (V 0 ((u - 2) * n + i) * r ((u - 2) * n + i) / 1.5)) -/ exact .sum _ fun a l => (hV 0 _ (ix hu l)).cg (fun _ => by simp [W,G]; ring) rfl
  --> hu : u < 4;  u0 : ¬u = 0;  u1 : ¬u = 1;  hv : 1 < 4
  --> ⊢ HI (fun x => (∑ a ∈ range (if u = 2 then n else m - n), P 0 x * gs B x / rr (ch ((u - 2) * n + a)) x) * ((R 1 x + R 0 x * Y 1 x) * gs C x)) (κ * ((∑ a ∈ range (if u = 2 then n else m - n), TV 1 ((u - 2) * n + a)) / 1.5))
  · simp only [sum_div,mul_sum,sum_mul]; /-> ⊢ HI (fun x => ∑ i ∈ range (if u = 2 then n else m - n), P 0 x * gs B x / rr (ch ((u - 2) * n + i)) x * ((R 1 x + R 0 x * Y 1 x) * gs C x)) (∑ i ∈ range (if u = 2 then n else m - n), κ * (TV 1 ((u - 2) * n + i) / 1.5)) -/ exact .sum _ fun a l => (hTV 1 _ (ix hu l)).cg (fun _ => by simp [W,G]; ring) rfl
  --> hu : u < 4;  hv : v < 4;  u0 : ¬u = 0;  u1 : ¬u = 1;  v0 : ¬v = 0;  v1 : ¬v = 1
  --> ⊢ HI (fun x => (∑ a ∈ range (if u = 2 then n else m - n), P 0 x * gs B x / rr (ch ((u - 2) * n + a)) x) * ∑ a ∈ range (if v = 2 then n else m - n), R 0 x * gs C x / rr (ch ((v - 2) * n + a)) x) (κ * ((∑ a ∈ range (if u = 2 then n else m - n), ∑ b ∈ range (if v = 2 then n else m - n), VV (max ((u - 2) * n + a) ((v - 2) * n + b)) (min ((u - 2) * n + a) ((v - 2) * n + b))) / 0.75))
  · simp only [sum_mul_sum]; simp only [sum_div,mul_sum]; /-> ⊢ HI (fun x => ∑ i ∈ range (if u = 2 then n else m - n), ∑ j ∈ range (if v = 2 then n else m - n), P 0 x * gs B x / rr (ch ((u - 2) * n + i)) x * (R 0 x * gs C x / rr (ch ((v - 2) * n + j)) x)) (∑ x ∈ range (if u = 2 then n else m - n), ∑ i ∈ range (if v = 2 then n else m - n), κ * (VV (max ((u - 2) * n + x) ((v - 2) * n + i)) (min ((u - 2) * n + x) ((v - 2) * n + i)) / 0.75)) -/ exact .sum _ fun a l => .sum _ fun b o => (hVV _ _ (ix hu l) (ix hv o)).cg (fun _ => by simp [W,G]; ring) rfl
lemma Tk_g (h : A.PosDef) (P : X n → ℝ) (D : Fin n → Fin 3 → X n → ℝ) (e : ∀ i k x (t : ℝ), P (x+t•ee i k) = P x+t*D i k x) (x) :
    Tk (fun x => P x*gs A x) x = (∑ i, ∑ k, (A i i*P x+2*D i k x*(∑ j, A i j*x j k))-2*P x*∑ i, ∑ k, (∑ j, A i j*x j k)^2)*gs A x := by
  simp only [Tk,mul_sum _ _ (-1/2:ℝ),mul_sum _ _ (2*P x),← sum_sub_distrib,sum_mul _ _ (gs A x)]
  --> ⊢ ∑ x_1, ∑ i, -1 / 2 * DD (ee x_1 i) (DD (ee x_1 i) fun x => P x * gs A x) x = ∑ x_1, ∑ i, (A x_1 x_1 * P x + 2 * D x_1 i x * ∑ x_2, A x_1 x_2 * (x x_2).ofLp i - 2 * P x * (∑ x_2, A x_1 x_2 * (x x_2).ofLp i) ^ 2) * gs A x
  refine sum_congr rfl fun i _ => sum_congr rfl fun k _ => ?_
  --> i : Fin n;  x✝¹ : i ∈ univ;  k : Fin 3;  x✝ : k ∈ univ
  --> ⊢ -1 / 2 * DD (ee i k) (DD (ee i k) fun x => P x * gs A x) x = (A i i * P x + 2 * D i k x * ∑ x_1, A i x_1 * (x x_1).ofLp k - 2 * P x * (∑ x_1, A i x_1 * (x x_1).ofLp k) ^ 2) * gs A x
  have c (l) : cl l (ee i k) = if l = k then Pi.single i 1 else 0 := by ext j; /-> j : Fin n  ⊢ cl l (ee i k) j = (if l = k then Pi.single i 1 else 0) j -/ by_cases z : l = k <;> simp [cl,ee_ap,z,Pi.single_apply]
  set y := ∑ j, A i j*x j k
  --> ⊢ … = (A i i * P x + 2 * D i k x * y - 2 * P x * y ^ 2) * gs A x
  have Q (t : ℝ) : qf A (x+t•ee i k) = qf A x+t*(2*y)+t^2*A i i := by
    rw [qf_ex h]; congr 2
    --> ⊢ t * ∑ k_1, 2 * cl k_1 (ee i k) ⬝ᵥ A *ᵥ cl k_1 x = t * (2 * y)
    · rw [Fintype.sum_eq_single k (by intro l z; simp [c,z])]; simp [c]; /-> ⊢ (A *ᵥ cl k x) i = y ∨ t = 0 -/ exact .inl rfl
    --> ⊢ qf A (ee i k) = A i i
    · rw [qf,Fintype.sum_eq_single k (by intro l z; simp [c,z,q1])]; /-> ⊢ q1 A (cl k (ee i k)) = A i i -/ simp [c,q1]
  have I := hasDerivAt_id' (𝕜 := ℝ)
  --> I : ∀ (x : ℝ), HasDerivAt (fun x => x) 1 x
  have d1 (t) := ((I t).mul_const (D i k x)).const_add (P x)
  --> d1 : ∀ (t : ℝ), HasDerivAt (fun x_1 => P x + x_1 * D i k x) (1 * D i k x) t
  have d2 (t) := ((((I t).mul_const (2*y)).const_add (qf A x)).fun_add (((I t).fun_pow 2).mul_const (A i i))).fun_neg.exp
  --> d2 : ∀ (t : ℝ), HasDerivAt (fun x_1 => Real.exp (-(qf A x + x_1 * (2 * y) + x_1 ^ 2 * A i i))) (Real.exp (-(qf A x + t * (2 * y) + t ^ 2 * A i i)) * -(1 * (2 * y) + ↑2 * t ^ (2 - 1) * 1 * A i i)) t
  have F (t : ℝ) : DD (ee i k) (fun x => P x*gs A x) (x+t•ee i k) = (D i k x-(P x+t*D i k x)*(2*y+t*(2*A i i)))*Real.exp (-(qf A x+t*(2*y)+t^2*A i i)) := by
    simp only [DD,add_assoc x,← add_smul,e,gs,Q]
    --> ⊢ deriv (fun t_1 => (P x + (t + t_1) * D i k x) * Real.exp (-(qf A x + (t + t_1) * (2 * y) + (t + t_1) ^ 2 * A i i))) 0 = …
    exact (((d1 (t+0)).fun_mul (d2 (t+0))).comp_const_add t 0).deriv.trans (by simp; /-> ⊢ D i k x * Real.exp (-(t ^ 2 * A i i) + (-(t * (2 * y)) + -qf A x)) + (P x + t * D i k x) * (Real.exp (-(t ^ 2 * A i i) + (-(t * (2 * y)) + -qf A x)) * (-(2 * t * A i i) + -(2 * y))) = … * Real.exp (-(t ^ 2 * A i i) + (-(t * (2 * y)) + -qf A x)) -/ ring)
  rw [DD]; simp only [F]
  --> ⊢ -1 / 2 * deriv (fun t => (D i k x - (P x + t * D i k x) * (2 * y + t * (2 * A i i))) * Real.exp (-(qf A x + t * (2 * y) + t ^ 2 * A i i))) 0 = …
  rw [((((d1 0).fun_mul (((I 0).mul_const _).const_add _)).const_sub _).fun_mul (d2 0)).deriv]; simp [gs]; /-> ⊢ -1 / 2 * ((-(P x * (2 * A i i)) + -(D i k x * (2 * y))) * Real.exp (-qf A x) + -((D i k x - P x * (2 * y)) * (Real.exp (-qf A x) * (2 * y)))) = … * Real.exp (-qf A x) -/ ring
def Ay (f : X n → ℝ) (x : X n) := ∑ p : Equiv.Perm (Fin n), sn p*f (x ∘ p)
def Λ (f : X n → ℝ) : Hs (X n) := (√n.factorial)⁻¹•tL (Ay f)
variable {u v : X n → ℝ}
lemma Sq.ay (h : Sq u) : Sq (Ay u) := Sq.sum _ fun p => (h.mp (mp_perm p)).cmul _
lemma Nice.ay (h : Nice u) : Nice (Ay u) := Nice.sum _ fun p => (h.pm p).cmul _
lemma as_ay (u : X n → ℝ) : As (Ay u) := fun p x => by
  --> ⊢ Ay u (x ∘ ⇑p) = sn p * Ay u x
  simp only [Ay,mul_sum]; /-> ⊢ ∑ p_1, sn p_1 * u ((x ∘ ⇑p) ∘ ⇑p_1) = ∑ i, sn p * (sn i * u (x ∘ ⇑i)) -/ exact Fintype.sum_equiv (Equiv.mulLeft p) _ _ fun q => by simp only [Equiv.coe_mulLeft,sn_mul,← mul_assoc,sn_sq,one_mul]; /-> q : Equiv.Perm (Fin n)  ⊢ sn q * u ((x ∘ ⇑p) ∘ ⇑q) = sn q * u (x ∘ ⇑(p * q)) -/ rfl
lemma Op.ay {O} (o : Op O) (h : Nice u) : O (Ay u) = Ay (O u) := by
  ext x; unfold Ay; rw [o.sum _ fun p _ => (h.pm p).cmul _]; /-> x : X n  ⊢ ∑ i, O (fun x => sn i * u (x ∘ ⇑i)) x = ∑ p, sn p * O u (x ∘ ⇑p) -/ simp only [o.cmul,o.pm]
lemma Λ_hi (h : Sq u) (k : Sq v) : HI (fun x => u x*Ay v x) ⟪Λ u,Λ v⟫ := by
  refine (h.hi k.ay).cg (fun _ => rfl) ?_
  --> ⊢ ⟪Λ u, Λ v⟫ = ⟪tL u, tL (Ay v)⟫
  rw [Λ,Λ,real_inner_smul_left,real_inner_smul_right,(h.ay.hi k.ay).eq (HI.sum univ fun p _ => (h.hi k.ay).mp (mp_perm p)) fun x => by simp only [as_ay v _ x]; rw [Ay,sum_mul]; exact sum_congr rfl fun _ _ => by ring,← mul_assoc,← mul_inv,Real.mul_self_sqrt (by positivity)]
  --> ⊢ (↑n.factorial)⁻¹ * ∑ i, ⟪tL u, tL (Ay v)⟫ = ⟪tL u, tL (Ay v)⟫
  simp [Fintype.card_perm,Nat.factorial_ne_zero]
lemma Λ_add (h : Sq u) (k : Sq v) : Λ (fun x => u x+v x) = Λ u+Λ v := by
  simp only [Λ,← smul_add,← tL_add h.ay k.ay]; congr 2; ext; /-> x✝ : X n  ⊢ Ay (fun x => u x + v x) x✝ = Ay u x✝ + Ay v x✝ -/ simp [Ay,mul_add,sum_add_distrib]
lemma Λ_cmul (h : Sq u) (c : ℝ) : Λ (fun x => c*u x) = c•Λ u := by
  rw [Λ,Λ,smul_comm,← tL_cmul h.ay c]; congr 2; ext; /-> x✝ : X n  ⊢ Ay (fun x => c * u x) x✝ = c * Ay u x✝ -/ simp [Ay,mul_sum,mul_left_comm]
lemma Λ_sub (h : Sq u) (k : Sq v) : Λ (fun x => u x-v x) = Λ u-Λ v := by rw [eq_sub_iff_add_eq,← Λ_add (h.sub k) k]; /-> ⊢ (Λ fun x => u x - v x + v x) = Λ u -/ simp
lemma Λ_sum {ι : Type} (s : Finset ι) {f : ι → X n → ℝ} (h : ∀ i∈s, Sq (f i)) : Λ (fun x => ∑ i∈s, f i x) = ∑ i∈s, Λ (f i) := by
  simp only [Λ,← smul_sum,← tL_sum s fun i k => (h i k).ay]; congr 2; ext; simp only [Ay,mul_sum]; /-> x✝ : X n  ⊢ ∑ x, ∑ i ∈ s, sn x * f i (x✝ ∘ ⇑x) = ∑ i ∈ s, ∑ p, sn p * f i (x✝ ∘ ⇑p) -/ exact sum_comm
def rowv (i : ℕ) (co : ℕ → ℕ → ℝ) (M : ℕ → ℕ → ℕ → ℝ) := ∑ u∈range 4, co i u*∑ j∈range (i+1), (if j = i then 1 else 2:ℕ)*∑ v∈range 4, M j u v*co j v
def OL (N : ℕ) (co : ℕ → ℕ → ℝ) (f : ℕ → X n → ℝ) (x : X n) := ∑ j∈range N, ∑ u∈range 4, co j u*O4 u (f j) x
lemma sq_OL {N co} {f : ℕ → X n → ℝ} (h : ∀ j < N, Nice (f j)) : Sq (OL N co f) := Sq.sum' _ fun j l => Sq.sum _ fun u => ((h j (mem_range.1 l)).o4 u).cmul _
lemma row_ok {N np : ℕ} {f : ℕ → X n → ℝ} {g : ℕ → ℕ → X n → ℝ} (hf : ∀ j < N, Nice (f j) ∧ ∀ x, Ay (f j) x = ∑ p∈range np, g j p x) (hg : ∀ j < N, ∀ p < np, Nice (g j p)) {M : ℕ → ℕ → ℕ → ℕ → ℕ → ℝ}
    (h : ∀ i < N, ∀ j < N, ∀ p < np, ∀ u v, u < 4 → v < 4 → HI (fun x => O4 u (f i) x*O4 v (g j p) x) (M i j p u v)) (co) : ‖Λ (OL N co f)‖^2 = ∑ i∈range N, rowv i co fun j u v => ∑ p∈range np, M i j p u v := by
  simp only [← mem_range] at hf hg h
  --> hf : ∀ j ∈ range N, Nice (f j) ∧ ∀ (x : X n), Ay (f j) x = ∑ p ∈ range np, g j p x
  --> hg : ∀ j ∈ range N, ∀ p ∈ range np, Nice (g j p)
  --> h : ∀ i ∈ range N, ∀ j ∈ range N, ∀ p ∈ range np, ∀ (u v : ℕ), u ∈ range 4 → v ∈ range 4 → …
  unfold OL; rw [Λ_sum _ fun j l => Sq.sum _ fun u => ((hf j l).1.o4 u).cmul _,sum_congr rfl fun j l => (Λ_sum _ fun u _ => ((hf j l).1.o4 u).cmul _).trans (sum_congr rfl fun u _ => Λ_cmul ((hf j l).1.o4 u) _)]
  --> ⊢ ‖∑ j ∈ range N, ∑ u ∈ range 4, co j u • Λ (O4 u (f j))‖ ^ 2 = …
  have T (y : ℕ → Hs (X n)) (N) : ‖∑ i∈range N, y i‖^2 = ∑ i∈range N, ⟪y i,∑ j∈range (i+1), ((if j = i then 1 else 2:ℕ):ℝ)•y j⟫ := by
    induction N with
    --> hf : ∀ j ∈ range N, Nice (f j) ∧ ∀ (x : X n), Ay (f j) x = ∑ p ∈ range np, g j p x
    --> hg : ∀ j ∈ range N, ∀ p ∈ range np, Nice (g j p);  h : ∀ i ∈ range N, ∀ j ∈ range N, …
    --> ⊢ ‖∑ i ∈ range 0, y i‖ ^ 2 = ∑ i ∈ range 0, ⟪y i, ∑ j ∈ range (i + 1), ↑(if j = i then 1 else 2) • y j⟫
    | zero => simp
    --> ih : ‖∑ i ∈ range N, y i‖ ^ 2 = ∑ i ∈ range N, ⟪y i, ∑ j ∈ range (i + 1), ↑(if j = i then 1 else 2) • y j⟫
    --> ⊢ ‖∑ i ∈ range (N + 1), y i‖ ^ 2 = ∑ i ∈ range (N + 1), …
    | succ N ih => rw [sum_range_succ,sum_range_succ,← ih,sum_range_succ,sum_congr (f := fun j => _•y j) (g := fun j => (2:ℝ)•y j) rfl fun j l => by simp [(mem_range.1 l).ne],← smul_sum,norm_add_sq_real]; /-> ⊢ ‖∑ x ∈ range N, y x‖ ^ 2 + 2 * ⟪∑ x ∈ range N, y x, y N⟫ + ‖y N‖ ^ 2 = ‖∑ i ∈ range N, y i‖ ^ 2 + ⟪y N, 2 • ∑ x ∈ range N, y x + ↑(if N = N then 1 else 2) • y N⟫ -/ simp [inner_add_right,real_inner_smul_right,real_inner_comm,add_assoc]
  rw [T]; refine sum_congr rfl fun i l => ?_
  --> i : ℕ;  l : i ∈ range N
  --> ⊢ ⟪∑ u ∈ range 4, co i u • Λ (O4 u (f i)), ∑ j ∈ range (i + 1), ↑(if j = i then 1 else 2) • …⟫ = …
  simp only [sum_inner,real_inner_smul_left]; simp only [inner_sum,real_inner_smul_right]
  --> ⊢ ∑ x ∈ range 4, co i x * ∑ x_1 ∈ range (i + 1), ↑(if x_1 = i then 1 else 2) * ∑ x_2 ∈ range 4, co x_1 x_2 * ⟪Λ (O4 x (f i)), Λ (O4 x_2 (f x_1))⟫ = …
  refine sum_congr rfl fun u hu => congrArg _ (sum_congr rfl fun j o => congrArg _ (sum_congr rfl fun v hv => ?_))
  --> u : ℕ;  hu : u ∈ range 4;  j : ℕ;  o : j ∈ range (i + 1);  v : ℕ;  hv : v ∈ range 4
  --> ⊢ co j v * ⟪Λ (O4 u (f i)), Λ (O4 v (f j))⟫ = (fun j u v => ∑ p ∈ range np, M i j p u v) j u v * co j v
  have o : j∈range N := by simp at *; /-> hf : ∀ j < N, Nice (f j) ∧ ∀ (x : X n), Ay (f j) x = ∑ p ∈ range np, g j p x;  hg : ∀ j < N, ∀ p < np, Nice (g j p);  h : ∀ i < N, ∀ j < N, ∀ p < np, ∀ (u v : ℕ), u < 4 → v < 4 → …;  T : ∀ (y : ℕ → ↥(Hs (X n))) (N : ℕ), ‖∑ i ∈ range N, y i‖ ^ 2 = ∑ x ∈ range N, ⟪y x, ∑ x_1 ∈ range (x + 1), if x_1 = x then y x_1 else 2 • y x_1⟫;  l : i < N;  hu : u < 4;  o : j ≤ i;  hv : v < 4  ⊢ j < N -/ omega
  rw [mul_comm]; congr 1
  --> ⊢ ⟪Λ (O4 u (f i)), Λ (O4 v (f j))⟫ = (fun j u v => ∑ p ∈ range np, M i j p u v) j u v
  exact (Λ_hi ((hf i l).1.o4 u) ((hf j o).1.o4 v)).eq (HI.sum _ fun p k => h i l j o p k u v hu hv) fun x => by rw [← (op4 v).ay (hf j o).1,funext (hf j o).2,(op4 v).sum _ (hg j o),mul_sum]
end
end
section

lemma ay4 (f : X 4 → ℝ) (x) : Ay f x = f ![x 0,x 1,x 2,x 3]-f ![x 0,x 1,x 3,x 2]-f ![x 0,x 2,x 1,x 3]+f ![x 0,x 2,x 3,x 1]+f ![x 0,x 3,x 1,x 2]-f ![x 0,x 3,x 2,x 1]-f ![x 1,x 0,x 2,x 3]+f ![x 1,x 0,x 3,x 2]+f ![x 1,x 2,x 0,x 3]-f ![x 1,x 2,x 3,x 0]-f ![x 1,x 3,x 0,x 2]+f ![x 1,x 3,x 2,x 0]+f ![x 2,x 0,x 1,x 3]-f ![x 2,x 0,x 3,x 1]-f ![x 2,x 1,x 0,x 3]+f ![x 2,x 1,x 3,x 0]+f ![x 2,x 3,x 0,x 1]-f ![x 2,x 3,x 1,x 0]-f ![x 3,x 0,x 1,x 2]+f ![x 3,x 0,x 2,x 1]+f ![x 3,x 1,x 0,x 2]-f ![x 3,x 1,x 2,x 0]-f ![x 3,x 2,x 0,x 1]+f ![x 3,x 2,x 1,x 0] := by
  have : (univ : Finset (Equiv.Perm (Fin 4))).val.map (fun p => (p 0,p 1,p 2,p 3,(p.sign:ℤ))) = ([(0, 1, 2, 3, 1),(0, 1, 3, 2, -1),(0, 2, 1, 3, -1),(0, 2, 3, 1, 1),(0, 3, 1, 2, 1),(0, 3, 2, 1, -1),(1, 0, 2, 3, -1),(1, 0, 3, 2, 1),(1, 2, 0, 3, 1),(1, 2, 3, 0, -1),(1, 3, 0, 2, -1),(1, 3, 2, 0, 1),(2, 0, 1, 3, 1),(2, 0, 3, 1, -1),(2, 1, 0, 3, -1),(2, 1, 3, 0, 1),(2, 3, 0, 1, 1),(2, 3, 1, 0, -1),(3, 0, 1, 2, -1),(3, 0, 2, 1, 1),(3, 1, 0, 2, 1),(3, 1, 2, 0, -1),(3, 2, 0, 1, -1),(3, 2, 1, 0, 1)] : List (Fin 4×Fin 4×Fin 4×Fin 4×ℤ)) := by decide +kernel
  have := congrArg (fun m => (m.map fun p : Fin 4×Fin 4×Fin 4×Fin 4×ℤ => p.2.2.2.2*f ![x p.1,x p.2.1,x p.2.2.1,x p.2.2.2.1]).sum) this
  --> this : (Multiset.map (fun p => ↑p.2.2.2.2 * f ![x p.1, x p.2.1, x p.2.2.1, x p.2.2.2.1]) (Multiset.map … univ.val)).sum = (Multiset.map (fun p => ↑p.2.2.2.2 * f ![x p.1, x p.2.1, x p.2.2.1, x p.2.2.2.1]) …).sum
  simp only [Multiset.map_map] at this
  --> this : (Multiset.map (… ∘ fun p => …) univ.val).sum = …
  refine (sum_congr rfl fun p _ => ?_).trans (this.trans (by simp; ring))
  --> p : Equiv.Perm (Fin 4);  x✝ : p ∈ univ
  --> ⊢ sn p * f (x ∘ ⇑p) = ((fun p => ↑p.2.2.2.2 * f ![x p.1, x p.2.1, x p.2.2.1, x p.2.2.2.1]) ∘ fun p => (p 0, p 1, p 2, p 3, ↑(Equiv.Perm.sign p))) p
  exact congrArg (fun y => sn p*f y) (by ext1 i; /-> i : Fin 4  ⊢ (x ∘ ⇑p) i = ![x ((fun p => …) p).1, x ((fun p => (p 0, p 1, p 2, p 3, ↑(Equiv.Perm.sign p))) p).2.1, x ((fun p => (p 0, p 1, p 2, p 3, ↑(Equiv.Perm.sign p))) p).2.2.1, x ((fun p => (p 0, p 1, p 2, p 3, ↑(Equiv.Perm.sign p))) p).2.2.2.1] i -/ fin_cases i <;> rfl)
lemma ay2 (f : X 2 → ℝ) (x) : Ay f x = f ![x 0,x 1]-f ![x 1,x 0] := by
  rw [Ay,show (univ : Finset (Equiv.Perm (Fin 2))) = {1,Equiv.swap 0 1} by decide,sum_pair (by decide),sn_sw (by decide)]
  --> ⊢ sn 1 * f (x ∘ ⇑1) + -1 * f (x ∘ ⇑(Equiv.swap 0 1)) = f ![x 0, x 1] - f ![x 1, x 0]
  simp [sn,sub_eq_add_neg]; /-> ⊢ f x + -f (x ∘ ⇑(Equiv.swap 0 1)) = f ![x 0, x 1] + -f ![x 1, x 0] -/ exact congrArg₂ (fun a b => f a+ -f b) (by ext1 i; fin_cases i <;> rfl) (by ext1 i; /-> i : Fin 2  ⊢ (x ∘ ⇑(Equiv.swap 0 1)) i = ![x 1, x 0] i -/ fin_cases i <;> rfl)
lemma eta2 (x : X 2) : ![x 0,x 1] = x := by ext1 i; fin_cases i <;> rfl
def tp (a b : Space → ℝ) (x : X 2) := a (x 0)*b (x 1)
def T3 (f : X 2 → ℝ) (c d : Space → ℝ) (x : X 4) := f ![x 0,x 1]*(c (x 2)*d (x 3))
def Ct (u : X 2 → ℝ) (q : Space → ℝ) (x : Space) := ∫ y, q y*u ![x,y]
lemma mp2 : MeasurePreserving fun x : X 2 => (x 0,x 1) := volume_preserving_finTwoArrow Space
lemma mp2' : MeasurePreserving fun x : Space×Space => (![x.1,x.2] : X 2) := (volume_preserving_finTwoArrow Space).symm
lemma mp2s : MeasurePreserving fun x : Space×Space => (![x.2,x.1] : X 2) := mp2'.comp Measure.measurePreserving_swap
lemma mp4 : MeasurePreserving fun x : X 4 => ((![x 0,x 1] : X 2),(![x 2,x 3] : X 2)) := by
  have i := MeasurePreserving.id (volume : Measure Space)
  --> i : MeasurePreserving id volume volume
  exact (mp2'.prod (mp2'.comp mp2)).comp ((measurePreserving_prodAssoc volume volume volume).symm.comp ((i.prod (mp_rem (n := 2) 0)).comp (mp_rem (n := 3) 0)))
section
variable {f g : X 2 → ℝ} {a b c d p q : Space → ℝ}
@[fun_prop] lemma Sq.tp (h : Sq a) (k : Sq b) : Sq (tp a b) := (h.prod k).mp mp2
@[fun_prop] lemma Sq.t3 (h : Sq f) (k : Sq c) (l : Sq d) : Sq (T3 f c d) := (h.prod (k.tp l)).mp mp4
lemma Sq.ct (h : Sq f) (k : Sq q) : Sq (Ct f q) := (h.mp mp2s).contr k
lemma tp_in (ha : Sq a) (hb : Sq b) (hc : Sq c) (hd : Sq d) : ⟪tL (tp a b),tL (tp c d)⟫ = ⟪tL a,tL c⟫*⟪tL b,tL d⟫ :=
  ((ha.tp hb).hi (hc.tp hd)).eq (((ha.hi hc).prod (hb.hi hd)).mp mp2) fun x => by simp only [tp]; /-> ⊢ a (x 0) * b (x 1) * (c (x 0) * d (x 1)) = a (x 0) * c (x 0) * (b (x 1) * d (x 1)) -/ ring
lemma ct_in (h : Sq f) (k : Sq q) (l : Sq a) : ⟪tL a,tL (Ct f q)⟫ = ⟪tL (tp a q),tL f⟫ :=
  (l.hi (h.ct k)).eq (((l.tp k).hi h).mp mp2s).fub fun x => by simp [Ct,tp,mul_assoc,integral_const_mul]
lemma ct_n (h : Sq f) (k : Sq q) : ‖tL (Ct f q)‖ ≤ ‖tL q‖*‖tL f‖ := by
  have l := h.ct k
  --> l : Sq (Ct f q)
  have := tp_in l k l k
  --> this : ⟪tL (tp (Ct f q) q), tL (tp (Ct f q) q)⟫ = ⟪tL (Ct f q), tL (Ct f q)⟫ * ⟪tL q, tL q⟫
  simp only [real_inner_self_eq_norm_sq,← mul_pow] at this
  --> this : ‖tL (tp (Ct f q) q)‖ ^ 2 = (‖tL (Ct f q)‖ * ‖tL q‖) ^ 2
  have e := (ct_in h k l).trans_le (real_inner_le_norm _ _)
  --> e : ⟪tL (Ct f q), tL (Ct f q)⟫ ≤ ‖tL (tp (Ct f q) q)‖ * ‖tL f‖
  rw [(sq_eq_sq₀ (by positivity) (by positivity)).1 this,real_inner_self_eq_norm_sq] at e
  --> e : ‖tL (Ct f q)‖ ^ 2 ≤ ‖tL (Ct f q)‖ * ‖tL q‖ * ‖tL f‖
  by_contra! n; /-> n : ‖tL q‖ * ‖tL f‖ < ‖tL (Ct f q)‖  ⊢ False -/ nlinarith [mul_nonneg (norm_nonneg (tL q)) (norm_nonneg (tL f))]
lemma ay_n (f : X 2 → ℝ) : ‖tL (Ay f)‖ ≤ 1.415*‖Λ f‖ := by
  rw [Λ,norm_smul,← mul_assoc]; apply le_mul_of_one_le_left (norm_nonneg _)
  --> ⊢ 1 ≤ 1.415 * ‖(√↑(Nat.factorial 2))⁻¹‖
  rw [Real.norm_of_nonneg (by positivity),le_mul_inv_iff₀ (by positivity),one_mul,Real.sqrt_le_iff]; /-> ⊢ 0 ≤ 1.415 ∧ ↑(Nat.factorial 2) ≤ 1.415 ^ 2 -/ norm_num
lemma Λ_in {n} {u v : X n → ℝ} (h : Sq u) (k : Sq v) : ⟪Λ u,Λ v⟫ = ⟪tL u,tL (Ay v)⟫ := (Λ_hi h k).eq (h.hi k.ay) fun _ => rfl
lemma tpΛ (ha : Sq a) (hb : Sq b) (hc : Sq c) (hd : Sq d) : ⟪Λ (tp a b),Λ (tp c d)⟫ = ⟪tL a,tL c⟫*⟪tL b,tL d⟫-⟪tL a,tL d⟫*⟪tL b,tL c⟫ :=
  (Λ_hi (ha.tp hb) (hc.tp hd)).eq ((((ha.hi hc).prod (hb.hi hd)).sub ((ha.hi hd).prod (hb.hi hc))).mp mp2) fun x => by simp [tp,ay2]; /-> ⊢ a (x 0) * b (x 1) * (c (x 0) * d (x 1) - c (x 1) * d (x 0)) = a (x 0) * c (x 0) * (b (x 1) * d (x 1)) - a (x 0) * d (x 0) * (b (x 1) * c (x 1)) -/ ring
lemma hring (hf : Sq f) (hg : Sq g) (hq : Sq q) (hp : Sq p) (hc : Sq c) (hd : Sq d) : HI (fun x : X 4 => q (x 1)*f ![x 0,x 1]*(p (x 2)*g ![x 0,x 2])*(c (x 3)*d (x 3))) (⟪tL (Ct f q),tL (Ct g p)⟫*⟪tL c,tL d⟫) := by
  have i := (hf.t3 hp hc).hi ((hg.t3 hq hd).mp (mp_perm (Equiv.swap 1 2)))
  --> i : HI (fun x => T3 f p c x * T3 g q d (x ∘ ⇑(Equiv.swap 1 2))) ⟪tL (T3 f p c), tL fun x => T3 g q d (x ∘ ⇑(Equiv.swap 1 2))⟫
  refine i.cg (fun x => by simp [T3,Equiv.swap_apply_def]; ring) ?_
  --> ⊢ ⟪tL (Ct f q), tL (Ct g p)⟫ * ⟪tL c, tL d⟫ = ⟪tL (T3 f p c), tL fun x => T3 g q d (x ∘ ⇑(Equiv.swap 1 2))⟫
  rw [mul_comm]
  --> ⊢ ⟪tL c, tL d⟫ * ⟪tL (Ct f q), tL (Ct g p)⟫ = ⟪tL (T3 f p c), tL fun x => T3 g q d (x ∘ ⇑(Equiv.swap 1 2))⟫
  refine (((hf.ct hq).hi (hg.ct hp)).cmul _).eq (i.mp ((mp_ins 0).comp (Measure.measurePreserving_swap (μ := volume) (ν := volume)))).fub fun x => ?_
  --> x : Space
  --> ⊢ ⟪tL c, tL d⟫ * (Ct f q x * Ct g p x) = ∫ (x_1 : Fin 3 → Space), T3 f p c (((fun p => Fin.insertNth 0 p.1 p.2) ∘ Prod.swap) (x_1, x)) * T3 g q d (((fun p => Fin.insertNth 0 p.1 p.2) ∘ Prod.swap) (x_1, x) ∘ ⇑(Equiv.swap 1 2))
  have := integral_fintype_prod_volume_eq_prod (E := fun _ => Space) ![fun y => q y*f ![x,y],fun y => p y*g ![x,y],fun y => c y*d y]
  --> this : ∫ (x_1 : Fin (Nat.succ 0).succ.succ → Space), ∏ i, ![fun y => q y * f ![x, y], fun y => p y * g ![x, y], fun y => c y * d y] i (x_1 i) = ∏ i, ∫ (x_1 : Space), ![fun y => q y * f ![x, y], fun y => p y * g ![x, y], fun y => c y * d y] i x_1
  simp [Fin.prod_univ_three] at this
  --> this : ∫ (x_1 : Fin 3 → Space), q (x_1 0) * f ![x, x_1 0] * (p (x_1 1) * g ![x, x_1 1]) * (c (x_1 2) * d (x_1 2)) = ((∫ (y : Space), q y * f ![x, y]) * ∫ (y : Space), p y * g ![x, y]) * ∫ (y : Space), c y * d y
  rw [mul_comm,tL_in hc hd,Ct,Ct,← this]; congr 1; ext y
  --> y : Fin 3 → Space
  --> ⊢ q (y 0) * f ![x, y 0] * (p (y 1) * g ![x, y 1]) * (c (y 2) * d (y 2)) = T3 f p c (… (y, x)) * T3 g q d (… (y, x) ∘ ⇑(Equiv.swap 1 2))
  simp only [Function.comp_apply,Prod.swap,Fin.insertNth_zero']
  --> ⊢ … = T3 f p c (Fin.cons x y) * T3 g q d (Fin.cons x y ∘ ⇑(Equiv.swap 1 2))
  show _ = f ![x,y 0]*(p (y 1)*c (y 2))*(g ![x,y 1]*(q (y 0)*d (y 2))); /-> ⊢ … = f ![x, y 0] * (p (y 1) * c (y 2)) * (g ![x, y 1] * (q (y 0) * d (y 2))) -/ ring
def Rg (f g : X 2 → ℝ) (a b c d : Space → ℝ) := ⟪tL (Ct (Ay f) c),tL (Ct (Ay g) a)⟫*⟪tL b,tL d⟫
macro "vs" : tactic => `(tactic| simp only [T3,tp,Matrix.cons_val,Function.comp_apply,Equiv.swap_apply_def,Fin.reduceEq,↓reduceIte])
lemma gam (hf : Sq f) (hg : Sq g) (ha : Sq a) (hb : Sq b) (hc : Sq c) (hd : Sq d) : ⟪Λ (T3 f a b),Λ (T3 g c d)⟫ = ⟪Λ f,Λ g⟫*⟪Λ (tp a b),Λ (tp c d)⟫-Rg f g a b c d+Rg f g a b d c+Rg f g b a c d-Rg f g b a d c+⟪Λ (tp c d),Λ f⟫*⟪Λ (tp a b),Λ g⟫ := by
  have L := Λ_hi (hf.t3 ha hb) (hg.t3 hc hd)
  --> L : HI (fun x => T3 f a b x * Ay (T3 g c d) x) ⟪Λ (T3 f a b), Λ (T3 g c d)⟫
  have m := mp_perm (Equiv.swap (2:Fin 4) 3); have n := mp_perm (Equiv.swap (0:Fin 4) 1)
  --> m : MeasurePreserving (fun x => x ∘ ⇑(Equiv.swap 2 3)) volume volume
  --> n : MeasurePreserving (fun x => x ∘ ⇑(Equiv.swap 0 1)) volume volume
  have R := (((((((Λ_hi hf hg).prod (Λ_hi (ha.tp hb) (hc.tp hd))).mp mp4).sub (hring hf.ay hg.ay hc ha hb hd)).add (hring hf.ay hg.ay hd ha hb hc)).add ((hring hf.ay hg.ay hc hb ha hd).mp m)).sub ((hring hf.ay hg.ay hd hb ha hc).mp m)).add (((Λ_hi (hc.tp hd) hf).prod (Λ_hi (ha.tp hb) hg)).mp mp4)
  have := (L.add (L.mp n)).eq (R.add (R.mp n)) fun x => by simp only [ay4,ay2]; vs; /-> x : X 4  ⊢ (long) -/ ring
  simp only [Rg]; /-> ⊢ ⟪Λ (T3 f a b), Λ (T3 g c d)⟫ = … - ⟪tL (Ct (Ay f) c), tL (Ct (Ay g) a)⟫ * ⟪tL b, tL d⟫ + ⟪tL (Ct (Ay f) d), tL (Ct (Ay g) a)⟫ * ⟪tL b, tL c⟫ + ⟪tL (Ct (Ay f) c), tL (Ct (Ay g) b)⟫ * ⟪tL a, tL d⟫ - ⟪tL (Ct (Ay f) d), tL (Ct (Ay g) b)⟫ * ⟪tL a, tL c⟫ + … -/ linarith
lemma Λ_cg {n} {u v : X n → ℝ} (h : ∀ x, Ay u x = Ay v x) : Λ u = Λ v := by rw [Λ,Λ,funext h]
lemma t3_n (hf : Sq f) (ha : Sq a) (hb : Sq b) : ‖Λ (T3 f a b)‖ ≤ ‖Λ f‖*‖tL a‖*‖tL b‖ := by
  have K {b} (hb : Sq b) (o : ⟪tL a,tL b⟫ = 0) : ‖Λ (T3 f a b)‖ ≤ ‖Λ f‖*‖tL a‖*‖tL b‖ := by
    have g := gam hf hf ha hb ha hb
    --> g : ⟪Λ (T3 f a b), Λ (T3 f a b)⟫ = ⟪Λ f, Λ f⟫ * ⟪Λ (tp a b), Λ (tp a b)⟫ - Rg f f a b a b + Rg f f a b b a + Rg f f b a a b - Rg f f b a b a + ⟪Λ (tp a b), Λ f⟫ * ⟪Λ (tp a b), Λ f⟫
    have c := real_inner_mul_inner_self_le (tL a) (tL (Ct (Ay f) b))
    --> c : ⟪tL a, tL (Ct (Ay f) b)⟫ * ⟪tL a, tL (Ct (Ay f) b)⟫ ≤ ⟪tL a, tL a⟫ * ⟪tL (Ct (Ay f) b), tL (Ct (Ay f) b)⟫
    rw [tpΛ ha hb ha hb,Λ_in (ha.tp hb) hf,← ct_in hf.ay hb ha] at g
    --> g : ⟪Λ (T3 f a b), Λ (T3 f a b)⟫ = ⟪Λ f, Λ f⟫ * (⟪tL a, tL a⟫ * ⟪tL b, tL b⟫ - ⟪tL a, tL b⟫ * ⟪tL b, tL a⟫) - Rg f f a b a b + Rg f f a b b a + Rg f f b a a b - Rg f f b a b a + ⟪tL a, tL (Ct (Ay f) b)⟫ * ⟪tL a, tL (Ct (Ay f) b)⟫
    simp only [Rg,real_inner_comm (tL a) (tL b),o,real_inner_self_eq_norm_sq] at g c
    --> g : ‖Λ (T3 f a b)‖ ^ 2 = ‖Λ f‖ ^ 2 * (‖tL a‖ ^ 2 * ‖tL b‖ ^ 2 - 0 * 0) - ‖tL (Ct (Ay f) a)‖ ^ 2 * ‖tL b‖ ^ 2 + ⟪tL (Ct (Ay f) b), tL (Ct (Ay f) a)⟫ * 0 + ⟪tL (Ct (Ay f) a), tL (Ct (Ay f) b)⟫ * 0 - ‖tL (Ct (Ay f) b)‖ ^ 2 * ‖tL a‖ ^ 2 + …
    --> c : ⟪tL a, tL (Ct (Ay f) b)⟫ * ⟪tL a, tL (Ct (Ay f) b)⟫ ≤ ‖tL a‖ ^ 2 * ‖tL (Ct (Ay f) b)‖ ^ 2
    apply abs_le_of_sq_le_sq' _ (by positivity) |>.2
    --> ⊢ ‖Λ (T3 f a b)‖ ^ 2 ≤ (‖Λ f‖ * ‖tL a‖ * ‖tL b‖) ^ 2
    nlinarith [sq_nonneg (‖tL (Ct (Ay f) a)‖*‖tL b‖)]
  obtain ⟨t,o⟩ : ∃ t : ℝ, ⟪tL a,tL b⟫ = t*‖tL a‖^2 := by
    by_cases z : tL a = 0
    --> z : tL a = 0
    · simp [z]
    --> z : ¬tL a = 0
    exact ⟨_,(div_mul_cancel₀ _ (by simpa)).symm⟩
  have := K (hb.sub (ha.cmul t)); rw [tL_sub hb (ha.cmul t),tL_cmul ha] at this
  --> this : ⟪tL a, tL b - t • tL a⟫ = 0 → ‖Λ (T3 f a fun x => b x - t * a x)‖ ≤ ‖Λ f‖ * ‖tL a‖ * ‖tL b - t • tL a‖
  refine le_trans (le_of_eq (congrArg _ (Λ_cg fun x => by simp only [ay4]; vs; ring))) ((this (by simp [inner_sub_right,real_inner_smul_right,o])).trans ?_)
  --> ⊢ ‖Λ f‖ * ‖tL a‖ * ‖tL b - t • tL a‖ ≤ ‖Λ f‖ * ‖tL a‖ * ‖tL b‖
  gcongr _*?_; apply abs_le_of_sq_le_sq' _ (by positivity) |>.2
  --> ⊢ ‖tL b - t • tL a‖ ^ 2 ≤ ‖tL b‖ ^ 2
  rw [norm_sub_sq_real,real_inner_smul_right,real_inner_comm,o,norm_smul,mul_pow,Real.norm_eq_abs,sq_abs]; /-> ⊢ ‖tL b‖ ^ 2 - 2 * (t * (t * ‖tL a‖ ^ 2)) + t ^ 2 * ‖tL a‖ ^ 2 ≤ ‖tL b‖ ^ 2 -/ nlinarith [sq_nonneg (t*‖tL a‖)]
lemma tp_n (ha : Sq a) (hb : Sq b) : ‖Λ (tp a b)‖ ≤ ‖tL a‖*‖tL b‖ := by
  have := tpΛ ha hb ha hb
  --> this : ⟪Λ (tp a b), Λ (tp a b)⟫ = ⟪tL a, tL a⟫ * ⟪tL b, tL b⟫ - ⟪tL a, tL b⟫ * ⟪tL b, tL a⟫
  simp only [real_inner_comm (tL a) (tL b),real_inner_self_eq_norm_sq] at this
  --> this : ‖Λ (tp a b)‖ ^ 2 = ‖tL a‖ ^ 2 * ‖tL b‖ ^ 2 - ⟪tL a, tL b⟫ * ⟪tL a, tL b⟫
  apply abs_le_of_sq_le_sq' _ (by positivity) |>.2; /-> ⊢ ‖Λ (tp a b)‖ ^ 2 ≤ (‖tL a‖ * ‖tL b‖) ^ 2 -/ nlinarith [sq_nonneg ⟪tL a,tL b⟫]
lemma gamP (hf : Sq f) (ha : Sq a) (hb : Sq b) {o : ℕ → Space → ℝ} (h : ∀ i, Sq (o i)) : ⟪Λ (T3 (tp (o 0) (o 1)) (o 2) (o 3)),Λ (T3 f a b)⟫ = ∑ t∈range 6, ⟪Λ (tp (o (Numerics.zsa t)) (o (Numerics.zsb t))),Λ f⟫*⟪Λ (tp a b),Λ (tp (o (Numerics.zsc t)) (o (Numerics.zsd t)))⟫ := by
  rw [real_inner_comm]; simp only [real_inner_comm (Λ f)]
  --> ⊢ ⟪Λ (T3 f a b), Λ (T3 (tp (o 0) (o 1)) (o 2) (o 3))⟫ = ∑ x ∈ range 6, ⟪Λ f, Λ (tp (o (Numerics.zsa x)) (o (Numerics.zsb x)))⟫ * ⟪Λ (tp a b), Λ (tp (o (Numerics.zsc x)) (o (Numerics.zsd x)))⟫
  refine (Λ_hi (hf.t3 ha hb) (((h 0).tp (h 1)).t3 (h 2) (h 3))).eq (HI.sum _ fun t _ => ((Λ_hi hf ((h _).tp (h _))).prod (Λ_hi (ha.tp hb) ((h _).tp (h _)))).mp mp4) fun x => ?_
  --> x : X 4
  --> ⊢ T3 f a b x * Ay (T3 (tp (o 0) (o 1)) (o 2) (o 3)) x = ∑ i ∈ range 6, f (![x 0, x 1], ![x 2, x 3]).1 * Ay (tp (o (Numerics.zsa i)) (o (Numerics.zsb i))) (![x 0, x 1], ![x 2, x 3]).1 * (tp a b (![x 0, x 1], ![x 2, x 3]).2 * Ay (tp (o (Numerics.zsc i)) (o (Numerics.zsd i))) (![x 0, x 1], ![x 2, x 3]).2)
  simp only [ay4,ay2]; vs; simp [sum_range_succ,Numerics.zsa,Numerics.zsb,Numerics.zsc,Numerics.zsd]; ring
lemma Nice.tp (h : Nice a) (k : Nice b) : Nice (tp a b) := h.tens k (.proj 0 : X 2 →L[ℝ] Space) (.proj 1) fun x => (pi_norm_le_iff_of_nonneg (by positivity)).2 fun i => by fin_cases i <;> simp
lemma Nice.t3 (h : Nice f) (k : Nice c) (l : Nice d) : Nice (T3 f c d) := by
  let L (i j : Fin 4) : X 4 →L[ℝ] X 2 := .pi fun k => .proj (![i,j] k)
  have e (i j x) : L i j x = ![x i,x j] := by ext1 k; /-> k : Fin 2  ⊢ (L i j) x k = ![x i, x j] k -/ fin_cases k <;> rfl
  have := h.tens (k.tp l) (L 0 1) (L 2 3) fun x => (pi_norm_le_iff_of_nonneg (by positivity)).2 fun i => by
    --> x : X 4;  i : Fin 4  ⊢ ‖x i‖ ≤ ‖(L 0 1) x‖ + ‖(L 2 3) x‖
    have p := norm_le_pi_norm (L 0 1 x); have q := norm_le_pi_norm (L 2 3 x)
    --> p : ∀ (i : Fin 2), ‖(L 0 1) x i‖ ≤ ‖(L 0 1) x‖;  q : ∀ (i : Fin 2), ‖(L 2 3) x i‖ ≤ ‖(L 2 3) x‖
    fin_cases i
    --> ⊢ ‖x ((fun i => i) ⟨0, ⋯⟩)‖ ≤ ‖(L 0 1) x‖ + ‖(L 2 3) x‖
    exacts [le_add_of_le_of_nonneg (p 0) (norm_nonneg _),le_add_of_le_of_nonneg (p 1) (norm_nonneg _),le_add_of_nonneg_of_le (norm_nonneg _) (q 0),le_add_of_nonneg_of_le (norm_nonneg _) (q 1)]
  --> this : Nice fun x => f ((L 0 1) x) * _root_.tp c d ((L 2 3) x)
  simp only [e] at this; /-> this : Nice fun x => f ![x 0, x 1] * _root_.tp c d ![x 2, x 3] -/ exact this
def k1 (e : ℝ) (c : Space → ℝ) (y : Space) := -1/2*(∑ k, DD (e3 k) (DD (e3 k) c) y)-24*(c y/‖y‖)-e*c y
lemma k1_eq (e c) (x : X 1) : Kk e (fun x => c (x 0)) x = k1 e c (x 0) := by simp [Kk,H0,Tk,Vn,k1,DD,ee]
lemma k_tp (r s a b x) : Kk (r+s) (tp a b) x = tp (k1 r a) b x+tp a (k1 s b) x := by
  simp [Kk,H0,Tk,Vn,k1,DD,ee,tp,Fin.sum_univ_three]; ring
lemma k_t3 (e r s f a b x) : Kk (e+r+s) (T3 f a b) x = T3 (Kk e f) a b x+T3 f (k1 r a) b x+T3 f a (k1 s b) x := by
  have p (u v : Space) (t : ℝ) (k) : ![u,v]+t•ee 0 k = ![u+t•e3 k,v] := by ext1 i; /-> i : Fin (Nat.succ 0).succ  ⊢ (![u, v] + t • ee 0 k) i = ![u + t • e3 k, v] i -/ fin_cases i <;> simp [ee,-Matrix.cons_add]
  have q (u v : Space) (t : ℝ) (k) : ![u,v]+t•ee 1 k = ![u,v+t•e3 k] := by ext1 i; /-> i : Fin (Nat.succ 0).succ  ⊢ (![u, v] + t • ee 1 k) i = ![u, v + t • e3 k] i -/ fin_cases i <;> simp [ee,-Matrix.cons_add]
  simp only [Kk,H0,Tk,Vn,k1,DD,T3,Fin.sum_univ_two,p,q]
  simp [ee,Fin.sum_univ_three,Fin.sum_univ_four]; ring
end
def Ap (x m e : ℝ) := |x-m| ≤ e
section
variable {x y m n e f : ℝ}
lemma Ap.of (h : x = m) : Ap x m 0 := by simp [Ap,h]
lemma Ap.add (h : Ap x m e) (k : Ap y n f) : Ap (x+y) (m+n) (e+f) := by unfold Ap at *; grind
lemma Ap.sub (h : Ap x m e) (k : Ap y n f) : Ap (x-y) (m-n) (e+f) := by unfold Ap at *; grind
lemma Ap.cmul (h : Ap x m e) (c : ℝ) : Ap (c*x) (c*m) (|c| *e) := by unfold Ap at *; rw [← mul_sub,abs_mul]; gcongr
lemma Ap.sum {x m e : ℕ → ℝ} (N) (h : ∀ i < N, Ap (x i) (m i) (e i)) : Ap (∑ i∈range N, x i) (∑ i∈range N, m i) (∑ i∈range N, e i) := by
  rw [Ap,← sum_sub_distrib]; /-> ⊢ |∑ x_1 ∈ range N, (x x_1 - m x_1)| ≤ ∑ i ∈ range N, e i -/ exact (abs_sum_le_sum_abs _ _).trans (sum_le_sum fun i l => h i (mem_range.1 l))
lemma Ap.cg (h : Ap x m e) (a : y = x) (b : n = m) (c : e = f) : Ap y n f := by subst_vars; /-> h : Ap y n f -/ exact h
lemma Ap.le (h : Ap x m e) : x ≤ m+e := by unfold Ap at h; grind
lemma Ap.ge (h : Ap x m e) : m-e ≤ x := by unfold Ap at h; grind
variable {V : Type} [NormedAddCommGroup V] [InnerProductSpace ℝ V] {u v : V}
lemma nle (h : ‖u‖^2 ≤ e) : ‖u‖ ≤ √e := Real.le_sqrt_of_sq_le h
lemma cs (h : ‖u‖ ≤ e) (k : ‖v‖ ≤ f) : Ap ⟪u,v⟫ 0 (e*f) := by
  rw [Ap,sub_zero]; /-> ⊢ |⟪u, v⟫| ≤ e * f -/ exact (abs_real_inner_le_norm _ _).trans (mul_le_mul h k (norm_nonneg _) ((norm_nonneg _).trans h))
lemma ntri {w : V} (h : ‖u-v‖ ≤ e) (k : ‖v-w‖ ≤ f) : ‖u-w‖ ≤ e+f := (norm_sub_le_norm_sub_add_norm_sub _ v _).trans (add_le_add h k)
lemma nadd (h : ‖v‖ ≤ e) (k : ‖u-v‖ ≤ f) : ‖u‖ ≤ e+f := (norm_le_insert' u v).trans (add_le_add h k)
lemma mle {a b : ℝ} (h : a ≤ e) (k : b ≤ f) (p : 0 ≤ a := by positivity) (q : 0 ≤ b := by positivity) : a*b ≤ e*f := mul_le_mul h k q (p.trans h)
end
open Numerics
def rowN (f i L : ℕ) (co : ℕ → ℕ → ℕ → ℝ) (M : ℕ → ℕ → ℕ → ℝ) := ∑ l∈range L, zchk f i l (∑ u∈range 4, if co l i u = 0 then co l i u else co l i u*∑ j∈range (i+1), (if j = i then 1 else 2:ℕ)*∑ v∈range 4, M j u v*co l j v)
lemma chk_ok {f i L t} {x : ℕ → ℝ} (h : ∑ l∈range L, zchk f i l (x l) ≤ t) (l) (k : l < L) : Ap (x l) (zdat f i l) t :=
  (single_le_sum (f := fun l => zchk f i l (x l)) (fun _ _ => abs_nonneg _) (mem_range.2 k)).trans h
lemma rowN_ok {f N L co t} {M : ℕ → _} (h : ∀ i < N, rowN f i L co (M i) ≤ t) (l) (k : l < L) : Ap (∑ i∈range N, rowv i (co l) (M i)) (ztot f N l) (N*t) :=
  (Ap.sum N fun i o => chk_ok (h i o) l k).cg (sum_congr rfl fun i _ => sum_congr rfl fun u _ => by by_cases z : co l i u = 0 <;> simp [z]) rfl (by simp)
lemma c4_sum {n} (a h v) (f : X n → ℝ) (x) : ∑ u∈range 4, zc4 a h v u*O4 u f x = a*f x+h*H0 f x+v*Ve f x := by simp [sum_range_succ,zc4,O4,H0]; /-> ⊢ a * f x + h * Tk f x + -(24 * h * Vn f x) = a * f x + h * (Tk f x - 24 * Vn f x) -/ ring
def LC {α : Type} (N : ℕ) (c : ℕ → ℝ) (f : ℕ → α → ℝ) (x : α) := ∑ j∈range N, c j*f j x
lemma Op.lc {n O} (o : Op (n := n) O) {N f} (h : ∀ j < N, Nice (f j)) (c x) : O (LC N c f) x = ∑ j∈range N, c j*O (f j) x := by
  unfold LC; rw [o.sum _ fun j l => (h j (mem_range.1 l)).cmul _]; /-> ⊢ ∑ i ∈ range N, O (fun x => c i * f i x) x = ∑ j ∈ range N, c j * O (f j) x -/ simp only [o.cmul]
lemma Nice.lc {E : Type} [NormedAddCommGroup E] [NormedSpace ℝ E] {N} {f : ℕ → E → ℝ} (h : ∀ j < N, Nice (f j)) (c) : Nice (LC N c f) := Nice.sum' _ fun j l => (h j (mem_range.1 l)).cmul _
def dfn (n : ℕ) (v : ℕ → ℝ) (a : ℕ) := if a < n then v a else v (zhi (a-n))-v (zlo (a-n))
def chn (n a : ℕ) (i : Fin n) : ℝ := dfn n (fun k => if i.1 = k then 1 else 0) a
lemma Ve2 (f : X 2 → ℝ) (x) : Ve f x = f x/‖x 1-x 0‖ := by simp [Ve_eq,norm_sub_rev (x 0)]; /-> ⊢ ‖x 1 - x 0‖⁻¹ * f x = f x / ‖x 1 - x 0‖ -/ ring
lemma Ve4 (f : X 4 → ℝ) (x) : Ve f x = f x*(‖x 1-x 0‖⁻¹+‖x 2-x 0‖⁻¹+‖x 2-x 1‖⁻¹+‖x 3-x 0‖⁻¹+‖x 3-x 1‖⁻¹+‖x 3-x 2‖⁻¹) := by
  simp only [Ve,← filter_gt_eq_Iio,sum_filter,Fin.sum_univ_four]; simp; /-> ⊢ f x / ‖x 1 - x 0‖ + (f x / ‖x 2 - x 0‖ + f x / ‖x 2 - x 1‖) + (f x / ‖x 3 - x 0‖ + f x / ‖x 3 - x 1‖ + f x / ‖x 3 - x 2‖) = … -/ ring
macro "chs" : tactic => `(tactic| simp [rr,chn,dfn,zhi,zlo,Fin.sum_univ_four,neg_add_eq_sub,sum_range_succ,Vn,Ve2,Ve4,funext_iff,Fin.exists_fin_succ,Fin.forall_fin_succ])
lemma ch1 : Chs 1 (chn 1) := ⟨le_rfl,by simp,by chs,by simp,fun a l f h => by interval_cases a; chs; exact sq_n h _,by chs,by simp [Ve_eq]⟩
lemma ch2 : Chs 3 (chn 2) := ⟨by simp,by simp,fun a l => by interval_cases a <;> chs,fun a l b k t => by interval_cases a <;> interval_cases b <;> chs,fun a l f h => by interval_cases a <;> chs <;> first | (with_reducible exact sq_n h _) | exact sq_e h (by decide),by chs,by chs⟩
lemma ch4 : Chs 10 (chn 4) := ⟨by simp,by simp,fun a l => by interval_cases a <;> chs,fun a l b k t => by interval_cases a <;> interval_cases b <;> chs,fun a l f h => by interval_cases a <;> chs <;> first | (with_reducible exact sq_n h _) | exact sq_e h (by decide),by chs,fun f x => by chs; /-> ⊢ f x * (‖x 1 - x 0‖⁻¹ + ‖x 2 - x 0‖⁻¹ + ‖x 2 - x 1‖⁻¹ + ‖x 3 - x 0‖⁻¹ + ‖x 3 - x 1‖⁻¹ + ‖x 3 - x 2‖⁻¹) = f x / ‖x 1 - x 0‖ + f x / ‖x 2 - x 0‖ + f x / ‖x 2 - x 1‖ + f x / ‖x 3 - x 0‖ + f x / ‖x 3 - x 1‖ + f x / ‖x 3 - x 2‖ -/ ring⟩
macro "po" : tactic => `(tactic| repeat' with_reducible first | exact Po.c _ | exact po_c _ _ | apply Po.add | apply Po.sub | apply Po.mul | apply Po.pow | (apply Po.sum; intro _))
def VQ {n} (q : ℕ → ℝ) (m : ℕ) (A : Mt n) := ∀ x : X n, ∑ a∈range m, q a*rr (chn n a) x^2 = -2*∑ i, ∑ k, (∑ j, A i j*x j k)^2
lemma pr_of {n m q} {A : Mt n} (h : A.PosDef) (v : VQ q m A) {P PT} (p : Po P) (e : ∀ i k x (t : ℝ), P (x+t•ee i k) = P x+t*(P (x+ee i k)-P x)) (k : ∀ x, ∑ i, ∑ k, (A i i*P x+2*(P (x+ee i k)-P x)*(∑ j, A i j*x j k)) = PT x) : Pr m (chn n) P PT A q :=
  ⟨h,p,fun x => by rw [Tk_g h P _ e,k,v]; /-> ⊢ (PT x - 2 * P x * ∑ i, ∑ k, (∑ j, A i j * (x j).ofLp k) ^ 2) * gs A x = (PT x + P x * (-2 * ∑ i, ∑ k, (∑ j, A i j * (x j).ofLp k) ^ 2)) * gs A x -/ ring⟩
lemma Pr.nice {n m ch P PT A q} (h : Pr (n := n) m ch P PT A q) : Nice fun x => P x*gs A x := h.2.1 _ (nice_g h.1)
structure Fx : Prop where
  ge : ∀ g < 11, ∀ i < zgn g, 0 < zge g i
  r1 : ∀ t < 2, ∀ a < 3, ∀ i < zon (5-2*t) a+zon 4 a, zrow1 (5-2*t) a i ≤ ztol/1000
  pd : ∀ P < 4, ∀ j < znT P, 0 < zat P j 0+zat P j 2 ∧ 0 < zD (zat P j 0) (zat P j 1) (zat P j 2)
  nc : ∀ P < 4, znT P = znC P*8
  r2 : ∀ P < 4, ∀ i < znT P, zrow2 P i ≤ ztol
  ps : ∀ f < 2, ∀ j < zN f, psd 4 fun a b => zA f j a b-if a = b then 0.001 else 0
  r4 : ∀ i < zN 0, zrow4 i ≤ ztol
  r5 : ∀ i < zN 1, zrow5 i ≤ ztol*1000000
  st : ∀ j < zN 0, ∀ P < 4, zst j P ≤ ztol/100000
  fe : ∀ f < 3, ∀ i < zm f, 0 < zfe f i
end
section

open Numerics
def m4 (A : ℕ → ℕ → ℝ) : Mt 4 := .of fun i j => A i j
@[simp] lemma m4_ap (A i j) : m4 A i j = A i j := rfl
lemma df_dot (v : ℕ → ℝ) {a} (l : a < 10) : ∑ i : Fin 4, chn 4 a i*v i = dfn 4 v a := by interval_cases a <;> chs
lemma df_bil (K) {a b} (l : a < 10) (k : b < 10) : chn 4 a ⬝ᵥ m4 K *ᵥ chn 4 b = dfn 4 (fun i => dfn 4 (K i) b) a := by
  rw [← df_dot _ l]; /-> ⊢ chn 4 a ⬝ᵥ m4 K *ᵥ chn 4 b = ∑ i, chn 4 a i * dfn 4 (K ↑i) b -/ simp only [← df_dot _ k,dotProduct,Matrix.mulVec,m4_ap,mul_comm (K _ _)]
def d3 (A : Mt 4) (r s : Fin 3 → Fin 4) := zd3 (A (r 0) (s 0)) (A (r 0) (s 1)) (A (r 0) (s 2)) (A (r 1) (s 0)) (A (r 1) (s 1)) (A (r 1) (s 2)) (A (r 2) (s 0)) (A (r 2) (s 1)) (A (r 2) (s 2))
lemma adj4 (A : Mt 4) (i j) : A.adjugate j i = (-1)^(i.1+j.1)*d3 A i.succAbove j.succAbove := by
  rw [Matrix.adjugate_fin_succ_eq_det_submatrix,Matrix.det_fin_three]; simp only [d3,zd3,Matrix.submatrix_apply]; ring
lemma pds {n} {A : Mt n} (h : A.PosDef) (i j) : A i j = A j i := congrFun₂ (pdT h) j i
macro "sy" s:term : tactic => `(tactic| simp only [($s) 1 0,($s) 2 0,($s) 3 0,($s) 2 1,($s) 3 1,($s) 3 2])
def An (U : Mt 4) := (∀ i j, U i j = -U j i) ∧ ∀ i, U i i = 0
macro "an" s:term : tactic => `(tactic| simp only [($s).2,($s).1 1 0,($s).1 2 0,($s).1 3 0,($s).1 2 1,($s).1 3 1,($s).1 3 2])
macro "m4s" : tactic => `(tactic| simp only [Fin.sum_univ_four,Matrix.mul_apply,dotProduct,Matrix.mulVec,Matrix.transpose_apply,tl,Matrix.add_apply,Matrix.smul_apply,Matrix.vecMulVec_apply,smul_eq_mul,Matrix.of_apply,Matrix.cons_val])
lemma det4 {A : Mt 4} (h : ∀ i j, A i j = A j i) : A.det = zdet (A 0 0) (A 1 1) (A 2 2) (A 3 3) (A 0 1) (A 0 2) (A 0 3) (A 1 2) (A 1 3) (A 2 3) := by
  rw [Matrix.det_succ_row_zero]; simp [Fin.sum_univ_four,Matrix.det_fin_three,Fin.succAbove,zdet]; sy h; ring
def hs (U : Mt 4) : Mt 4 := !![0,U 2 3,-U 1 3,U 1 2; -U 2 3,0,U 0 3,-U 0 2; U 1 3,-U 0 3,0,U 0 1; -U 1 2,U 0 2,-U 0 1,0]
def P2 (U : Mt 4) (x : X 4) := ∑ i, ∑ j, hs U i j*(x i 0*x j 1)
def cx2 (x y : Space) := x 0*y 1-y 0*x 1
lemma P2e (U x) : P2 U x = U 2 3*cx2 (x 0) (x 1)-U 1 3*cx2 (x 0) (x 2)+U 1 2*cx2 (x 0) (x 3)+U 0 3*cx2 (x 1) (x 2)-U 0 2*cx2 (x 1) (x 3)+U 0 1*cx2 (x 2) (x 3) := by
  simp only [P2,hs,cx2]; m4s; ring
def FF (U W A : Mt 4) := (∑ a, ∑ b, (∑ k, U a k*∑ l, W b l*A l k)*A a b)*0.25
lemma w2 {A U W : Mt 4} (h : A.PosDef) (u : An U) (w : An W) : HI (fun x => P2 U x*P2 W x*gs A x) (FF U W A/A.det*(sp^4/√A.det)^3) := by
  have d := h.det_pos.ne'
  --> d : Matrix.det A ≠ 0
  have e : A*hs (A*U*A)*A = A.det•hs U := by
    rw [det4 (pds h)]; ext i j
    --> i j : Fin 4
    --> ⊢ (A * hs (A * U * A) * A) i j = (zdet (A 0 0) (A 1 1) (A 2 2) (A 3 3) (A 0 1) (A 0 2) (A 0 3) (A 1 2) (A 1 3) (A 2 3) • hs U) i j
    obtain rfl|rfl|rfl|rfl : i=0∨i=1∨i=2∨i=3 := (by omega) <;> obtain rfl|rfl|rfl|rfl : j=0∨j=1∨j=2∨j=3 := (by omega) <;> (simp only [hs,zdet]; m4s; sy (pds h); an u; ring)
  have e : A.adjugate*hs U*A.adjugate = A.det•hs (A*U*A) := by
    apply smul_right_injective _ d
    --> ⊢ (fun x => Matrix.det A • x) (Matrix.adjugate A * hs U * Matrix.adjugate A) = (fun x => Matrix.det A • x) (Matrix.det A • hs (A * U * A))
    have := congrArg (fun M => A.adjugate*M*A.adjugate) e.symm
    --> this : Matrix.adjugate A * Matrix.det A • hs U * Matrix.adjugate A = Matrix.adjugate A * (A * hs (A * U * A) * A) * Matrix.adjugate A
    generalize hs (A*U*A) = G at this ⊢
    --> G : Mt 4;  this : … = Matrix.adjugate A * (A * G * A) * Matrix.adjugate A
    --> ⊢ … = (fun x => Matrix.det A • x) (Matrix.det A • G)
    simp only [← Matrix.mul_assoc,Matrix.adjugate_mul] at this
    --> this : Matrix.adjugate A * Matrix.det A • hs U * Matrix.adjugate A = Matrix.det A • 1 * G * A * Matrix.adjugate A
    simpa [Matrix.mul_assoc,Matrix.mul_adjugate] using this
  have f : FF U W A = (∑ k, ∑ l, hs W k l*(A.adjugate*hs U*A.adjugate) k l)/A.det/4 := by
    rw [e]; simp only [FF,hs]; m4s; sy (pds h); an u; an w; field_simp; ring
  refine (HI.sum univ fun k _ => HI.sum univ fun l _ => HI.sum univ fun j _ => HI.sum univ fun i _ => (wick (mo2 h k i) (mo2 h j l) (mo0 h)).cmul (hs U i j*hs W k l)).cg (fun x => ?_) ?_
  --> x : X 4
  --> ⊢ P2 U x * P2 W x * gs A x = ∑ i, ∑ i_1, ∑ i_2, ∑ i_3, hs U i_3 i_2 * hs W i i_1 * (cl 0 x i * cl 0 x i_3 * (cl 1 x i_2 * cl 1 x i_1) * 1 * gs A x)
  · simp only [P2,cl]; m4s; ring
  --> ⊢ FF U W A / Matrix.det A * (sp ^ 4 / √(Matrix.det A)) ^ 3 = ∑ i, ∑ i_1, ∑ i_2, ∑ i_3, hs U i_3 i_2 * hs W i i_1 * (Matrix.adjugate A i i_3 / Matrix.det A / 2 * (Matrix.adjugate A i_2 i_1 / Matrix.det A / 2) * 1 * (sp ^ 4 / √(Matrix.det A)) ^ 3)
  rw [f]; simp only [Matrix.mul_apply,sum_mul,mul_sum,sum_div]
  --> ⊢ ∑ x, ∑ x_1, ∑ x_2, ∑ i, hs W x x_1 * (Matrix.adjugate A x i * hs U i x_2 * Matrix.adjugate A x_2 x_1) / Matrix.det A / 4 / Matrix.det A * (sp ^ 4 / √(Matrix.det A)) ^ 3 = …
  repeat refine sum_congr rfl fun _ _ => ?_
  --> x✝⁷ : Fin 4;  x✝⁶ : x✝⁷ ∈ univ;  x✝⁵ : Fin 4;  x✝⁴ : x✝⁵ ∈ univ;  x✝³ : Fin 4;  x✝² : x✝³ ∈ univ
  --> x✝¹ : Fin 4;  x✝ : x✝¹ ∈ univ
  --> ⊢ hs W x✝⁷ x✝⁵ * (Matrix.adjugate A x✝⁷ x✝¹ * hs U x✝¹ x✝³ * Matrix.adjugate A x✝³ x✝⁵) / Matrix.det A / 4 / Matrix.det A * (sp ^ 4 / √(Matrix.det A)) ^ 3 = hs U x✝¹ x✝³ * hs W x✝⁷ x✝⁵ * (Matrix.adjugate A x✝⁷ x✝¹ / Matrix.det A / 2 * (Matrix.adjugate A x✝³ x✝⁵ / Matrix.det A / 2) * 1 * (sp ^ 4 / √(Matrix.det A)) ^ 3)
  ring
lemma po2 (U) : Po (P2 U) := by unfold P2; /-> ⊢ Po fun x => ∑ i, ∑ j, hs U i j * ((x i).ofLp 0 * (x j).ofLp 1) -/ po
lemma tw2 {A U W : Mt 4} (h : A.PosDef) (u : An U) (w : An W) : Tw (fun x => P2 U x*P2 W x) A (FF U W A) (fun v => v ⬝ᵥ (.of fun a b => ∑ k, U a k*∑ l, W b l*A l k : Mt 4) *ᵥ v*0.5) fun a b => (a ⬝ᵥ U *ᵥ b)*(a ⬝ᵥ W *ᵥ b)*0.5 :=
  ⟨(po2 U).mul (po2 W),fun a => by m4s; an u; ring,fun a b t s p q => (w2 (tl_pd (tl_pd h p a) q b) u w).cg (fun _ => rfl) (by congr 2; simp only [FF]; m4s; sy (pds h); an u; an w; ring)⟩
def dx (x y z : Space) := zd3 (x 0) (x 1) (x 2) (y 0) (y 1) (y 2) (z 0) (z 1) (z 2)
def P3 (v : Fin 4 → ℝ) (x : X 4) := v 0*dx (x 1) (x 2) (x 3)-v 1*dx (x 0) (x 2) (x 3)+v 2*dx (x 0) (x 1) (x 3)-v 3*dx (x 0) (x 1) (x 2)
lemma w3 {A : Mt 4} (h : A.PosDef) (u v) : HI (fun x => P3 u x*P3 v x*gs A x) ((∑ a, ∑ b, u a*A a b*v b)*0.75/A.det*(sp^4/√A.det)^3) := by
  have d := h.det_pos.ne'
  --> d : Matrix.det A ≠ 0
  have K (r s : Fin 3 → Fin 4) : HI (fun x => dx (x (r 0)) (x (r 1)) (x (r 2))*dx (x (s 0)) (x (s 1)) (x (s 2))*gs A x) (d3 A.adjugate r s*0.75/A.det^3*(sp^4/√A.det)^3) := by
    let S : Fin 6 → ℝ := ![1,-1,-1,1,1,-1]; let a : Fin 6 → Fin 3 := ![0,0,1,1,2,2]; let b : Fin 6 → Fin 3 := ![1,2,0,2,0,1]; let c : Fin 6 → Fin 3 := ![2,1,2,0,1,0]
    refine (HI.sum univ fun p _ => HI.sum univ fun q _ => (wick (mo2 h (r (a p)) (s (a q))) (mo2 h (r (b p)) (s (b q))) (mo2 h (r (c p)) (s (c q)))).cmul (S p*S q)).cg (fun x => ?_) ?_ <;> (simp only [Fin.sum_univ_six,S,a,b,c,Matrix.cons_val,dx,d3,zd3,cl]; ring)
  refine (HI.sum univ fun i _ => HI.sum univ fun j _ => (K (Fin.succAbove i) (Fin.succAbove j)).cmul (u i*v j*(-1)^(i.1+j.1))).cg (fun x => by simp [Fin.sum_univ_four,Fin.succAbove,P3]; ring) ?_
  --> ⊢ … * (sp ^ 4 / √(Matrix.det A)) ^ 3 = ∑ i, ∑ i_1, u i * v i_1 * (-1) ^ (↑i + ↑i_1) * (d3 (Matrix.adjugate A) i.succAbove i_1.succAbove * 0.75 / Matrix.det A ^ 3 * (sp ^ 4 / √(Matrix.det A)) ^ 3)
  simp only [sum_mul,sum_div]; refine sum_congr rfl fun i _ => sum_congr rfl fun j _ => ?_
  --> i : Fin 4;  x✝¹ : i ∈ univ;  j : Fin 4;  x✝ : j ∈ univ
  --> ⊢ u i * A i j * v j * 0.75 / Matrix.det A * (sp ^ 4 / √(Matrix.det A)) ^ 3 = u i * v j * (-1) ^ (↑i + ↑j) * (d3 (Matrix.adjugate A) i.succAbove j.succAbove * 0.75 / Matrix.det A ^ 3 * (sp ^ 4 / √(Matrix.det A)) ^ 3)
  have := adj4 A.adjugate i j
  --> this : (Matrix.adjugate A).adjugate j i = (-1) ^ (↑i + ↑j) * d3 (Matrix.adjugate A) i.succAbove j.succAbove
  rw [Matrix.adjugate_adjugate _ (by simp)] at this; simp [pds h j i] at this
  --> this : Matrix.det A ^ 2 * A i j = (-1) ^ (↑i + ↑j) * d3 (Matrix.adjugate A) i.succAbove j.succAbove
  linear_combination (norm := (field_simp; ring)) u i*v j*0.75/A.det^3*(sp^4/√A.det)^3*this
lemma po3 (U) : Po (P3 U) := by unfold P3 dx zd3; po
lemma tw3 {A : Mt 4} (h : A.PosDef) (u v) : Tw (fun x => P3 u x*P3 v x) A ((∑ a, ∑ b, u a*A a b*v b)*0.75) (fun a => (∑ i, a i*u i)*(∑ i, a i*v i)*0.75) fun a b => 0 :=
  ⟨(po3 u).mul (po3 v),fun a => rfl,fun a b t s p q => (w3 (tl_pd (tl_pd h p a) q b) u v).cg (fun _ => rfl) (by congr 2; m4s; ring)⟩
def pk (p : ℕ) (i : Fin 4) : Fin 4 := ⟨zpk p i,Nat.mod_lt _ (by simp)⟩
lemma pk0 : pk 0 = id := by decide +kernel
lemma pki : ∀ p < 24, (pk p).Injective := by decide +kernel
lemma ay_pk (P : (Fin 4 → Fin 4) → X 4 → ℝ) (A : Mt 4) (h : ∀ s x i j, i ≠ j → P (s ∘ Equiv.swap i j) (x ∘ Equiv.swap i j) = -P s x) (x) : Ay (fun x => P (pk 0) x*gs (A.submatrix (pk 0) (pk 0)) x) x = ∑ p∈range 24, P (pk p) x*gs (A.submatrix (pk p) (pk p)) x := by
  have K (p : Equiv.Perm (Fin 4)) : ∀ s x, P (s ∘ p) (x ∘ p) = sn p*P s x := by
    induction p using Equiv.Perm.swap_induction_on with
    --> ⊢ ∀ (s : Fin 4 → Fin 4) (x : Fin 4 → Space), P (s ∘ ⇑1) (x ∘ ⇑1) = sn 1 * P s x
    | one => simp [sn]
    --> i j : Fin 4;  e : i ≠ j
    --> ih : ∀ (s : Fin 4 → Fin 4) (x : Fin 4 → Space), P (s ∘ ⇑p) (x ∘ ⇑p) = sn p * P s x
    --> ⊢ ∀ (s : Fin 4 → Fin 4) (x : Fin 4 → Space), P (s ∘ ⇑(Equiv.swap i j * p)) (x ∘ ⇑(Equiv.swap i j * p)) = sn (Equiv.swap i j * p) * P s x
    | swap_mul p i j e ih => intro s x; refine (ih (s ∘ Equiv.swap i j) (x ∘ Equiv.swap i j)).trans ?_; /-> s : Fin 4 → Fin 4;  x : Fin 4 → Space  ⊢ sn p * P (s ∘ ⇑(Equiv.swap i j)) (x ∘ ⇑(Equiv.swap i j)) = sn (Equiv.swap i j * p) * P s x -/ simp [h _ _ i j e,sn_mul,sn_sw e]
  have : (univ : Finset (Equiv.Perm (Fin 4))).val.map (fun p : Equiv.Perm (Fin 4) => ⇑p) = (range 24).val.map pk := by decide +kernel
  have := congrArg (fun m => (m.map fun s => P s x*gs (A.submatrix s s) x).sum) this
  --> this : (Multiset.map (fun s => P s x * gs (Matrix.submatrix A s s) x) (Multiset.map (fun p => ⇑p) univ.val)).sum = (Multiset.map (fun s => P s x * gs (Matrix.submatrix A s s) x) (Multiset.map pk (range 24).val)).sum
  simp only [Multiset.map_map] at this
  --> this : (Multiset.map (… ∘ fun p => ⇑p) univ.val).sum = (Multiset.map (… ∘ pk) (range 24).val).sum
  refine Eq.trans (Fintype.sum_equiv (Equiv.inv _) _ _ fun p => ?_) this
  --> p : Equiv.Perm (Fin 4)
  --> ⊢ sn p * … (x ∘ ⇑p) = ((fun s => P s x * gs (Matrix.submatrix A s s) x) ∘ fun p => ⇑p) ((Equiv.inv (Equiv.Perm (Fin 4))) p)
  have := K p p.symm x; simp only [Equiv.symm_comp_self] at this
  --> this : P id (x ∘ ⇑p) = sn p * P (⇑(Equiv.symm p)) x
  simp only [pk0,this,← mul_assoc,sn_sq,one_mul]
  --> ⊢ P (⇑(Equiv.symm p)) x * gs (Matrix.submatrix A id id) (x ∘ ⇑p) = …
  refine congrArg (fun y => _*Real.exp (-y)) (sum_congr rfl fun k _ => ?_)
  --> k : Fin 3;  x✝ : k ∈ univ
  --> ⊢ q1 (Matrix.submatrix A id id) (cl k (x ∘ ⇑p)) = q1 (Matrix.submatrix A ((fun p => ⇑p) …) ((fun p => ⇑p) ((Equiv.inv (Equiv.Perm (Fin 4))) p))) (cl k x)
  simp only [q1,dotProduct,Matrix.mulVec,mul_sum]
  --> ⊢ ∑ x_1, ∑ i, cl k (x ∘ ⇑p) x_1 * (Matrix.submatrix A id id x_1 i * cl k (x ∘ ⇑p) i) = ∑ x_1, ∑ i, cl k x x_1 * (Matrix.submatrix A (⇑…) (⇑…) x_1 i * cl k x i)
  exact Fintype.sum_equiv p _ _ fun i => Fintype.sum_equiv p _ _ fun j => by simp [cl]
lemma f4 (i : Fin 4) : i=0∨i=1∨i=2∨i=3 := by omega
lemma f3 (i : Fin 3) : i=0∨i=1∨i=2 := by omega
def A4 (f j p : ℕ) := m4 (zAp f j p)
lemma A4_pd (H : Fx) {f j p} (hf : f < 2) (hj : j < zN f) (hp : p < 24) : (A4 f j p).PosDef := by
  refine Matrix.PosDef.submatrix (M := m4 (zA f j)) (.of_dotProduct_mulVec_pos (by ext a b; simp [zA,max_comm,min_comm]) fun x hx => ?_) (pki p hp)
  --> x : Fin 4 → ℝ;  hx : x ≠ 0  ⊢ 0 < star x ⬝ᵥ m4 (zA f j) *ᵥ x
  have := H.ps f hf j hj fun i => x (Fin.ofNat 4 i)
  --> this : 0 ≤ ∑ i ∈ range 4, ∑ j_1 ∈ range 4, x (Fin.ofNat 4 i) * (fun a b => zA f j a b - if a = b then 1e-3 else 0) i j_1 * x (Fin.ofNat 4 j_1)
  have p := q1_pos .one x hx
  --> hp : p✝ < 24;  p : 0 < q1 1 x
  simp [sum_range,Fin.sum_univ_four] at this
  rw [q1,Matrix.one_mulVec] at p
  --> p : 0 < x ⬝ᵥ x
  simp [dotProduct,Matrix.mulVec,Fin.sum_univ_four] at p ⊢; /-> p : 0 < x 0 * x 0 + x 1 * x 1 + x 2 * x 2 + x 3 * x 3  ⊢ 0 < x 0 * (zA f j 0 0 * x 0 + zA f j 0 1 * x 1 + zA f j 0 2 * x 2 + zA f j 0 3 * x 3) + x 1 * (zA f j 1 0 * x 0 + zA f j 1 1 * x 1 + zA f j 1 2 * x 2 + zA f j 1 3 * x 3) + x 2 * (zA f j 2 0 * x 0 + zA f j 2 1 * x 1 + zA f j 2 2 * x 2 + zA f j 2 3 * x 3) + x 3 * (zA f j 3 0 * x 0 + zA f j 3 1 * x 1 + zA f j 3 2 * x 2 + zA f j 3 3 * x 3) -/ linarith
lemma vq4 {f j p} (h : (A4 f j p).PosDef) : VQ (zq4 f j p) 10 (A4 f j p) := fun x => by
  --> ⊢ ∑ a ∈ range 10, zq4 f j p a * rr (chn 4 a) x ^ 2 = -2 * ∑ i, ∑ k, (∑ j_1, A4 f j p i j_1 * (x j_1).ofLp k) ^ 2
  have s (a b) : zAp f j p a b = zAp f j p b a := by simp [zAp,zA,max_comm,min_comm]
  simp only [rr2,sum_range_succ]; simp [zq4,zB,sum_range_succ,chn,dfn,zhi,zlo,Fin.sum_univ_four,Fin.sum_univ_three,A4]; sy s; ring
lemma anW (j p t) : An (m4 (zWt j p t)) := by
  have h (a b) : zW j p a b = -zW j p b a := by simp [zW]
  have k (a b) : zWt j p t a b = -zWt j p t b a := by unfold zWt; split_ifs; exact h a b; rw [h a b,← sum_neg_distrib]; /-> h✝ : ¬t = 0  ⊢ ∑ k ∈ range 4, (5 * zAp 0 j p k k * -zW j p b a - 2 * (zW j p a k * zAp 0 j p k b - zW j p b k * zAp 0 j p k a)) = ∑ x ∈ range 4, -(5 * zAp 0 j p x x * zW j p b a - 2 * (zW j p b x * zAp 0 j p x a - zW j p a x * zAp 0 j p x b)) -/ exact sum_congr rfl fun _ _ => by ring
  exact ⟨fun _ _ => k _ _,fun i => by rw [m4_ap]; /-> i : Fin 4  ⊢ zWt j p t ↑i ↑i = 0 -/ linarith [k i i]⟩
macro "es" : tactic => `(tactic| simp only [Pi.add_apply,Pi.smul_apply,PiLp.add_apply,PiLp.smul_apply,smul_eq_mul,ee_ap,Fin.reduceEq,↓reduceIte,mul_zero,add_zero])
lemma pr2 {j p} (h : (A4 0 j p).PosDef) : Pr 10 (chn 4) (P2 (m4 (zWt j p 0))) (P2 (m4 (zWt j p 1))) (A4 0 j p) (zq4 0 j p) := by
  refine pr_of h (vq4 h) (po2 _) (fun i k x t => ?_) fun x => ?_
  --> i : Fin 4;  k : Fin 3;  x : X 4;  t : ℝ
  --> ⊢ P2 (m4 (zWt j p 0)) (x + t • ee i k) = P2 (m4 (zWt j p 0)) x + t * (P2 (m4 (zWt j p 0)) (x + ee i k) - P2 (m4 (zWt j p 0)) x)
  · simp only [P2e,cx2]; obtain rfl|rfl|rfl := f3 k <;> es <;> simp only [ite_self] <;> ring
  --> x : X 4
  --> ⊢ ∑ i, ∑ k, (A4 0 j p i i * P2 (m4 (zWt j p 0)) x + 2 * (P2 (m4 (zWt j p 0)) (x + ee i k) - P2 (m4 (zWt j p 0)) x) * ∑ j_1, A4 0 j p i j_1 * (x j_1).ofLp k) = P2 (m4 (zWt j p 1)) x
  have u := anW j p 0
  --> u : An (m4 (zWt j p 0))
  have e (a b) : m4 (zWt j p 1) a b = ∑ k, (5*A4 0 j p k k*m4 (zWt j p 0) a b-2*(m4 (zWt j p 0) a k*A4 0 j p k b-m4 (zWt j p 0) b k*A4 0 j p k a)) := by simp [zWt,sum_range,A4]
  simp only [P2e,e,cx2,Fin.sum_univ_four,Fin.sum_univ_three]; es; sy (pds h); an u; ring
def V3 (j p t : ℕ) (i : Fin 4) := zVt j p t i
lemma pr3 {j p} (h : (A4 1 j p).PosDef) : Pr 10 (chn 4) (P3 (V3 j p 0)) (P3 (V3 j p 1)) (A4 1 j p) (zq4 1 j p) := by
  refine pr_of h (vq4 h) (po3 _) (fun i k x t => ?_) fun x => ?_
  --> i : Fin 4;  k : Fin 3;  x : X 4;  t : ℝ
  --> ⊢ P3 (V3 j p 0) (x + t • ee i k) = P3 (V3 j p 0) x + t * (P3 (V3 j p 0) (x + ee i k) - P3 (V3 j p 0) x)
  · simp only [P3,dx,zd3]; obtain rfl|rfl|rfl := f3 k <;> es <;> simp only [ite_self] <;> ring
  --> x : X 4
  --> ⊢ ∑ i, ∑ k, (A4 1 j p i i * P3 (V3 j p 0) x + 2 * (P3 (V3 j p 0) (x + ee i k) - P3 (V3 j p 0) x) * ∑ j_1, A4 1 j p i j_1 * (x j_1).ofLp k) = P3 (V3 j p 1) x
  have e (a) : V3 j p 1 a = ∑ k, (5*A4 1 j p k k*V3 j p 0 a-2*A4 1 j p a k*V3 j p 0 k) := by simp [V3,zVt,sum_range,A4]
  simp only [P3,e,dx,zd3,Fin.sum_univ_four,Fin.sum_univ_three]; es; sy (pds h); ring
def g4 (p j : ℕ) (x : X 4) := P2 (m4 (zWt j p 0)) x*gs (A4 0 j p) x
def g5 (p j : ℕ) (x : X 4) := P3 (V3 j p 0) x*gs (A4 1 j p) x
lemma ay_g4 (j x) : Ay (g4 0 j) x = ∑ p∈range 24, g4 p j x :=
  ay_pk (fun s => P2 (.of fun a b => zW0 0 j (s a) (s b)-zW0 0 j (s b) (s a))) (m4 (zA 0 j)) (fun s x i k e => by
    --> ⊢ P2 (Matrix.of fun a b => zW0 0 j ↑((s ∘ ⇑(Equiv.swap i k)) a) ↑((s ∘ ⇑(Equiv.swap i k)) b) - zW0 0 j ↑((s ∘ ⇑(Equiv.swap i k)) b) ↑((s ∘ ⇑(Equiv.swap i k)) a)) (x ∘ ⇑(Equiv.swap i k)) = -P2 (Matrix.of fun a b => zW0 0 j ↑(s a) ↑(s b) - zW0 0 j ↑(s b) ↑(s a)) x
    simp only [P2e,Matrix.of_apply,cx2]
    obtain rfl|rfl|rfl|rfl := f4 i <;> obtain rfl|rfl|rfl|rfl := f4 k <;> first | exact absurd rfl e | (vs; ring)) x
lemma ay_g5 (j x) : Ay (g5 0 j) x = ∑ p∈range 24, g5 p j x :=
  ay_pk (fun s => P3 fun a => zW0 1 j 0 (s a)) (m4 (zA 1 j)) (fun s x i k e => by
    --> ⊢ P3 (fun a => zW0 1 j 0 ↑((s ∘ ⇑(Equiv.swap i k)) a)) (x ∘ ⇑(Equiv.swap i k)) = -P3 (fun a => zW0 1 j 0 ↑(s a)) x
    simp only [P3,dx,zd3]
    obtain rfl|rfl|rfl|rfl := f4 i <;> obtain rfl|rfl|rfl|rfl := f4 k <;> first | exact absurd rfl e | (vs; ring)) x
def ad4 (A : ℕ → ℕ → ℝ) (a b : ℕ) :=
  let a0 a b := if b ≤ a then zd3 (A (zsk a 0) (zsk b 0)) (A (zsk a 0) (zsk b 1)) (A (zsk a 0) (zsk b 2)) (A (zsk a 1) (zsk b 0)) (A (zsk a 1) (zsk b 1)) (A (zsk a 1) (zsk b 2)) (A (zsk a 2) (zsk b 0)) (A (zsk a 2) (zsk b 1)) (A (zsk a 2) (zsk b 2)) else 0
  if (a+b)%2 = 0 then a0 (max a b) (min a b) else -a0 (max a b) (min a b)
lemma ad4_ok {A} (h : (m4 A).PosDef) : (m4 A).adjugate = m4 (ad4 A) := by
  have s (i : Fin 4) (r : Fin 3) : (i.succAbove r).1 = zsk i r := by revert i r; /-> ⊢ ∀ (i : Fin 4) (r : Fin 3), ↑(i.succAbove r) = zsk ↑i ↑r -/ decide +kernel
  have K (i j : Fin 4) (l : j ≤ i) : (m4 A).adjugate j i = ad4 A i j := by
    rw [adj4,neg_one_pow_eq_ite]; /-> ⊢ (if Even (↑i + ↑j) then 1 else -1) * d3 (m4 A) i.succAbove j.succAbove = ad4 A ↑i ↑j -/ simp [ad4,d3,s,l,Nat.even_iff]
  ext i j; rcases le_total i j with l|l
  --> i j : Fin 4;  l : i ≤ j  ⊢ Matrix.adjugate (m4 A) i j = m4 (ad4 A) i j
  · rw [K j i l]; /-> ⊢ ad4 A ↑j ↑i = m4 (ad4 A) i j -/ simp only [m4_ap,ad4,max_comm i.1,min_comm i.1,add_comm i.1]
  --> i j : Fin 4;  l : j ≤ i  ⊢ Matrix.adjugate (m4 A) i j = m4 (ad4 A) i j
  rw [pds (adj_pd h),K i j l]; /-> ⊢ ad4 A ↑i ↑j = m4 (ad4 A) i j -/ rfl
lemma dt4 {A} (h : (m4 A).PosDef) : ∑ k∈range 4, A 0 k*ad4 A k 0 = (m4 A).det := by
  simpa [ad4_ok h,Matrix.mul_apply,sum_range] using congrFun₂ (Matrix.mul_adjugate (m4 A)) 0 0
def s3 (U : ℕ → ℕ → ℝ) (v : ℕ → ℝ) (a : ℕ) := U a (zsk a 0)*v (zsk a 0)+U a (zsk a 1)*v (zsk a 1)+U a (zsk a 2)*v (zsk a 2)
lemma s3_ok {U} (h : An (m4 U)) (v) (a : Fin 4) : s3 U v a = ∑ k : Fin 4, U a k*v k := by
  have := h.2 a; /-> this : m4 U a a = 0 -/ fin_cases a <;> simp at this <;> simp [s3,zsk,Fin.sum_univ_four,this]
def e4 (f i j p : ℕ) (Fv : ℕ → ℝ) (Fa Fb : ℕ → ℕ → ℝ) :=
  let A a b := zAp f i 0 a b+zAp f j p a b
  el 4 10 (∑ k∈range 4, A 0 k*ad4 A k 0) (fun a b => dfn 4 (fun k => dfn 4 (ad4 A k) b) a) Fv Fa Fb fun e a => if e = 0 then zq4 f i 0 a else zq4 f j p a
def K4 (i j p e a b : ℕ) := s3 (zWt i 0 (e%2)) (fun k => s3 (zWt j p (e/2)) (fun l => zAp 0 i 0 l k+zAp 0 j p l k) b) a
def M4 (i j p : ℕ) := e4 0 i j p (fun e => (∑ a∈range 4, ∑ b∈range 4, K4 i j p e a b*(zAp 0 i 0 a b+zAp 0 j p a b))*0.25) (fun e a => dfn 4 (fun k => dfn 4 (K4 i j p e k) a) a*0.5) fun a b => zWc i 0 a b*zWc j p a b*0.5
def M5 (i j p : ℕ) := e4 1 i j p (fun e => (∑ a∈range 4, ∑ b∈range 4, zVt i 0 (e%2) a*(zAp 1 i 0 a b+zAp 1 j p a b)*zVt j p (e/2) b)*0.75) (fun e a => zVc i 0 (e%2) a*zVc j p (e/2) a*0.75) fun a b => 0
lemma row4e (i) : zrow4 i = rowN 10 i 12 zco4 fun j u v => ∑ p∈range 24, M4 i j p u v := by rw [zrow4]; rfl
lemma row5e (i) : zrow5 i = rowN 11 i 3 zco5 fun j u v => ∑ p∈range 24, M5 i j p u v := by rw [zrow5]; rfl
lemma ng4 (H : Fx) (j) (l : j < zN 0) : Nice (g4 0 j) := (pr2 (A4_pd H (by simp) l (by simp))).nice
lemma ng5 (H : Fx) (j) (l : j < zN 1) : Nice (g5 0 j) := (pr3 (A4_pd H (by simp) l (by simp))).nice
lemma nrm4 (H : Fx) (l) (k : l < 12) : Ap (‖Λ (OL (zN 0) (zco4 l) (g4 0))‖^2) (zt4 l) ze4 := by
  rw [row_ok (g := fun j p => g4 p j) (M := M4) (fun j o => ⟨ng4 H j o,ay_g4 j⟩) (fun j o p q => (pr2 (A4_pd H (by simp) o q)).nice)]
  --> ⊢ Ap (∑ i ∈ range (zN 0), rowv i (zco4 l) fun j u v => ∑ p ∈ range 24, M4 i j p u v) (zt4 l) ze4
  · rw [zt4,ze4]; /-> ⊢ Ap … (ztot 10 (zN 0) l) (↑(zN 0) * ztol) -/ exact rowN_ok (M := fun i j u v => ∑ p∈range 24, M4 i j p u v) (fun i o => (row4e i).ge.trans (H.r4 i o)) l k
  --> ⊢ ∀ i < zN 0, ∀ j < zN 0, ∀ p < 24, ∀ (u v : ℕ), u < 4 → v < 4 → HI (fun x => O4 u (g4 0 i) x * O4 v (g4 p j) x) (M4 i j p u v)
  intro i hi j hj p hp
  --> i : ℕ;  hi : i < zN 0;  j : ℕ;  hj : j < zN 0;  p : ℕ;  hp : p < 24
  have a := A4_pd H (p := 0) (by simp) hi (by simp); have b := A4_pd H (by simp) hj hp
  --> a : Matrix.PosDef (A4 0 i 0);  b : Matrix.PosDef (A4 0 j p)
  have c : (m4 fun a b => zAp 0 i 0 a b+zAp 0 j p a b).PosDef := a.add b
  have T (e : ℕ) := tw2 c (anW i 0 (e%2)) (anW j p (e/2))
  have K (e) (a b : Fin 4) : ∑ k, m4 (zWt i 0 (e%2)) a k*∑ l, m4 (zWt j p (e/2)) b l*(m4 fun a b => zAp 0 i 0 a b+zAp 0 j p a b) l k = K4 i j p e a b := by simp only [K4,s3_ok (anW _ _ _),m4_ap]
  simp only [FF,K] at T
  --> T : ∀ (e : ℕ), Tw (fun x => P2 (m4 (zWt i 0 (e % 2))) x * P2 (m4 (zWt j p (e / 2))) x) (m4 fun a b => zAp 0 i 0 a b + zAp 0 j p a b) ((∑ x, ∑ x_1, K4 i j p e ↑x ↑x_1 * m4 (fun a b => zAp 0 i 0 a b + zAp 0 j p a b) x x_1) * 0.25) (fun v => v ⬝ᵥ (Matrix.of fun a b => K4 i j p e ↑a ↑b) *ᵥ v * 0.5) fun a b => a ⬝ᵥ m4 (zWt i 0 (e % 2)) *ᵥ b * a ⬝ᵥ m4 (zWt j p (e / 2)) *ᵥ b * 0.5
  unfold M4 e4 g4
  exact el_ok ch4 (P := fun t => P2 (m4 (zWt i 0 t))) (R := fun t => P2 (m4 (zWt j p t))) (q := fun e a => if e = 0 then zq4 0 i 0 a else zq4 0 j p a) (pr2 a) (pr2 b) (A := m4 fun a b => zAp 0 i 0 a b+zAp 0 j p a b) rfl (fun e => Eq.subst (motive := fun F => Tw _ _ F _ _) (by simp only [sum_range,m4_ap]) (T e)) (dt4 c) (fun a l b k => ⟨by rw [Ca,ad4_ok c,df_bil _ l k],by rw [df_bil _ l k,df_bil _ l k]; rfl⟩) fun e a l => congrArg (·*0.5) (df_bil (K4 i j p e) l l).symm
lemma nrm5 (H : Fx) (l) (k : l < 3) : Ap (‖Λ (OL (zN 1) (zco5 l) (g5 0))‖^2) (zt5 l) ze5 := by
  rw [row_ok (g := fun j p => g5 p j) (M := M5) (fun j o => ⟨ng5 H j o,ay_g5 j⟩) (fun j o p q => (pr3 (A4_pd H (by simp) o q)).nice)]
  --> ⊢ Ap (∑ i ∈ range (zN 1), rowv i (zco5 l) fun j u v => ∑ p ∈ range 24, M5 i j p u v) (zt5 l) ze5
  · rw [zt5,ze5]; /-> ⊢ Ap … (ztot 11 (zN 1) l) (↑(zN 1) * (ztol * 1000000)) -/ exact rowN_ok (M := fun i j u v => ∑ p∈range 24, M5 i j p u v) (fun i o => (row5e i).ge.trans (H.r5 i o)) l k
  --> ⊢ ∀ i < zN 1, ∀ j < zN 1, ∀ p < 24, ∀ (u v : ℕ), u < 4 → v < 4 → HI (fun x => O4 u (g5 0 i) x * O4 v (g5 p j) x) (M5 i j p u v)
  intro i hi j hj p hp
  --> i : ℕ;  hi : i < zN 1;  j : ℕ;  hj : j < zN 1;  p : ℕ;  hp : p < 24
  have a := A4_pd H (p := 0) (by simp) hi (by simp); have b := A4_pd H (by simp) hj hp
  --> a : Matrix.PosDef (A4 1 i 0);  b : Matrix.PosDef (A4 1 j p)
  have c : (m4 fun a b => zAp 1 i 0 a b+zAp 1 j p a b).PosDef := a.add b
  have T (e : ℕ) := tw3 c (V3 i 0 (e%2)) (V3 j p (e/2))
  --> T : ∀ (e : ℕ), Tw (fun x => P3 (V3 i 0 (e % 2)) x * P3 (V3 j p (e / 2)) x) (m4 fun a b => zAp 1 i 0 a b + zAp 1 j p a b) ((∑ a, ∑ b, V3 i 0 (e % 2) a * m4 (fun a b => zAp 1 i 0 a b + zAp 1 j p a b) a b * V3 j p (e / 2) b) * 0.75) (fun a => ((∑ i_1, a i_1 * V3 i 0 (e % 2) i_1) * ∑ i, a i * V3 j p (e / 2) i) * 0.75) fun a b => 0
  unfold M5 e4 g5
  exact el_ok ch4 (P := fun t => P3 (V3 i 0 t)) (R := fun t => P3 (V3 j p t)) (q := fun e a => if e = 0 then zq4 1 i 0 a else zq4 1 j p a) (pr3 a) (pr3 b) (A := m4 fun a b => zAp 1 i 0 a b+zAp 1 j p a b) rfl (fun e => Eq.subst (motive := fun F => Tw _ _ F _ _) (by simp only [sum_range,m4_ap,V3]) (T e)) (dt4 c) (fun a l b k => ⟨by rw [Ca,ad4_ok c,df_bil _ l k],rfl⟩) fun e a l => by simp only [V3,df_dot _ l]; /-> k : l✝ < 3;  e a : ℕ;  l : a < 10  ⊢ zVc i 0 (e % 2) a * zVc j p (e / 2) a * 0.75 = dfn 4 (zVt i 0 (e % 2)) a * dfn 4 (zVt j p (e / 2)) a * 0.75 -/ rfl
end
section

open Numerics
def cx (f : ℕ) : Fin 3 := if f = 0 then 0 else 1
def cy (f : ℕ) : Fin 3 := if f = 0 then 1 else 0
def mn (f e k : ℕ) (x : Space) := x (cx f)^e*x (cy f)^k
def g1 (a : ℝ) (x : Space) := Real.exp (-(a*‖x‖^2))
lemma wickf {n} {A : Mt n} (h : A.PosDef) (f) {a b p q} (ha : Mo A a p) (hb : Mo A b q) : HI (fun x => a (cl (cx f) x)*b (cl (cy f) x)*gs A x) (p*q*(sp^n/√A.det)^3) := by
  unfold cx cy; split_ifs
  --> h✝ : f = 0  ⊢ HI (fun x => a (cl 0 x) * b (cl 1 x) * gs A x) (p * q * (sp ^ n / √(Matrix.det A)) ^ 3)
  · simpa using wick ha hb (mo0 h)
  --> h✝ : ¬f = 0
  --> ⊢ HI (fun x => a (cl 1 x) * b (cl 0 x) * gs A x) (p * q * (sp ^ n / √(Matrix.det A)) ^ 3)
  exact (wick hb ha (mo0 h)).cg (fun _ => by ring) (by ring)
def A1 (a : ℝ) : Mt 1 := .of fun _ _ => a
lemma A1_pd {a} (h : 0 < a) : (A1 a).PosDef := by convert Matrix.PosDef.diagonal (d := fun _ : Fin 1 => a) fun _ => h; ext i j; /-> i j : Fin 1  ⊢ A1 a i j = Matrix.diagonal (fun x => a) i j -/ simp [A1,Subsingleton.elim i j]
lemma gs1 (a x) : gs (A1 a) x = g1 a (x 0) := by simp [gs,g1,qf,q1,A1,dotProduct,Matrix.mulVec,cl,nsq,Fin.sum_univ_three]; /-> ⊢ -((x 0).ofLp 2 * (a * (x 0).ofLp 2)) + (-((x 0).ofLp 1 * (a * (x 0).ofLp 1)) + -((x 0).ofLp 0 * (a * (x 0).ofLp 0))) = -(a * ((x 0).ofLp 0 ^ 2 + (x 0).ofLp 1 ^ 2 + (x 0).ofLp 2 ^ 2)) -/ ring
lemma mp1 : MeasurePreserving fun x : Space => (fun _ => x : X 1) := (volume_preserving_funUnique (Fin 1) Space).symm
lemma mp1' : MeasurePreserving fun x : X 1 => x 0 := volume_preserving_funUnique (Fin 1) Space
lemma g1_add (a b x) : g1 (a+b) x = g1 a x*g1 b x := by simp only [g1,← Real.exp_add]; ring_nf
lemma nice1 {a} (h : 0 < a) (f e k) : Nice fun x => mn f e k x*g1 a x :=
  (((Po.lin (EuclideanSpace.proj _)).pow e).mul ((Po.lin (EuclideanSpace.proj _)).pow k)) _ (by simpa [gs1] using (nice_g (A1_pd h)).cp (.pi fun _ => .id ℝ Space) (by simp))
def m1 (e : ℕ) (a : ℝ) : ℝ := if e = 0 then 1 else if e = 1 then 0 else 1/a/2
lemma w1 {a} (h : 0 < a) (f e k) (l : e ≤ 2 := by omega) (o : k ≤ 2 := by omega) : HI (fun x => mn f e k x*g1 a x) (m1 e a*m1 k a*(sp/√a)^3) := by
  have p := A1_pd h
  --> p : Matrix.PosDef (A1 a)
  have M (e) (l : e ≤ 2) : Mo (A1 a) (fun y => y 0^e) (m1 e a) := by
    interval_cases e
    --> l : 0 ≤ 2  ⊢ Mo (A1 a) (fun y => y 0 ^ 0) (m1 0 a)
    exacts [by simpa [m1] using mo0 p,by simpa [m1] using mo1 p 0,by simpa [m1,sq,A1] using mo2 p 0 0]
  exact ((wickf p f (M e l) (M k o)).mp mp1).cg (fun x => by rw [gs1]; rfl) (by simp [A1])
def Rd (f e k N : ℕ) (c a : ℕ → ℝ) : Space → ℝ := LC N c fun i x => mn f e k x*g1 (a i) x
lemma nRd {N} {a : ℕ → ℝ} (h : ∀ i < N, 0 < a i) (f e k c) : Nice (Rd f e k N c a) := Nice.lc (fun i l => nice1 (h i l) _ _ _) _
def Ob (f o a : ℕ) := Rd f (zox a) (zoy a) (zon o (min a 2)) (zoc o (min a 2)) (zoe o (min a 2))
lemma oe0 (H : Fx) (o a) (k : a < 3 := by omega) (i) (l : i < zon o a) : 0 < zoe o a i := H.ge _ (by unfold zgi; grind) i l
lemma nOb (H : Fx) (f o a) : Nice (Ob f o a) := nRd (oe0 H o (min a 2)) _ _ _ _
lemma ww1 {x} (h : 0 < x) {a b} (l : a < 4) (k : b < 4) : HI (fun y => mn 0 (zox a) (zoy a) y*mn 0 (zox b) (zoy b) y*g1 x y) (if a-1 = b-1 then zg1 (a/2) x else 0) :=
  (w1 h 0 (zox a+zox b) (zoy a+zoy b) (by unfold zox; grind) (by unfold zoy; grind)).cg (fun _ => by simp only [mn]; ring) (by interval_cases a <;> interval_cases b <;> simp [zox,zoy,m1,zg1,zsp,sp,mul_comm])
lemma S_ok (H : Fx) (o p) {a b} (l : a < 4) (k : b < 4) : ⟪tL (Ob 0 o a),tL (Ob 0 p b)⟫ = zS o a p b := by
  refine (((nOb H _ _ _).sq.hi (nOb H _ _ _).sq).eq (HI.sum _ fun i u => HI.sum _ fun j v => (ww1 (add_pos (oe0 H o (min a 2) (by omega) i (mem_range.1 u)) (oe0 H p (min b 2) (by omega) j (mem_range.1 v))) l k).cmul (zoc o (min a 2) i*zoc p (min b 2) j)) fun x => ?_).trans ?_
  --> x : Space
  --> ⊢ Ob 0 o a x * Ob 0 p b x = ∑ i ∈ range (zon o (min a 2)), ∑ i_1 ∈ range (zon p (min b 2)), zoc o (min a 2) i * zoc p (min b 2) i_1 * (mn 0 (zox a) (zoy a) x * mn 0 (zox b) (zoy b) x * g1 (zoe o (min a 2) i + zoe p (min b 2) i_1) x)
  · simp only [Ob,Rd,LC,sum_mul_sum,g1_add]; /-> ⊢ ∑ i ∈ range (zon o (min a 2)), ∑ j ∈ range (zon p (min b 2)), zoc o (min a 2) i * (mn 0 (zox a) (zoy a) x * g1 (zoe o (min a 2) i) x) * (zoc p (min b 2) j * (mn 0 (zox b) (zoy b) x * g1 (zoe p (min b 2) j) x)) = ∑ x_1 ∈ range (zon o (min a 2)), ∑ x_2 ∈ range (zon p (min b 2)), zoc o (min a 2) x_1 * zoc p (min b 2) x_2 * (… * (g1 (zoe o (min a 2) x_1) x * g1 (zoe p (min b 2) x_2) x)) -/ exact sum_congr rfl fun _ _ => sum_congr rfl fun _ _ => by ring
  --> ⊢ (∑ i ∈ range (zon o (min a 2)), ∑ i_1 ∈ range (zon p (min b 2)), zoc o (min a 2) i * zoc p (min b 2) i_1 * if a - 1 = b - 1 then zg1 (a / 2) (zoe o (min a 2) i + zoe p (min b 2) i_1) else 0) = zS o a p b
  unfold zS; /-> ⊢ … = if a - 1 = b - 1 then ∑ i ∈ range (zon o (min a 2)), ∑ j ∈ range (zon p (min b 2)), zoc o (min a 2) i * zoc p (min b 2) j * zg1 (a / 2) (zoe o (min a 2) i + zoe p (min b 2) j) else 0 -/ split_ifs <;> simp
def M1 (o n i j p : ℕ) := el 1 1 (ze1 o n i+ze1 o n j) (fun _ _ => 1) (fun e => zt1 n (ze1 o n i) (e%2)*zt1 n (ze1 o n j) (e/2)*(if n/2 = 0 then ze1 o n i+ze1 o n j else 0.5)) (fun e _ => zt1 n (ze1 o n i) (e%2)*zt1 n (ze1 o n j) (e/2)*(if n/2 = 0 then 1 else 0:ℕ)) (fun _ _ => 0) fun e _ => zq1 (if e = 0 then ze1 o n i else ze1 o n j)
lemma row1e (o n i) : zrow1 o n i = rowN ((o-3)/2*3+n) i 1 (zco1 o n) fun j u v => ∑ p∈range 1, M1 o n i j p u v := by rw [zrow1]; rfl
lemma ay1 (f : X 1 → ℝ) : Ay f = f := by ext x; rw [Ay,Fintype.sum_subsingleton _ 1]; /-> x : X 1  ⊢ sn 1 * f (x ∘ ⇑1) = f x -/ simp [sn]
lemma Nice.k1 {c} (h : Nice c) (e) : Sq (k1 e c) := by
  have : Nice fun x : X 1 => c (x 0) := h.cp (.proj 0 : X 1 →L[ℝ] Space) fun x => (pi_norm_le_iff_of_nonneg (norm_nonneg _)).2 fun i => by rw [Subsingleton.elim i 0]; /-> x : Fin 1 → Space;  i : Fin 1  ⊢ ‖x 0‖ ≤ ‖(ContinuousLinearMap.proj 0) x‖ -/ rfl
  simpa only [k1_eq] using (this.kk e).mp mp1
def ep (a : ℕ) := zeps (min a 2)
lemma res1 (H : Fx) {t a} (ht : t < 2) (ha : a < 4) : ‖tL (k1 (ep a) (Ob 0 (5-2*t) a))-tL (Ob 0 4 a)‖ ≤ zrs (t+6) a := by
  have R := rowN_ok (fun i l => (row1e _ _ i).ge.trans (H.r1 t ht (min a 2) (by omega) i l)) 0 one_pos
  --> R : Ap (∑ i ∈ range (zon (5 - 2 * t) (min a 2) + zon 4 (min a 2)), rowv i (zco1 (5 - 2 * t) (min a 2) 0) fun j u v => ∑ p ∈ range 1, M1 (5 - 2 * t) (min a 2) i j p u v) (ztot ((5 - 2 * t - 3) / 2 * 3 + min a 2) (zon (5 - 2 * t) (min a 2) + zon 4 (min a 2)) 0) (↑(zon (5 - 2 * t) (min a 2) + zon 4 (min a 2)) * (ztol / 1000))
  rw [zrs,if_neg (by omega),Nat.add_sub_cancel]; generalize 5-2*t = o at R ⊢
  --> o : ℕ
  --> R : Ap (∑ i ∈ range (zon o (min a 2) + zon 4 (min a 2)), rowv i (zco1 o (min a 2) 0) fun j u v => ∑ p ∈ range 1, M1 o (min a 2) i j p u v) (ztot ((o - 3) / 2 * 3 + min a 2) (zon o (min a 2) + zon 4 (min a 2)) 0) (↑(zon o (min a 2) + zon 4 (min a 2)) * (ztol / 1000))
  --> ⊢ ‖tL (k1 (ep a) (Ob 0 o a)) - tL (Ob 0 4 a)‖ ≤ √(ztot ((o - 3) / 2 * 3 + min a 2) (zon o (min a 2) + zon 4 (min a 2)) 0 + ↑(zon o (min a 2) + zon 4 (min a 2)) * (ztol / 1000))
  let P (e : ℝ) (t) (x : X 1) := zt1 (min a 2) e t*mn 0 (zox a) (zoy a) (x 0)
  have po (e t) : Po (P e t) := by unfold P mn; /-> ⊢ Po fun x => zt1 (min a 2) e t * ((x 0).ofLp (cx 0) ^ zox a * (x 0).ofLp (cy 0) ^ zoy a) -/ po
  have pr {e} (h : 0 < e) : Pr 1 (chn 1) (P e 0) (P e 1) (A1 e) fun _ => zq1 e := pr_of (A1_pd h) (fun x => by simp [rr2,chn,dfn,zq1,A1,Fin.sum_univ_three]; ring) (po _ _) (fun i k x t => by simp only [P]; interval_cases a <;> simp [zt1,mn,zox,zoy]) fun x => by simp only [P]; /-> e : ℝ;  h : 0 < e;  x : X 1  ⊢ ∑ x_1, ∑ x_2, (A1 e x_1 x_1 * (zt1 (min a 2) e 0 * mn 0 (zox a) (zoy a) (x 0)) + 2 * (zt1 (min a 2) e 0 * mn 0 (zox a) (zoy a) ((x + ee x_1 x_2) 0) - zt1 (min a 2) e 0 * mn 0 (zox a) (zoy a) (x 0)) * ∑ x_3, A1 e x_1 x_3 * (x x_3).ofLp x_2) = zt1 (min a 2) e 1 * mn 0 (zox a) (zoy a) (x 0) -/ interval_cases a <;> simp [zt1,mn,zox,zoy,Fin.sum_univ_three,ee_ap,cx,cy,A1] <;> ring
  --> pr : ∀ {e : ℝ}, 0 < e → Pr 1 (chn 1) (P e 0) (P e 1) (A1 e) fun x => zq1 e
  have e0 (j) (l : j < zon o (min a 2)+zon 4 (min a 2)) : 0 < ze1 o (min a 2) j := by unfold ze1; /-> ⊢ 0 < if j < zon o (min a 2) then zoe o (min a 2) j else zoe 4 (min a 2) (j - zon o (min a 2)) -/ split_ifs <;> exact oe0 H _ _ (by omega) _ (by omega)
  let g (e x) := P e 0 x*gs (A1 e) x
  rw [← row_ok (f := fun j => g (ze1 o (min a 2) j)) (g := fun j _ => g (ze1 o (min a 2) j)) (fun j l => ⟨(pr (e0 j l)).nice,by simp [ay1]⟩) (fun j l _ _ => (pr (e0 j l)).nice)] at R
  --> R : Ap (‖Λ (OL (zon o (min a 2) + zon 4 (min a 2)) (zco1 o (min a 2) 0) fun j => g (ze1 o (min a 2) j))‖ ^ 2) … …
  · refine nle (le_trans (le_of_eq ?_) R.le)
    --> ⊢ … ^ 2 = ‖Λ (OL (zon o (min a 2) + zon 4 (min a 2)) (zco1 o (min a 2) 0) fun j => g (ze1 o (min a 2) j))‖ ^ 2
    have s := ((nOb H 0 o a).k1 (ep a)).sub (nOb H 0 4 a).sq
    --> s : Sq fun x => k1 (ep a) (Ob 0 o a) x - Ob 0 4 a x
    rw [← tL_sub ((nOb H 0 o a).k1 (ep a)) (nOb H 0 4 a).sq,Λ,ay1,← real_inner_self_eq_norm_sq,← tL_mp s s mp1']
    --> ⊢ ⟪tL fun x => k1 (ep a) (Ob 0 o a) (x 0) - Ob 0 4 a (x 0), tL fun x => k1 (ep a) (Ob 0 o a) (x 0) - Ob 0 4 a (x 0)⟫ = ‖(√↑(Nat.factorial 1))⁻¹ • tL …‖ ^ 2
    simp only [real_inner_self_eq_norm_sq,Nat.factorial_one,Nat.cast_one,Real.sqrt_one,inv_one,one_smul]; congr 3; ext x
    --> x : X 1
    --> ⊢ … = OL (zon o (min a 2) + zon 4 (min a 2)) (zco1 o (min a 2) 0) (fun j => g (ze1 o (min a 2) j)) x
    have E (o) (x : X 1) : Ob 0 o a (x 0) = LC (zon o (min a 2)) (zoc o (min a 2)) (fun j => g (zoe o (min a 2) j)) x := by simp [Ob,Rd,LC,g,P,zt1,gs1]
    rw [← k1_eq,funext (E o),E,(opK _).lc fun j l => (pr (oe0 H o _ (by omega) j l)).nice,OL,sum_range_add,sub_eq_add_neg,LC,← sum_neg_distrib]
    congr 1 <;> refine sum_congr rfl fun j l => ?_
    --> j : ℕ;  l : j ∈ range (zon o (min a 2))
    --> ⊢ zoc o (min a 2) j * Kk (ep a) (fun x => P (zoe o (min a 2) j) 0 x * gs (A1 (zoe o (min a 2) j)) x) x = ∑ u ∈ range 4, zco1 o (min a 2) 0 j u * O4 u (g (ze1 o (min a 2) j)) x
    · simp only [zco1,ze1,mem_range.1 l,if_true,c4_sum,Kk,ep,g]; /-> ⊢ zoc o (min a 2) j * (H0 … x - zeps (min a 2) * (P (zoe o (min a 2) j) 0 x * gs (A1 (zoe o (min a 2) j)) x)) = -zeps (min a 2) * zoc o (min a 2) j * (P (zoe o (min a 2) j) 0 x * gs (A1 (zoe o (min a 2) j)) x) + zoc o (min a 2) j * H0 (fun x => P (zoe o (min a 2) j) 0 x * gs (A1 (zoe o (min a 2) j)) x) x + 0 * Ve (fun x => P (zoe o (min a 2) j) 0 x * gs (A1 (zoe o (min a 2) j)) x) x -/ ring
    --> j : ℕ;  l : j ∈ range (zon 4 (min a 2))
    --> ⊢ -(zoc 4 (min a 2) j * g (zoe 4 (min a 2) j) x) = ∑ u ∈ range 4, zco1 o (min a 2) 0 (zon o (min a 2) + j) u * O4 u (g (ze1 o (min a 2) (zon o (min a 2) + j))) x
    · simp [zco1,ze1,c4_sum]
  --> ⊢ ∀ i < zon o (min a 2) + zon 4 (min a 2), ∀ j < zon o (min a 2) + zon 4 (min a 2), ∀ p < 1, ∀ (u v : ℕ), u < 4 → v < 4 → HI (fun x => O4 u (g (ze1 o (min a 2) i)) x * O4 v (g (ze1 o (min a 2) j)) x) (M1 o (min a 2) i j p u v)
  intro i l j k p _
  --> i : ℕ;  l : i < zon o (min a 2) + zon 4 (min a 2);  j : ℕ;  k : j < zon o (min a 2) + zon 4 (min a 2)
  --> p : ℕ;  a✝ : p < 1
  have u := e0 i l; have v := e0 j k
  --> u : 0 < ze1 o (min a 2) i;  v : 0 < ze1 o (min a 2) j
  unfold M1; generalize ze1 o (min a 2) i = r at *; generalize ze1 o (min a 2) j = s at *
  --> r : ℝ;  u : 0 < r;  s : ℝ;  v : 0 < s
  --> ⊢ ∀ (u v : ℕ), u < 4 → v < 4 → HI (fun x => O4 u (g r) x * O4 v (g s) x) (el 1 1 (r + s) (fun x x_1 => 1) (fun e => zt1 (min a 2) r (e % 2) * zt1 (min a 2) s (e / 2) * if min a 2 / 2 = 0 then r + s else 0.5) (fun e x => zt1 (min a 2) r (e % 2) * zt1 (min a 2) s (e / 2) * ↑(if min a 2 / 2 = 0 then 1 else 0)) (fun x x_1 => 0) (fun e x => zq1 (if e = 0 then r else s)) u v)
  refine el_ok ch1 (P := P r) (R := P s) (q := fun e _ => zq1 (if e = 0 then r else s)) (pr u) (pr v) (A := A1 (r+s)) rfl (f' := fun e w => zt1 (min a 2) r (e%2)*zt1 (min a 2) s (e/2)*(if min a 2/2 = 0 then 1 else 0:ℕ)*w 0^2) (g' := fun _ _ _ => 0) (fun e => ⟨(po _ _).mul (po _ _),fun _ => rfl,fun b c t w t0 w0 => ?_⟩) (by simp [A1]) (by simp [Ca,dotProduct,chn,dfn]) (by simp [chn,dfn])
  --> ht : t✝ < 2;  e : ℕ;  b c : Fin 1 → ℝ;  t w : ℝ;  t0 : 0 ≤ t;  w0 : 0 ≤ w
  --> ⊢ HI (fun x => (fun x => P r (e % 2) x * P s (e / 2) x) x * gs (tl (tl (A1 (r + s)) t b) w c) x) (((… * …) + t * (fun w => … * w 0 ^ 2) b + w * (fun w => zt1 (min a 2) r (e % 2) * zt1 (min a 2) s (e / 2) * ↑(if min a 2 / 2 = 0 then 1 else 0) * w 0 ^ 2) c + t * w * (fun x x_1 => 0) b c) / Matrix.det (tl (tl (A1 (r + s)) t b) w c) * (sp ^ 1 / √(Matrix.det (tl (tl (A1 (r + s)) t b) w c))) ^ 3)
  rw [show tl (tl (A1 (r+s)) t b) w c = A1 (r+s+t*b 0^2+w*c 0^2) by ext i j; /-> l : i✝ < zon o (min a 2) + zon 4 (min a 2);  k : j✝ < zon o (min a 2) + zon 4 (min a 2);  i j : Fin 1  ⊢ tl (tl (A1 (r + s)) t b) w c i j = A1 (r + s + t * b 0 ^ 2 + w * c 0 ^ 2) i j -/ simp [tl,A1,Matrix.vecMulVec_apply,Subsingleton.elim _ (0 : Fin 1),sq]]
  --> ⊢ HI (fun x => … * gs (A1 (r + s + t * b 0 ^ 2 + w * c 0 ^ 2)) x) (… / Matrix.det (A1 (r + s + t * b 0 ^ 2 + w * c 0 ^ 2)) * (sp ^ 1 / √(Matrix.det (A1 (r + s + t * b 0 ^ 2 + w * c 0 ^ 2)))) ^ 3)
  have z : 0 < r+s+t*b 0^2+w*c 0^2 := by positivity
  refine (((ww1 z ha ha).mp mp1').cmul (zt1 (min a 2) r (e%2)*zt1 (min a 2) s (e/2))).cg (fun x => by simp only [P,gs1]; ring) ?_
  --> ⊢ … * … = zt1 (min a 2) r (e % 2) * zt1 (min a 2) s (e / 2) * if a - 1 = a - 1 then zg1 (a / 2) (r + s + t * b 0 ^ 2 + w * c 0 ^ 2) else 0
  rw [show min a 2/2 = a/2 by omega]; by_cases q : a/2 = 0 <;> simp only [zg1,q,if_true,if_false] <;> simp [A1,zsp,sp] <;> field_simp <;> norm_num
  --> q : ¬a / 2 = 0  ⊢ … * (1 / 2) * 2 = …
  ring
def OB (o a : ℕ) := if o < 6 then Ob 0 o a else k1 (ep a) (Ob 0 (5-2*(o-6)) a)
lemma sOB (H : Fx) (o a) : Sq (OB o a) := by unfold OB; split_ifs; /-> h✝ : o < 6  ⊢ Sq (Ob 0 o a) -/ exacts [(nOb H _ _ _).sq,(nOb H _ _ _).k1 _]
lemma rs_ok (H : Fx) {o a} (l : o < 8) (k : a < 4) : ‖tL (OB o a)-tL (Ob 0 (zob o) a)‖ ≤ zrs o a := by
  unfold OB zob; split_ifs with h
  --> h : o < 6  ⊢ ‖tL (Ob 0 o a) - tL (Ob 0 o a)‖ ≤ zrs o a
  · simp [zrs,h]
  --> h : ¬o < 6  ⊢ ‖tL (k1 (ep a) (Ob 0 (5 - 2 * (o - 6)) a)) - tL (Ob 0 4 a)‖ ≤ zrs o a
  simpa [show o-6+6 = o by omega] using res1 H (t := o-6) (by omega) k
lemma no_ok (H : Fx) {o a} (l : o < 8) (k : a < 4) : ‖tL (OB o a)‖ ≤ zno o a := nadd (nle (by rw [← S_ok H _ _ k k,real_inner_self_eq_norm_sq])) (rs_ok H l k)
lemma do_ok (H : Fx) {o p a} (l : o < 8) (m : p < 8) (k : a < 4) : ‖tL fun x => OB o a x-OB p a x‖ ≤ zdo o p a := by
  rw [tL_sub (sOB H _ _) (sOB H _ _)]
  --> ⊢ ‖tL (OB o a) - tL (OB p a)‖ ≤ zdo o p a
  exact ntri (ntri (rs_ok H l k) (nle (by simp only [← S_ok H _ _ k k,real_inner_self_eq_norm_sq]; exact (norm_sub_sq_real _ _).le))) ((norm_sub_rev _ _).trans_le (rs_ok H m k))
def A2 (a b c : ℝ) : Mt 2 := !![a+c,-c;-c,b+c]
lemma det2 (a b c) : (A2 a b c).det = zD a b c := by simp [A2,zD]; /-> ⊢ (a + c) * (b + c) - c * c = a * b + (a + b) * c -/ ring
lemma A2_pd {a b c} (p : 0 < a+c) (q : 0 < zD a b c) : (A2 a b c).PosDef := .of_dotProduct_mulVec_pos (by ext i j; fin_cases i <;> fin_cases j <;> rfl) fun x hx => by
  --> ⊢ 0 < star x ⬝ᵥ A2 a b c *ᵥ x
  simp [A2,dotProduct,Matrix.mulVec]
  --> ⊢ 0 < x 0 * ((a + c) * x 0 + -(c * x 1)) + x 1 * (-(c * x 0) + (b + c) * x 1)
  by_cases z : x 1 = 0
  --> z : x 1 = 0
  · have : x 0 ≠ 0 := fun e => hx (by ext i; /-> e : x 0 = 0;  i : Fin 2  ⊢ x i = 0 i -/ fin_cases i <;> assumption)
    rw [z]; /-> ⊢ 0 < x 0 * ((a + c) * x 0 + -(c * 0)) + 0 * (-(c * x 0) + (b + c) * 0) -/ nlinarith [mul_self_pos.2 this]
  --> z : ¬x 1 = 0
  have := mul_pos q (mul_self_pos.2 z); unfold zD at this
  --> this : 0 < (a * b + (a + b) * c) * (x 1 * x 1)
  apply pos_of_mul_pos_right _ p.le; /-> ⊢ 0 < (a + c) * (x 0 * ((a + c) * x 0 + -(c * x 1)) + x 1 * (-(c * x 0) + (b + c) * x 1)) -/ linarith [sq_nonneg ((a+c)*x 0-c*x 1)]
lemma A2_add (a b c d e f) : A2 (a+d) (b+e) (c+f) = A2 a b c+A2 d e f := by ext i j; /-> i j : Fin 2  ⊢ A2 (a + d) (b + e) (c + f) i j = (A2 a b c + A2 d e f) i j -/ fin_cases i <;> fin_cases j <;> simp [A2] <;> ring
lemma gs2 (a b c x) : gs (A2 a b c) x = g1 a (x 0)*g1 b (x 1)*g1 c (x 0-x 1) := by
  simp only [gs,g1,← Real.exp_add]; congr 1; simp [qf,q1,A2,dotProduct,Matrix.mulVec,cl,nsq,Fin.sum_univ_three]; ring
def pf (f n : ℕ) (u v : ℝ) (x : X 2) := if n = 0 then u else if n = 1 then u*x 0 (cx f)+v*x 1 (cx f) else u*(x 0 (cx f)*x 1 (cy f)-x 1 (cx f)*x 0 (cy f))
lemma po_pf (f n u v) : Po (pf f n u v) := by unfold pf; /-> ⊢ Po fun x => if n = 0 then u else if n = 1 then u * (x 0).ofLp (cx f) + v * (x 1).ofLp (cx f) else u * ((x 0).ofLp (cx f) * (x 1).ofLp (cy f) - (x 1).ofLp (cx f) * (x 0).ofLp (cy f)) -/ split_ifs <;> po
def m2 (f i j k l : ℕ) (x : X 2) := mn f i k (x 0)*mn f j l (x 1)
lemma po_m2 (f i j k l) : Po (m2 f i j k l) := by unfold m2 mn; /-> ⊢ Po fun x => (x 0).ofLp (cx f) ^ i * (x 0).ofLp (cy f) ^ k * ((x 1).ofLp (cx f) ^ j * (x 1).ofLp (cy f) ^ l) -/ po
def ev (n : ℕ) : ℝ := if n%2 = 0 then 1 else 0
lemma wm {a b c} (h : (A2 a b c).PosDef) (f i j k l) (p : i+j ≤ 2) (q : k+l ≤ 2) : HI (fun x => m2 f i j k l x*gs (A2 a b c) x) (ev (i+j)*ev (k+l)*(sp^2)^3*(zmm i j a b c (zD a b c)*zmm k l a b c (zD a b c))/√(zD a b c)^7) := by
  have d := h.det_pos; rw [det2] at d
  --> d : 0 < zD a b c
  have M (i j) (p : i+j ≤ 2) : Mo (A2 a b c) (fun y => y 0^i*y 1^j) (ev (i+j)*zmm i j a b c (zD a b c)/zD a b c) := by
    have m := mo2 h; rw [det2] at m
    --> m : ∀ (i j : Fin 2), Mo (A2 a b c) (fun y => y i * y j) (Matrix.adjugate (A2 a b c) i j / zD a b c / 2)
    obtain ⟨rfl,rfl⟩|⟨rfl,rfl⟩|⟨rfl,rfl⟩|⟨rfl,rfl⟩|⟨rfl,rfl⟩|⟨rfl,rfl⟩ : i=0∧j=0∨i=1∧j=0∨i=0∧j=1∨i=2∧j=0∨i=1∧j=1∨i=0∧j=2 := by omega
    --> ⊢ Mo (A2 a b c) (fun y => y 0 ^ 0 * y 1 ^ 0) (ev (0 + 0) * zmm 0 0 a b c (zD a b c) / zD a b c)
    · simpa [ev,zmm,d.ne'] using mo0 h
    --> ⊢ Mo (A2 a b c) (fun y => y 0 ^ 1 * y 1 ^ 0) (ev (1 + 0) * zmm 1 0 a b c (zD a b c) / zD a b c)
    · simpa [ev] using mo1 h 0
    --> ⊢ Mo (A2 a b c) (fun y => y 0 ^ 0 * y 1 ^ 1) (ev (0 + 1) * zmm 0 1 a b c (zD a b c) / zD a b c)
    · simpa [ev] using mo1 h 1
    --> ⊢ Mo (A2 a b c) (fun y => y 0 ^ 2 * y 1 ^ 0) (ev (2 + 0) * zmm 2 0 a b c (zD a b c) / zD a b c)
    · convert m 0 0 using 1 <;> simp [sq,ev,zmm,A2]; /-> ⊢ (b + c) * 0.5 / zD a b c = (b + c) / zD a b c / 2 -/ ring
    --> ⊢ Mo (A2 a b c) (fun y => y 0 ^ 1 * y 1 ^ 1) (ev (1 + 1) * zmm 1 1 a b c (zD a b c) / zD a b c)
    · convert m 0 1 using 1 <;> simp [sq,ev,zmm,A2]; /-> ⊢ c * 0.5 / zD a b c = c / zD a b c / 2 -/ ring
    --> ⊢ Mo (A2 a b c) (fun y => y 0 ^ 0 * y 1 ^ 2) (ev (0 + 2) * zmm 0 2 a b c (zD a b c) / zD a b c)
    · convert m 1 1 using 1 <;> simp [sq,ev,zmm,A2]; /-> ⊢ (a + c) * 0.5 / zD a b c = (a + c) / zD a b c / 2 -/ ring
  exact (wickf h f (M i j p) (M k l q)).cg (fun _ => by simp only [m2,mn,cl]; ring) (by rw [det2,pow_add (√_) 5 2,pow_add (√_) 3 2,Real.sq_sqrt d.le]; /-> ⊢ … / (√(zD a b c) ^ 3 * zD a b c * zD a b c) = ev (i + j) * zmm i j a b c (zD a b c) / zD a b c * (ev (k + l) * zmm k l a b c (zD a b c) / zD a b c) * (sp ^ 2 / √(zD a b c)) ^ 3 -/ ring)
def Dg (n i j k l : ℕ) := n < 3 ∧ i+j+min n 1 ≤ 2 ∧ k+l+n/2 ≤ 2
def Ev (n i j k l : ℕ) := ev (i+j+min n 1)*ev (k+l+n/2)*(sp^2)^3
lemma wN {a b c} (h : (A2 a b c).PosDef) (f) {n i j k l} (d : Dg n i j k l) (u v) : HI (fun x => m2 f i j k l x*pf f n u v x*gs (A2 a b c) x) (Ev n i j k l*zNN n i j k l u v a b c/√(zD a b c)^7) := by
  obtain ⟨o,p,q⟩ := d
  --> o : n < 3;  p : i + j + min n 1 ≤ 2;  q : k + l + n / 2 ≤ 2
  have W := wm h f
  --> W : ∀ (i j k l : ℕ), i + j ≤ 2 → k + l ≤ 2 → HI (fun x => m2 f i j k l x * gs (A2 a b c) x) (ev (i + j) * ev (k + l) * (sp ^ 2) ^ 3 * (zmm i j a b c (zD a b c) * zmm k l a b c (zD a b c)) / √(zD a b c) ^ 7)
  interval_cases n
  --> o : 0 < 3;  p : i + j + min 0 1 ≤ 2;  q : k + l + 0 / 2 ≤ 2
  --> ⊢ HI (fun x => m2 f i j k l x * pf f 0 u v x * gs (A2 a b c) x) (Ev 0 i j k l * zNN 0 i j k l u v a b c / √(zD a b c) ^ 7)
  · exact ((W i j k l p q).cmul u).cg (fun _ => by simp [pf]; ring) (by simp [Ev,zNN]; /-> ⊢ ev (i + j) * ev (k + l) * (sp ^ 2) ^ 3 * (u * zmm i j a b c (zD a b c) * zmm k l a b c (zD a b c)) / √(zD a b c) ^ 7 = u * (ev (i + j) * ev (k + l) * (sp ^ 2) ^ 3 * (zmm i j a b c (zD a b c) * zmm k l a b c (zD a b c)) / √(zD a b c) ^ 7) -/ ring)
  --> o : 1 < 3;  p : i + j + min 1 1 ≤ 2;  q : k + l + 1 / 2 ≤ 2
  --> ⊢ HI (fun x => m2 f i j k l x * pf f 1 u v x * gs (A2 a b c) x) (Ev 1 i j k l * zNN 1 i j k l u v a b c / √(zD a b c) ^ 7)
  · exact (((W (i+1) j k l (by omega) q).cmul u).add ((W i (j+1) k l (by omega) q).cmul v)).cg (fun _ => by simp [pf,m2,mn]; ring) (by simp [Ev,zNN]; ring_nf)
  --> o : 2 < 3;  p : i + j + min 2 1 ≤ 2;  q : k + l + 2 / 2 ≤ 2
  --> ⊢ HI (fun x => m2 f i j k l x * pf f 2 u v x * gs (A2 a b c) x) (Ev 2 i j k l * zNN 2 i j k l u v a b c / √(zD a b c) ^ 7)
  · exact (((W (i+1) j k (l+1) (by omega) (by omega)).sub (W i (j+1) (k+1) l (by omega) (by omega))).cmul u).cg (fun _ => by simp [pf,m2,mn]; ring) (by simp [Ev,zNN]; ring_nf)
lemma pf_ex {f n} (o : n < 3) (u v) {G : X 2 → ℝ} {t : ℕ → ℕ → ℕ → ℕ → ℝ} (h : ∀ i j k l, Dg n i j k l → HI (fun x => m2 f i j k l x*G x) (t i j k l)) : HI (fun x => pf f n u v x*G x) (if n = 0 then u*t 0 0 0 0 else if n = 1 then u*t 1 0 0 0+v*t 0 1 0 0 else u*(t 1 0 0 1-t 0 1 1 0)) := by
  interval_cases n
  --> o : 0 < 3;  h : ∀ (i j k l : ℕ), Dg 0 i j k l → HI (fun x => m2 f i j k l x * G x) (t i j k l)
  --> ⊢ HI (fun x => pf f 0 u v x * G x) (if 0 = 0 then u * t 0 0 0 0 else if 0 = 1 then u * t 1 0 0 0 + v * t 0 1 0 0 else u * (t 1 0 0 1 - t 0 1 1 0))
  · exact ((h 0 0 0 0 (by simp [Dg])).cmul u).cg (by simp [pf,m2,mn]) rfl
  --> o : 1 < 3;  h : ∀ (i j k l : ℕ), Dg 1 i j k l → HI (fun x => m2 f i j k l x * G x) (t i j k l)
  --> ⊢ HI (fun x => pf f 1 u v x * G x) (if 1 = 0 then u * t 0 0 0 0 else if 1 = 1 then u * t 1 0 0 0 + v * t 0 1 0 0 else u * (t 1 0 0 1 - t 0 1 1 0))
  · exact (((h 1 0 0 0 (by simp [Dg])).cmul u).add ((h 0 1 0 0 (by simp [Dg])).cmul v)).cg (fun _ => by simp [pf,m2,mn]; ring) rfl
  --> o : 2 < 3;  h : ∀ (i j k l : ℕ), Dg 2 i j k l → HI (fun x => m2 f i j k l x * G x) (t i j k l)
  --> ⊢ HI (fun x => pf f 2 u v x * G x) (if 2 = 0 then u * t 0 0 0 0 else if 2 = 1 then u * t 1 0 0 0 + v * t 0 1 0 0 else u * (t 1 0 0 1 - t 0 1 1 0))
  · exact (((h 1 0 0 1 (by simp [Dg])).sub (h 0 1 1 0 (by simp [Dg]))).cmul u).cg (fun _ => by simp [pf,m2,mn]; ring) rfl
lemma tl2 (a b c t v) : tl (A2 a b c) t v = A2 (a+t*(v 0*(v 0+v 1))) (b+t*(v 1*(v 0+v 1))) (c-t*(v 0*v 1)) := by
  ext i j; simp only [tl,Matrix.add_apply,Matrix.smul_apply,Matrix.vecMulVec_apply]; /-> i j : Fin 2  ⊢ A2 a b c i j + t • (v i * v j) = A2 (a + t * (v 0 * (v 0 + v 1))) (b + t * (v 1 * (v 0 + v 1))) (c - t * (v 0 * v 1)) i j -/ fin_cases i <;> fin_cases j <;> simp [A2] <;> ring
lemma twp {a b c} (h : (A2 a b c).PosDef) (f) {n} (o : n < 3) (u v r s) : Tw (fun x => pf f n u v x*pf f n r s x) (A2 a b c) (zF2 n a b c u v r s) (fun w => zF2 n (a+w 0*(w 0+w 1)) (b+w 1*(w 0+w 1)) (c-w 0*w 1) u v r s-zF2 n a b c u v r s) fun w z => if n = 0 then u*r*(w 0*z 1-w 1*z 0)^2 else 0 := by
  have K {a b c} (h : (A2 a b c).PosDef) : HI (fun x => pf f n u v x*pf f n r s x*gs (A2 a b c) x) (zF2 n a b c u v r s/(A2 a b c).det*(sp^2/√(A2 a b c).det)^3) := by
    refine (pf_ex (f := f) o u v fun i j k l d => (wN h f d r s).cg (fun _ => (mul_assoc _ _ _).symm) rfl).cg (fun _ => by ring) ?_
    --> ⊢ … * … = if n = 0 then u * (Ev n 0 0 0 0 * zNN n 0 0 0 0 r s a b c / √(zD a b c) ^ 7) else if n = 1 then u * (Ev n 1 0 0 0 * zNN n 1 0 0 0 r s a b c / √(zD a b c) ^ 7) + v * (Ev n 0 1 0 0 * zNN n 0 1 0 0 r s a b c / √(zD a b c) ^ 7) else u * (Ev n 1 0 0 1 * zNN n 1 0 0 1 r s a b c / √(zD a b c) ^ 7 - Ev n 0 1 1 0 * zNN n 0 1 1 0 r s a b c / √(zD a b c) ^ 7)
    rw [five h.det_pos,sq57 h.det_pos,det2]; generalize √_ = y
    --> y : ℝ
    --> ⊢ (sp ^ 2) ^ 3 * zF2 n a b c u v r s * zD a b c / y ^ 7 = if n = 0 then u * (… / y ^ 7) else if n = 1 then u * (… / y ^ 7) + v * (… / y ^ 7) else u * (… / y ^ 7 - … / y ^ 7)
    interval_cases n <;> simp [Ev,ev,zNN,zmm,zF2,zD] <;> ring
  refine ⟨(po_pf _ _ _ _).mul (po_pf _ _ _ _),fun w => by simp [mul_comm (w 0)],fun w z t e p q => ?_⟩
  --> w z : Fin 2 → ℝ;  t e : ℝ;  p : 0 ≤ t;  q : 0 ≤ e
  --> ⊢ HI (fun x => … x * gs (tl (tl (A2 a b c) t w) e z) x) ((zF2 n a b c u v r s + t * … w + e * (fun w => zF2 n (a + w 0 * (w 0 + w 1)) (b + w 1 * (w 0 + w 1)) (c - w 0 * w 1) u v r s - zF2 n a b c u v r s) z + t * e * (fun w z => …) w z) / Matrix.det (tl (tl (A2 a b c) t w) e z) * (sp ^ 2 / √(Matrix.det (tl (tl (A2 a b c) t w) e z))) ^ 3)
  have k := tl_pd (tl_pd h p w) q z
  --> k : Matrix.PosDef (tl (tl (A2 a b c) t w) e z)
  simp only [tl2] at k ⊢
  --> k : Matrix.PosDef (A2 (a + t * (w 0 * (w 0 + w 1)) + e * (z 0 * (z 0 + z 1))) (b + t * (w 1 * (w 0 + w 1)) + e * (z 1 * (z 0 + z 1))) (c - t * (w 0 * w 1) - e * (z 0 * z 1)))
  --> ⊢ (long)
  exact (K k).cg (fun _ => rfl) (by congr 2; /-> ⊢ (zF2 n a b c u v r s + t * (… - zF2 n a b c u v r s) + e * (zF2 n (a + z 0 * (z 0 + z 1)) (b + z 1 * (z 0 + z 1)) (c - z 0 * z 1) u v r s - zF2 n a b c u v r s) + t * e * …) = zF2 n (a + t * (w 0 * (w 0 + w 1)) + e * (z 0 * (z 0 + z 1))) (b + t * (w 1 * (w 0 + w 1)) + e * (z 1 * (z 0 + z 1))) (c - t * (w 0 * w 1) - e * (z 0 * z 1)) u v r s -/ interval_cases n <;> simp [zF2,zD] <;> ring)
lemma prp {a b c} (h : (A2 a b c).PosDef) (f) {n} (o : n < 3) (u v) : Pr 3 (chn 2) (pf f n u v) (pf f n (zwT n a b c u v 1 0) (zwT n a b c u v 1 1)) (A2 a b c) (zqq a b c) := by
  refine pr_of h (fun x => by simp [sum_range_succ,rr2,chn,dfn,zhi,zlo,zqq,A2,Fin.sum_univ_three]; ring) (po_pf _ _ _ _) (fun i k x t => ?_) fun x => ?_
  --> i : Fin 2;  k : Fin 3;  x : X 2;  t : ℝ
  --> ⊢ pf f n u v (x + t • ee i k) = pf f n u v x + t * (pf f n u v (x + ee i k) - pf f n u v x)
  · by_cases z : f = 0 <;> interval_cases n <;> simp [pf,cx,cy,z] <;> fin_cases k <;> simp only [ee_ap,Fin.reduceFinMk,Fin.reduceEq,↓reduceIte,ite_self] <;> ring
  --> x : X 2
  --> ⊢ ∑ i, ∑ k, (A2 a b c i i * pf f n u v x + 2 * (pf f n u v (x + ee i k) - pf f n u v x) * ∑ j, A2 a b c i j * (x j).ofLp k) = pf f n (zwT n a b c u v 1 0) (zwT n a b c u v 1 1) x
  by_cases z : f = 0 <;> interval_cases n <;> simp [pf,cx,cy,z,ee_ap,Fin.sum_univ_three,zwT,A2] <;> ring
lemma Ca2 (a b c) {i j} (l : i < 3) (k : j < 3) : zC2 a b c i j = Ca (A2 a b c) (chn 2 i) (chn 2 j) := by
  interval_cases i <;> interval_cases j <;> simp [zC2,Ca,A2,dotProduct,Matrix.mulVec,chn,dfn,zhi,zlo] <;> ring
def AP (P j p : ℕ) := A2 (zap P j p 0) (zap P j p 1) (zap P j p 2)
def ga (f P p j : ℕ) (x : X 2) := pf f (zkd P) (zw2 P j p 0 0) (zw2 P j p 0 1) x*gs (AP P j p) x
def gb (f n : ℕ) (t : ℕ → ℝ) (x : X 2) := pf f n (t 3) (t 4) x*gs (A2 (t 0) (t 1) (t 2)) x
lemma ga0 {f P j} (l : j < znT P) : ga f P 0 j = gb f (zkd P) (zat P j) := by ext; /-> x✝ : X 2  ⊢ ga f P 0 j x✝ = gb f (zkd P) (zat P j) x✝ -/ simp [ga,gb,zw2,zwT,AP,zap,l]
lemma kd3 {P} (l : P < 4) : zkd P < 3 := by unfold zkd; /-> ⊢ (P + 1) / 2 < 3 -/ omega
def PF (f P l : ℕ) := OL (znT P) (zco2 P l) (ga f P 0)
def M2 (P i j p : ℕ) :=
  let s k := zap P i 0 k+zap P j p k
  el 2 3 (zD (s 0) (s 1) (s 2)) (zC2 (s 0) (s 1) (s 2)) (fun e => zF2 (zkd P) (s 0) (s 1) (s 2) (zw2 P i 0 (e%2) 0) (zw2 P i 0 (e%2) 1) (zw2 P j p (e/2) 0) (zw2 P j p (e/2) 1)) (fun e => zF2a (zkd P) (s 0) (s 1) (s 2) (zw2 P i 0 (e%2) 0) (zw2 P i 0 (e%2) 1) (zw2 P j p (e/2) 0) (zw2 P j p (e/2) 1)) (fun a b => if zkd P = 0 ∧ a ≠ b then zw2 P i 0 0 0*zw2 P j p 0 0 else 0) fun e a => if e = 0 then zq2 P i 0 a else zq2 P j p a
lemma row2e (P i) : zrow2 P i = rowN (6+P) i 6 (zco2 P) fun j u v => ∑ p∈range 2, M2 P i j p u v := by rw [zrow2]; rfl
lemma ch_ok {a b c} (h : (A2 a b c).PosDef) (f) {n i j k l} (d : Dg n i j k l) (u v m) (o : m < 3) (q y) : HI (fun x => m2 f i j k l x*pf f n u v x*gs (A2 a b c) x*(q*rr (chn 2 m) x^2+y/rr (chn 2 m) x)) (Ev n i j k l*zch n i j k l u v a b c (zD a b c) (zNN n i j k l u v a b c) m q y/√(zD a b c)^7) := by
  have D := h.det_pos; rw [det2] at D
  --> D : 0 < zD a b c
  have C := Ca_pos h (ch2.nz m o); rw [← Ca2 _ _ _ o o] at C
  --> C : 0 < zC2 a b c m m
  unfold zch; extract_lets t g p e
  --> t : ℝ;  g : ℝ → ℝ;  p e : ℝ
  --> ⊢ HI … (Ev n i j k l * (q / t * (3.5 * zNN n i j k l u v a b c - (p - e) * 0.5) + y * √t / zsp * (10 * zNN n i j k l u v a b c + 5 * p + e) / 15) / √(zD a b c) ^ 7)
  have t0 : 0 < t := div_pos D C
  have po := (po_m2 f i j k l).mul (po_pf f n u v); have N := po _ (nice_g h)
  --> po : Po fun x => m2 f i j k l x * pf f n u v x
  --> N : Nice fun x => (fun x => m2 f i j k l x * pf f n u v x) x * gs (A2 a b c) x
  have de (x) : zD (if m = 0 then a+x else a) (if m = 1 then b+x else b) (if m = 2 then c+x else c) = zD a b c+x*zC2 a b c m m := by interval_cases m <;> simp [zD,zC2] <;> ring
  have li (i j) : ∃ s, ∀ x, zmm i j (if m = 0 then a+x else a) (if m = 1 then b+x else b) (if m = 2 then c+x else c) (zD a b c+x*zC2 a b c m m) = zmm i j a b c (zD a b c)+x*s :=
    ⟨zmm i j (if m = 0 then 1 else 0) (if m = 1 then 1 else 0) (if m = 2 then 1 else 0) (zC2 a b c m m),fun x => by unfold zmm; /-> d : Dg n i✝ j✝ k l;  po : Po fun x => m2 f i✝ j✝ k l x * pf f n u v x;  N : Nice fun x => (fun x => m2 f i✝ j✝ k l x * pf f n u v x) x * gs (A2 a b c) x;  x : ℝ  ⊢ (long) -/ split_ifs <;> ring⟩
  choose sl li using li
  --> sl : ℕ → ℕ → ℝ;  li : ∀ (i j : ℕ) (x : ℝ), … = zmm i j a b c (zD a b c) + x * sl i j
  have G (s) : g (s*t) = zNN n i j k l u v a b c+(p-e)/2*s+((p+e)/2-zNN n i j k l u v a b c)*s^2 := by simp only [p,e,g,zNN,de,li]; split_ifs <;> ring
  set κ := Ev n i j k l/√(zD a b c)^7
  have T : T7 (fun x => m2 f i j k l x*pf f n u v x*gs (A2 a b c) x) (chn 2 m) t⁻¹ (κ*zNN n i j k l u v a b c) (κ*((p-e)/2)) (κ*((p+e)/2-zNN n i j k l u v a b c)) := fun s s0 => by
    --> s : ℝ;  s0 : 0 ≤ s
    --> ⊢ ∫ (x : X 2), (fun x => …) x * Real.exp (-(s / t⁻¹) * rr (chn 2 m) x ^ 2) = (κ * zNN n i j k l u v a b c + κ * ((p - e) / 2) * s + κ * ((p + e) / 2 - zNN n i j k l u v a b c) * s ^ 2) / √(1 + s) ^ 7
    have E (x) : tl (A2 a b c) x (chn 2 m) = A2 (if m = 0 then a+x else a) (if m = 1 then b+x else b) (if m = 2 then c+x else c) := by rw [tl2]; /-> ⊢ A2 (a + x * (chn 2 m 0 * (chn 2 m 0 + chn 2 m 1))) (b + x * (chn 2 m 1 * (chn 2 m 0 + chn 2 m 1))) (c - x * (chn 2 m 0 * chn 2 m 1)) = … -/ interval_cases m <;> simp [chn,dfn,zhi,zlo]
    refine ((wN (E (s*t) ▸ tl_pd h (mul_nonneg s0 t0.le) (chn 2 m)) f d u v).cg (fun x => by rw [← E,gs_tl,div_inv_eq_mul]; ring) ?_).2
    --> ⊢ … = Ev n i j k l * zNN n i j k l u v (if m = 0 then a + s * t else a) (if m = 1 then b + s * t else b) (if m = 2 then c + s * t else c) / √(zD (if m = 0 then a + s * t else a) (if m = 1 then b + s * t else b) (if m = 2 then c + s * t else c)) ^ 7
    change _ = _*g (s*t)/_
    --> ⊢ … = Ev n i j k l * g (s * t) / …
    rw [G,de,show zD a b c+s*t*zC2 a b c m m = zD a b c*(1+s) by simp only [t]; field_simp,Real.sqrt_mul D.le]; simp only [κ]; /-> ⊢ (Ev n i j k l / √(zD a b c) ^ 7 * zNN n i j k l u v a b c + Ev n i j k l / √(zD a b c) ^ 7 * ((p - e) / 2) * s + Ev n i j k l / √(zD a b c) ^ 7 * … * s ^ 2) / √(1 + s) ^ 7 = Ev n i j k l * (zNN n i j k l u v a b c + (p - e) / 2 * s + ((p + e) / 2 - zNN n i j k l u v a b c) * s ^ 2) / (√(zD a b c) * √(1 + s)) ^ 7 -/ ring
  exact (((T.q (inv_pos.2 t0) N.int (N.r2 _).int).cmul q).add ((T.v (inv_pos.2 t0) (ch2.nz m o) N.int (ch2.int h po o).1).cmul y)).cg (fun _ => by ring) (by simp only [κ,Real.sqrt_inv,div_eq_mul_inv,mul_inv,inv_inv,show zsp = sp from rfl]; ring)
section
variable (H : Fx) {P : ℕ} (hP : P < 4)
include H hP
lemma AP_pd {j} (l : j < znT P) (p) : (AP P j p).PosDef := by
  obtain ⟨a,b⟩ := H.pd P hP j l
  --> a : 0 < zat P j 0 + zat P j 2;  b : 0 < zD (zat P j 0) (zat P j 1) (zat P j 2)
  by_cases z : p = 0 <;> simp [AP,zap,l,z]
  --> z : p = 0  ⊢ Matrix.PosDef (A2 (zat P j 0) (zat P j 1) (zat P j 2))
  · exact A2_pd a b
  --> z : ¬p = 0  ⊢ Matrix.PosDef (A2 (zat P j 1) (zat P j 0) (zat P j 2))
  exact A2_pd ((A2_pd a b).diag_pos (i := 1)) (by unfold zD at *; /-> b : 0 < zat P j 0 * zat P j 1 + (zat P j 0 + zat P j 1) * zat P j 2  ⊢ 0 < zat P j 1 * zat P j 0 + (zat P j 1 + zat P j 0) * zat P j 2 -/ linarith)
lemma pra (f) {j} (l : j < znT P) (p) : Pr 3 (chn 2) (pf f (zkd P) (zw2 P j p 0 0) (zw2 P j p 0 1)) (pf f (zkd P) (zw2 P j p 1 0) (zw2 P j p 1 1)) (AP P j p) (zq2 P j p) := prp (AP_pd H hP l p) f (kd3 hP) (zap P j p 3) (zap P j p 4)
lemma nga (f p j) (l : j < znT P) : Nice (ga f P p j) := (pra H hP f l p).nice
lemma ay_ga (f) {j} (l : j < znT P) (x) : Ay (ga f P 0 j) x = ∑ p∈range 2, ga f P p j x := by
  have := kd3 hP
  --> this : zkd P < 3
  have e (c) : g1 c (x 1-x 0) = g1 c (x 0-x 1) := by simp only [g1,norm_sub_rev]
  simp [ay2,sum_range_succ,ga,AP,gs2,zw2,zwT,zap,l,e]
  generalize zkd P = n at *; /-> n : ℕ;  this : n < 3  ⊢ (long) -/ interval_cases n <;> simp [pf] <;> ring
lemma sPF (f l) : Sq (PF f P l) := sq_OL (nga H hP f 0)
lemma n2_ok (f l) (k : l < 6) : ‖Λ (PF f P l)‖ ≤ zn2 P l := by
  rw [zn2]; apply nle
  --> ⊢ ‖Λ (PF f P l)‖ ^ 2 ≤ ztot (6 + P) (znT P) l + ↑(znT P) * ztol
  rw [PF,row_ok (g := fun j p => ga f P p j) (M := M2 P) (fun j o => ⟨nga H hP f 0 j o,ay_ga H hP f o⟩) (fun j o p q => nga H hP f p j o)]
  --> ⊢ (∑ i ∈ range (znT P), rowv i (zco2 P l) fun j u v => ∑ p ∈ range 2, M2 P i j p u v) ≤ …
  · exact (rowN_ok (M := fun i j u v => ∑ p∈range 2, M2 P i j p u v) (fun i o => (row2e P i).ge.trans (H.r2 P hP i o)) l k).le
  --> ⊢ ∀ i < znT P, ∀ j < znT P, ∀ p < 2, ∀ (u v : ℕ), u < 4 → v < 4 → HI (fun x => O4 u (ga f P 0 i) x * O4 v (ga f P p j) x) (M2 P i j p u v)
  intro i hi j hj p hp
  --> i : ℕ;  hi : i < znT P;  j : ℕ;  hj : j < znT P;  p : ℕ;  hp : p < 2
  have c := (AP_pd H hP hi 0).add (AP_pd H hP hj p); rw [AP,AP,← A2_add] at c; unfold M2 ga
  --> c : Matrix.PosDef (A2 (zap P i 0 0 + zap P j p 0) (zap P i 0 1 + zap P j p 1) (zap P i 0 2 + zap P j p 2))
  --> ⊢ (long)
  have o := kd3 hP
  --> o : zkd P < 3  ⊢ (long)
  refine el_ok ch2 (P := fun t => pf f (zkd P) (zw2 P i 0 t 0) (zw2 P i 0 t 1)) (R := fun t => pf f (zkd P) (zw2 P j p t 0) (zw2 P j p t 1)) (q := fun e a => if e = 0 then zq2 P i 0 a else zq2 P j p a) (pra H hP f hi 0) (pra H hP f hj p) (A := A2 (zap P i 0 0+zap P j p 0) (zap P i 0 1+zap P j p 1) (zap P i 0 2+zap P j p 2)) (A2_add _ _ _ _ _ _) (fun e => twp c f o (zw2 P i 0 (e%2) 0) (zw2 P i 0 (e%2) 1) (zw2 P j p (e/2) 0) (zw2 P j p (e/2) 1)) (det2 _ _ _).symm (fun a l b k => ⟨Ca2 _ _ _ l k,?_⟩) fun e a l => ?_
  --> k✝ : l✝ < 6;  a : ℕ;  l : a < 3;  b : ℕ;  k : b < 3
  --> ⊢ (if zkd P = 0 ∧ a ≠ b then zw2 P i 0 0 0 * zw2 P j p 0 0 else 0) = if zkd P = 0 then zw2 P i 0 (0 % 2) 0 * zw2 P j p (0 / 2) 0 * (chn 2 a 0 * chn 2 b 1 - chn 2 a 1 * chn 2 b 0) ^ 2 else 0
  · interval_cases a <;> interval_cases b <;> simp [chn,dfn,zhi,zlo]
  --> k : l✝ < 6;  e a : ℕ;  l : a < 3  ⊢ (long)
  generalize zkd P = n at *
  --> n : ℕ;  o : n < 3  ⊢ (long)
  interval_cases a <;> interval_cases n <;> simp [chn,dfn,zhi,zlo,zF2a,zF2,zC2,zD] <;> ring
lemma ay_PF (f s x) : Ay (PF f P s) x = ∑ j∈range (znT P), ∑ p∈range 2, (zcf P s j 0*ga f P p j x+zcf P s j 1*H0 (ga f P p j) x+zcf P s j 2*Ve (ga f P p j) x) := by
  simp only [ay2,PF,OL,← sum_sub_distrib (s := range (znT P))]; refine sum_congr rfl fun j l => ?_
  --> j : ℕ;  l : j ∈ range (znT P)
  --> ⊢ ∑ u ∈ range 4, zco2 P s j u * O4 u (ga f P 0 j) ![x 0, x 1] - ∑ u ∈ range 4, zco2 P s j u * O4 u (ga f P 0 j) ![x 1, x 0] = …
  rw [mem_range] at l
  --> l : j < znT P
  have K {O} (o : Op O) : ∑ p∈range 2, O (ga f P p j) x = Ay (O (ga f P 0 j)) x := by rw [← o.ay (nga H hP f 0 j l),funext (ay_ga H hP f l),o.sum _ fun p _ => nga H hP f p j l]
  simp only [zco2,c4_sum,sum_add_distrib,← mul_sum,K op1,K opH,K opE,ay2]; ring
lemma tst_ok (f s) {i j k l a b c} (h : (A2 a b c).PosDef) (d : Dg (zkd P) i j k l) : HI (fun x => m2 f i j k l x*(gs (A2 a b c) x*Ay (PF f P s) x)) (ztst P s i j k l a b c) := by
  have : ztst P s i j k l a b c = ∑ t∈range (znT P), ∑ p∈range 2, Ev (zkd P) i j k l*zte P s t p i j k l a b c := by
    have z (t) : (if znz P s t = 0 then 0 else ∑ p∈range 2, zte P s t p i j k l a b c) = ∑ p∈range 2, zte P s t p i j k l a b c := by
      split_ifs with e
      --> e : znz P s t = 0  ⊢ 0 = ∑ p ∈ range 2, zte P s t p i j k l a b c
      · simp [znz] at e; /-> e : zcf P s t 0 = 0 ∧ zcf P s t 1 = 0 ∧ zcf P s t 2 = 0 -/ simp [zte,e]
      --> e : ¬znz P s t = 0
      --> ⊢ ∑ p ∈ range 2, zte P s t p i j k l a b c = ∑ p ∈ range 2, zte P s t p i j k l a b c
      rfl
    simp only [ztst,z,d.2,and_true,← mul_sum,Ev,ev,ite_and,show zsp = sp from rfl]; /-> ⊢ (if (i + j + min (zkd P) 1) % 2 = 0 then if (k + l + zkd P / 2) % 2 = 0 then (∑ x ∈ range (znT P), ∑ p ∈ range 2, zte P s x p i j k l a b c) * (sp ^ 2) ^ 3 else 0 else 0) = ((if (i + j + min (zkd P) 1) % 2 = 0 then 1 else 0) * if (k + l + zkd P / 2) % 2 = 0 then 1 else 0) * (sp ^ 2) ^ 3 * ∑ i_1 ∈ range (znT P), ∑ i_2 ∈ range 2, zte P s i_1 i_2 i j k l a b c -/ split_ifs <;> ring
  simp only [this,ay_PF H hP,mul_sum]
  --> ⊢ HI (fun x => ∑ x_1 ∈ range (znT P), ∑ i_1 ∈ range 2, m2 f i j k l x * (gs (A2 a b c) x * (zcf P s x_1 0 * ga f P i_1 x_1 x + zcf P s x_1 1 * H0 (ga f P i_1 x_1) x + zcf P s x_1 2 * Ve (ga f P i_1 x_1) x))) (∑ t ∈ range (znT P), ∑ p ∈ range 2, Ev (zkd P) i j k l * zte P s t p i j k l a b c)
  refine .sum _ fun t o => .sum _ fun p _ => ?_
  --> t : ℕ;  o : t ∈ range (znT P);  p : ℕ;  x✝ : p ∈ range 2
  --> ⊢ HI (fun x => m2 f i j k l x * (gs (A2 a b c) x * (zcf P s t 0 * ga f P p t x + zcf P s t 1 * H0 (ga f P p t) x + zcf P s t 2 * Ve (ga f P p t) x))) (Ev (zkd P) i j k l * zte P s t p i j k l a b c)
  have r := pra H hP f (mem_range.1 o) p
  --> r : Pr 3 (chn 2) (pf f (zkd P) (zw2 P t p 0 0) (zw2 P t p 0 1)) (pf f (zkd P) (zw2 P t p 1 0) (zw2 P t p 1 1)) (AP P t p) (zq2 P t p)
  have C := h.add r.1; rw [AP,← A2_add] at C
  --> C : Matrix.PosDef (A2 (a + zap P t p 0) (b + zap P t p 1) (c + zap P t p 2))
  have W (e) := wN C f d (zw2 P t p e 0) (zw2 P t p e 1)
  --> W : ∀ (e : ℕ), HI (fun x => m2 f i j k l x * pf f (zkd P) (zw2 P t p e 0) (zw2 P t p e 1) x * gs (A2 (a + zap P t p 0) (b + zap P t p 1) (c + zap P t p 2)) x) (Ev (zkd P) i j k l * zNN (zkd P) i j k l (zw2 P t p e 0) (zw2 P t p e 1) (a + zap P t p 0) (b + zap P t p 1) (c + zap P t p 2) / √(zD (a + zap P t p 0) (b + zap P t p 1) (c + zap P t p 2)) ^ 7)
  have Q := ch_ok C f d (zw2 P t p 0 0) (zw2 P t p 0 1)
  refine ((((W 0).cmul (zcf P s t 0)).add (((((W 1).add (Q 0 (by simp) (zq2 P t p 0) (-24))).add (Q 1 (by simp) (zq2 P t p 1) (-24))).add (Q 2 (by simp) (zq2 P t p 2) 0)).cmul (zcf P s t 1))).add (Q 2 (by simp) 0 (zcf P s t 2))).cg (fun x => ?_) ?_
  --> x : X 2  ⊢ (long)
  · unfold ga; rw [H0,r.2.2,ch2.vn,ch2.ve,A2_add,gs_add,AP]; simp [sum_range_succ]; ring
  have z (n u v a b c d e m) : zch n i j k l u v a b c d e m 0 0 = 0 := by simp [zch]
  simp only [zte]; by_cases u : zcf P s t 1 = 0 <;> by_cases v : zcf P s t 2 = 0 <;> simp only [u,v,if_true,if_false,z] <;> ring
lemma to_ok (f s) {e k q N} {a : ℕ → ℝ} (h : ∀ i < N, 0 < a i) (c o) (d : Dg (zkd P) e (zox q) k (zoy q)) : ⟪tL (tp (Rd f e k N c a) (Ob f o q)),tL (Ay (PF f P s))⟫ = ∑ i∈range N, c i*zto P s e k (a i) o q := by
  refine (((nRd h _ _ _ _).sq.tp (nOb H _ _ _).sq).hi (sPF H hP f s).ay).eq (HI.sum _ fun i u => (HI.sum _ fun t v => (tst_ok H hP f s (A2_pd (by simpa using h i (mem_range.1 u)) (by simpa [zD] using mul_pos (h i (mem_range.1 u)) (oe0 H o (min q 2) (by omega) t (mem_range.1 v)))) d).cmul _).cmul _) fun x => ?_
  --> x : X 2
  --> ⊢ tp (Rd f e k N c a) (Ob f o q) x * Ay (PF f P s) x = ∑ i ∈ range N, c i * ∑ i_1 ∈ range (zon o (min q 2)), zoc o (min q 2) i_1 * (m2 f e (zox q) k (zoy q) x * (gs (A2 (a i) (zoe o (min q 2) i_1) 0) x * Ay (PF f P s) x))
  simp only [tp,Ob,Rd,LC,sum_mul_sum]; simp only [sum_mul,mul_sum]
  --> ⊢ ∑ x_1 ∈ range N, ∑ i ∈ range (zon o (min q 2)), c x_1 * (mn f e k (x 0) * g1 (a x_1) (x 0)) * (zoc o (min q 2) i * (mn f (zox q) (zoy q) (x 1) * g1 (zoe o (min q 2) i) (x 1))) * Ay (PF f P s) x = ∑ x_1 ∈ range N, ∑ i ∈ range (zon o (min q 2)), c x_1 * (zoc o (min q 2) i * (m2 f e (zox q) k (zoy q) x * (gs (A2 (a x_1) (zoe o (min q 2) i) 0) x * Ay (PF f P s) x)))
  exact sum_congr rfl fun _ _ => sum_congr rfl fun _ _ => by simp [gs2,m2,g1]; ring
end
end
section

open Numerics
lemma sum_mul_rg (n m : ℕ) (g : ℕ → ℕ → ℝ) : ∑ i∈range (n*m), g (i/m) (i%m) = ∑ a∈range n, ∑ b∈range m, g a b := by
  induction n with
  | zero => simp
  | succ n ih =>
    rw [Nat.succ_mul,sum_range_add,ih,sum_range_succ]; congr 1; refine sum_congr rfl fun b l => ?_
    rw [mem_range] at l; rw [mul_comm,Nat.mul_add_div (by omega),Nat.mul_add_mod,Nat.div_eq_of_lt l,Nat.mod_eq_of_lt l]; rfl
lemma radJ (L : ℕ) {a : ℝ} (h : 0 < a) : HI (fun x : X 1 => g1 a (x 0)*(‖x 0‖^2)^L) (sp^3*(∏ k∈range L, (k+1.5:ℝ))/√a^(2*L+3)) := by
  have r (x : X 1) : rr 1 x = ‖x 0‖ := by simp [rr]
  induction L generalizing a with
  --> ⊢ HI (fun x => g1 a (x 0) * (‖x 0‖ ^ 2) ^ 0) ((sp ^ 3 * ∏ k ∈ range 0, (↑k + 1.5)) / √a ^ (2 * 0 + 3))
  | zero => exact ((w1 h 0 0 0).mp mp1').cg (by simp [mn]) (by simp [m1,div_pow])
  | succ L ih =>
    --> ih : ∀ {a : ℝ}, 0 < a → HI (fun x => g1 a (x 0) * (‖x 0‖ ^ 2) ^ L) ((sp ^ 3 * ∏ k ∈ range L, (↑k + 1.5)) / √a ^ (2 * L + 3))
    --> ⊢ HI (fun x => g1 a (x 0) * (‖x 0‖ ^ 2) ^ (L + 1)) ((sp ^ 3 * ∏ k ∈ range (L + 1), (↑k + 1.5)) / √a ^ (2 * (L + 1) + 3))
    have s := Real.sqrt_pos.2 h
    --> s : 0 < √a
    refine (tQ (a := 1) (ih h).1 ((hi ((po_rr 1).pow (L+1) _ (nice_g (A1_pd h))).int).cg (fun x => by simp only [r,gs1]; ring) rfl).1 (fun t p => ((ih (a := a+t) (by positivity)).cg (fun x => by rw [g1_add,r,neg_mul]; simp only [g1]; ring) rfl).2) ((hasDerivAt_const _ _).fun_div ((((hasDerivAt_id' (0:ℝ)).const_add a).sqrt (by simp [h.ne'])).fun_pow _) (by simp [s.ne']))).cg (fun x => by rw [r]; ring) ?_
    --> ⊢ … / √a ^ (2 * (L + 1) + 3) = -((0 * √(a + 0) ^ (2 * L + 3) - (sp ^ 3 * ∏ k ∈ range L, (↑k + 1.5)) * (↑(2 * L + 3) * √(a + 0) ^ (2 * L + 3 - 1) * (1 / (2 * √(a + 0))))) / (√(a + 0) ^ (2 * L + 3)) ^ 2)
    simp [prod_range_succ]; field_simp; /-> ⊢ sp ^ 3 * (↑L + 1.5) * 2 * √a * (√a ^ (2 * L + 3)) ^ 2 = sp ^ 3 * √a ^ (2 * (L + 1) + 3) * (↑L * 2 + 3) * √a ^ (2 * L + 2) -/ ring
def radN (N : ℕ) (w e : ℕ → ℝ) (L : ℕ) := √(zsp^3*(if L = 0 then 1 else if L = 1 then 1.5 else 3.75)*∑ i∈range N, if w i = 0 then 0 else w i*(w i/√(e i+e i)^(2*L+3)+2*∑ j∈range i, w j/√(e i+e j)^(2*L+3)))
lemma rad_ok {N} {a : ℕ → ℝ} (h : ∀ i < N, 0 < a i) (f w) {e k} (l : e+k ≤ 2) : ‖tL (Rd f e k N w a)‖ ≤ radN N w a (e+k) := by
  have s := (nRd h f e k w).sq
  --> s : Sq (Rd f e k N w a)
  have J (i j) (p : i∈range N) (q : j < N) := (radJ (e+k) (add_pos (h i (mem_range.1 p)) (h j q))).mp mp1
  --> J : ∀ (i j : ℕ), i ∈ range N → j < N → HI (fun x => g1 (a i + a j) x * (‖x‖ ^ 2) ^ (e + k)) ((sp ^ 3 * ∏ k ∈ range (e + k), (↑k + 1.5)) / √(a i + a j) ^ (2 * (e + k) + 3))
  have := ((HI.sum (range N) fun i p => (((J i i p (mem_range.1 p)).cmul (w i)).add ((HI.sum (range i) fun j q => (J i j p (by simp at p q; omega)).cmul (w j)).cmul 2)).cmul (w i)).sub (s.hi s)).pos (.of_forall fun x => by
    --> x : Space
    --> ⊢ 0 ≤ ∑ i ∈ range N, w i * (w i * (g1 (a i + a i) x * (‖x‖ ^ 2) ^ (e + k)) + 2 * ∑ i_1 ∈ range i, w i_1 * (g1 (a i + a i_1) x * (‖x‖ ^ 2) ^ (e + k))) - Rd f e k N w a x * Rd f e k N w a x
    have m : mn f e k x^2 ≤ (‖x‖^2)^(e+k) := by
      rw [pow_right_comm,← sq_abs,mn,pow_add ‖x‖,abs_mul,abs_pow,abs_pow]; /-> ⊢ (|x.ofLp (cx f)| ^ e * |x.ofLp (cy f)| ^ k) ^ 2 ≤ (‖x‖ ^ e * ‖x‖ ^ k) ^ 2 -/ gcongr <;> exact PiLp.norm_apply_le x _
    refine (mul_nonneg (sub_nonneg.2 m) (sq_nonneg (∑ i∈range N, w i*g1 (a i) x))).trans_eq ?_
    --> ⊢ ((‖x‖ ^ 2) ^ (e + k) - mn f e k x ^ 2) * (∑ i ∈ range N, w i * g1 (a i) x) ^ 2 = …
    simp only [Rd,LC,g1_add,mul_left_comm _ (mn _ _ _ _),← mul_sum,show ∀ i j (c : ℝ), w j*(g1 (a i) x*g1 (a j) x*c) = g1 (a i) x*c*(w j*g1 (a j) x) from fun _ _ _ => by ring]
    --> ⊢ … = ∑ x_1 ∈ range N, w x_1 * (g1 (a x_1) x * (‖x‖ ^ 2) ^ (e + k) * (w x_1 * g1 (a x_1) x) + 2 * (g1 (a x_1) x * (‖x‖ ^ 2) ^ (e + k) * ∑ i ∈ range x_1, w i * g1 (a i) x)) - mn f e k x * ((mn f e k x * ∑ i ∈ range N, w i * g1 (a i) x) * ∑ i ∈ range N, w i * g1 (a i) x)
    clear J s h
    induction N with
    --> ⊢ … * (∑ i ∈ range 0, w i * g1 (a i) x) ^ 2 = ∑ x_1 ∈ range 0, … - mn f e k x * ((mn f e k x * ∑ i ∈ range 0, w i * g1 (a i) x) * ∑ i ∈ range 0, w i * g1 (a i) x)
    | zero => simp
    --> ih : ((‖x‖ ^ 2) ^ (e + k) - mn f e k x ^ 2) * (∑ i ∈ range N, w i * g1 (a i) x) ^ 2 = ∑ x_1 ∈ range N, w x_1 * (g1 (a x_1) x * (‖x‖ ^ 2) ^ (e + k) * (w x_1 * g1 (a x_1) x) + 2 * (g1 (a x_1) x * (‖x‖ ^ 2) ^ (e + k) * ∑ i ∈ range x_1, w i * g1 (a i) x)) - mn f e k x * ((mn f e k x * ∑ i ∈ range N, w i * g1 (a i) x) * ∑ i ∈ range N, w i * g1 (a i) x)
    --> ⊢ … * (∑ i ∈ range (N + 1), w i * g1 (a i) x) ^ 2 = ∑ x_1 ∈ range (N + 1), … - mn f e k x * ((mn f e k x * ∑ i ∈ range (N + 1), w i * g1 (a i) x) * ∑ i ∈ range (N + 1), w i * g1 (a i) x)
    | succ N ih => simp only [sum_range_succ]; /-> ⊢ … * (∑ i ∈ range N, w i * g1 (a i) x + w N * g1 (a N) x) ^ 2 = ∑ x_1 ∈ range N, … + w N * (g1 (a N) x * (‖x‖ ^ 2) ^ (e + k) * (w N * g1 (a N) x) + 2 * (g1 (a N) x * (‖x‖ ^ 2) ^ (e + k) * ∑ i ∈ range N, w i * g1 (a i) x)) - mn f e k x * (mn f e k x * (∑ i ∈ range N, w i * g1 (a i) x + w N * g1 (a N) x) * (∑ i ∈ range N, w i * g1 (a i) x + w N * g1 (a N) x)) -/ linear_combination ih)
  --> this : 0 ≤ ∑ i ∈ range N, w i * (w i * ((sp ^ 3 * ∏ k ∈ range (e + k), (↑k + 1.5)) / √(a i + a i) ^ (2 * (e + k) + 3)) + 2 * ∑ i_1 ∈ range i, w i_1 * ((sp ^ 3 * ∏ k ∈ range (e + k), (↑k + 1.5)) / √(a i + a i_1) ^ (2 * (e + k) + 3))) - ⟪tL (Rd f e k N w a), tL (Rd f e k N w a)⟫
  rw [sub_nonneg,real_inner_self_eq_norm_sq] at this
  --> this : ‖tL (Rd f e k N w a)‖ ^ 2 ≤ …
  refine nle (this.trans_eq ?_)
  generalize e+k = L at l
  --> L : ℕ;  l : L ≤ 2
  --> ⊢ ∑ i ∈ range N, w i * (w i * ((sp ^ 3 * ∏ k ∈ range L, (↑k + 1.5)) / √(a i + a i) ^ (2 * L + 3)) + 2 * ∑ i_1 ∈ range i, w i_1 * ((sp ^ 3 * ∏ k ∈ range L, (↑k + 1.5)) / √(a i + a i_1) ^ (2 * L + 3))) = (zsp ^ 3 * if L = 0 then 1 else if L = 1 then 1.5 else 3.75) * ∑ i ∈ range N, if w i = 0 then 0 else w i * (w i / √(a i + a i) ^ (2 * L + 3) + 2 * ∑ j ∈ range i, w j / √(a i + a j) ^ (2 * L + 3))
  rw [show (if L = 0 then 1 else if L = 1 then 1.5 else 3.75) = ∏ k∈range L, (k+1.5:ℝ) by interval_cases L <;> norm_num [prod_range_succ],show zsp = sp from rfl,mul_sum]
  --> ⊢ … = ∑ i ∈ range N, (sp ^ 3 * ∏ k ∈ range L, (↑k + 1.5)) * …
  generalize sp^3*_ = c
  --> c : ℝ
  --> ⊢ ∑ i ∈ range N, w i * (w i * (c / √(a i + a i) ^ (2 * L + 3)) + 2 * ∑ i_1 ∈ range i, w i_1 * (c / √(a i + a i_1) ^ (2 * L + 3))) = ∑ i ∈ range N, c * …
  refine sum_congr rfl fun i _ => ?_
  --> i : ℕ;  x✝ : i ∈ range N
  --> ⊢ w i * (w i * (c / √(a i + a i) ^ (2 * L + 3)) + 2 * ∑ i_1 ∈ range i, w i_1 * (c / √(a i + a i_1) ^ (2 * L + 3))) = c * if w i = 0 then 0 else w i * (w i / √(a i + a i) ^ (2 * L + 3) + 2 * ∑ j ∈ range i, w j / √(a i + a j) ^ (2 * L + 3))
  simp only [mul_div_left_comm (w _) c,← mul_sum]; split_ifs with z; simp [z]; /-> z : ¬w i = 0  ⊢ w i * (c * (w i / √(a i + a i) ^ (2 * L + 3)) + 2 * (c * ∑ i_1 ∈ range i, w i_1 / √(a i + a i_1) ^ (2 * L + 3))) = c * (w i * …) -/ ring
lemma rad2 {N M} {a b : ℕ → ℝ} (h : ∀ i < N, 0 < a i) (h' : ∀ i < M, 0 < b i) (f u v) {e k} (l : e+k ≤ 2) : ‖tL (Rd f e k N u a)-tL (Rd f e k M v b)‖ ≤ radN (N+M) (fun i => if i < N then u i else -v (i-N)) (fun i => if i < N then a i else b (i-N)) (e+k) := by
  refine le_trans (le_of_eq ?_) (rad_ok (fun i l => by split_ifs with z; exacts [h _ z,h' _ (by omega)]) f _ l)
  --> ⊢ … = ‖tL (Rd f e k (N + M) … fun i => if i < N then a i else b (i - N))‖
  rw [← tL_sub (nRd h _ _ _ _).sq (nRd h' _ _ _ _).sq]; congr 2; ext x
  --> x : Space
  --> ⊢ Rd f e k N u a x - Rd f e k M v b x = Rd f e k (N + M) … (fun i => if i < N then a i else b (i - N)) x
  simp [Rd,LC,sum_range_add,sub_eq_add_neg]; /-> ⊢ ∑ x_1 ∈ range N, u x_1 * (mn f e k x * g1 (a x_1) x) = ∑ x_1 ∈ range N, if x_1 < N then u x_1 * (mn f e k x * g1 (if x_1 < N then a x_1 else b (x_1 - N)) x) else -(v (x_1 - N) * (mn f e k x * g1 (if x_1 < N then a x_1 else b (x_1 - N)) x)) -/ exact sum_congr rfl fun i l => by simp [mem_range.1 l]
lemma ce_pos {a b c t} (h : (A2 a b c).PosDef) (p : 0 < t) : 0 < b+c+t ∧ 0 < zce a b c t := by
  have u : 0 < a+c := h.diag_pos (i := 0); have v : 0 < b+c := h.diag_pos (i := 1); have d := h.det_pos; rw [det2,zD] at d
  --> d : 0 < a * b + (a + b) * c
  exact ⟨by linarith,by rw [zce,sub_pos,div_lt_iff₀ (by linarith)]; /-> ⊢ c * c < (a + c) * (b + c + t) -/ linarith [mul_pos u p]⟩
lemma ct_at {a b c t} (h : (A2 a b c).PosDef) (p : 0 < t) (f) {n q} (hn : n < 3) (hq : q < 4) (u v x) : HI (fun y => mn f (zox q) (zoy q) y*g1 t y*(pf f n u v ![x,y]*gs (A2 a b c) ![x,y])) (∑ d∈range 2, zneed n q d*(zcc n q d b c u v t*(mn f (zex n q d) (zey n q d) x*g1 (zce a b c t) x))) := by
  have M := (ce_pos h p).1
  --> M : 0 < b + c + t
  have G (y) : g1 t y*gs (A2 a b c) ![x,y] = g1 (zce a b c t) x*g1 (b+c+t) (y-(c/(b+c+t))•x) := by
    simp only [gs2,g1,← Real.exp_add]; congr 1; simp [nsq,zce]; field_simp; ring
  simp only [zcc,mul_div_assoc _ c,show zsp = sp from rfl]
  --> ⊢ HI … (∑ x_1 ∈ range 2, ↑(zneed n q x_1) * (((sp / √(b + c + t)) ^ 3 * if x_1 = 0 then (u + ↑n * v * (c / (b + c + t))) * (c / (b + c + t)) ^ (q / 2) else (if n = 1 then v else if q = 2 then -u else u) / (b + c + t) / 2) * (mn f (zex n q x_1) (zey n q x_1) x * g1 (zce a b c t) x)))
  generalize c/(b+c+t) = κ at G ⊢; generalize b+c+t = m at M G ⊢
  --> κ m : ℝ;  M : 0 < m
  --> G : ∀ (y : Space), g1 t y * gs (A2 a b c) ![x, y] = g1 (zce a b c t) x * g1 m (y - κ • x)
  --> ⊢ HI … (∑ x_1 ∈ range 2, ↑(zneed n q x_1) * (((sp / √m) ^ 3 * if x_1 = 0 then (u + ↑n * v * κ) * κ ^ (q / 2) else … / m / 2) * …))
  have K (p0 p1 p2 r0 r1 r2 : ℝ) : HI (fun y : Space => (p0+p1*y (cx f)+p2*y (cy f))*(r0+r1*y (cx f)+r2*y (cy f))*(g1 t y*gs (A2 a b c) ![x,y])) (((p0+p1*κ*x (cx f)+p2*κ*x (cy f))*(r0+r1*κ*x (cx f)+r2*κ*x (cy f))+(p1*r1+p2*r2)/m/2)*(sp/√m)^3*g1 (zce a b c t) x) := by
    let P := p0+p1*κ*x (cx f)+p2*κ*x (cy f); let R := r0+r1*κ*x (cx f)+r2*κ*x (cy f)
    exact (((((((((w1 M f 0 0).cmul (P*R)).add ((w1 M f 1 0).cmul (P*r1+R*p1))).add ((w1 M f 0 1).cmul (P*r2+R*p2))).add ((w1 M f 2 0).cmul (p1*r1))).add ((w1 M f 0 2).cmul (p2*r2))).add ((w1 M f 1 1).cmul (p1*r2+p2*r1))).mp (measurePreserving_sub_right volume (κ•x))).cmul (g1 (zce a b c t) x)).cg (fun y => by rw [G]; simp [mn,P,R]; ring) (by simp [m1,P,R]; /-> ⊢ … * g1 (zce a b c t) x = g1 (zce a b c t) x * ((p0 + p1 * κ * x.ofLp (cx f) + p2 * κ * x.ofLp (cy f)) * (r0 + r1 * κ * x.ofLp (cx f) + r2 * κ * x.ofLp (cy f)) * (sp / √m) ^ 3 + p1 * r1 * (m⁻¹ / 2 * (sp / √m) ^ 3) + p2 * r2 * (m⁻¹ / 2 * (sp / √m) ^ 3)) -/ ring)
  refine (K (if q < 2 then 1 else 0) (zox q) (zoy q) (pf f n u v ![x,0]) (if n = 1 then v else if n = 2 then -u*x (cy f) else 0) (if n = 2 then u*x (cx f) else 0)).cg (fun y => ?_) ?_ <;> interval_cases n <;> interval_cases q <;> simp [pf,mn,zox,zoy,sum_range_succ,zneed,zex,zey,-mul_eq_mul_right_iff,-mul_eq_mul_left_iff,-mul_eq_zero,-zero_eq_mul] <;> ring
lemma cf_z (P j) {l} (h : l < 3) : zcf P l j 1 = 0 ∧ zcf P l j 2 = 0 := by interval_cases l <;> simp [zcf,zcf0,zal]
def Sf (f c P q d : ℕ) := Rd f (zex (zkd P) q d) (zey (zkd P) q d) (zm (1+c/4)) (zf2 c P q d) (zfe (1+c/4))
lemma nSf (H : Fx) (f) {c} (l : c < 5) (P q d) : Nice (Sf f c P q d) := nRd (H.fe _ (by omega)) _ _ _ _
lemma need_d : ∀ n < 3, ∀ q < 4, ∀ d < 2, zneed n q d ≠ 0 → zneed n q d = 1 ∧ zex n q d+zey n q d ≤ 2 := by decide +kernel
lemma eta_ok (H : Fx) (f) {c P q} (hc : c < 5) (hP : P < 4) (hq : q < 4) : ‖tL (Ct (Ay (PF f P (c/2))) (Ob f (zco c) q))-∑ d∈range 2, (zneed (zkd P) q d:ℝ)•tL (Sf f c P q d)‖ ≤ zeta c P q := by
  let n := zon (zco c) (min q 2)
  let R (d h) := Rd f (zex (zkd P) q d) (zey (zkd P) q d) (8*2*n) (fun i => zlc c P q d (h*8+i/n/2) (i/n%2) (i%n)) fun i => zle c P q (h*8+i/n/2) (i/n%2) (i%n)
  have o0 := oe0 H (zco c) (min q 2)
  --> o0 : ∀ i < zon (zco c) (min q 2), 0 < zoe (zco c) (min q 2) i
  have ps (h) (l : h∈range (znC P)) (i) (k : i < 8*2*n) : 0 < zle c P q (h*8+i/n/2) (i/n%2) (i%n) := by
    have : i/n < 16 := Nat.div_lt_of_lt_mul (by omega)
    exact (ce_pos (AP_pd H hP (by rw [H.nc P hP]; simp at l; omega) _) (o0 _ (Nat.mod_lt _ (by omega)))).2
  have sR (d h) (l : h∈range (znC P)) : Sq (R d h) := (nRd (ps h l) _ _ _ _).sq
  have E : Ct (Ay (PF f P (c/2))) (Ob f (zco c) q) = fun x => ∑ d∈range 2, zneed (zkd P) q d*∑ h∈range (znC P), R d h x := by
    ext x
    --> x : Space  ⊢ Ct (Ay (PF f P (c / 2))) (Ob f (zco c) q) x = …
    refine (HI.cg (HI.sum (range (znT P)) fun j l => HI.sum (range 2) fun p _ => HI.sum (range n) fun t k => (ct_at (AP_pd H hP (mem_range.1 l) p) (o0 t (mem_range.1 k)) f (kd3 hP) hq (zap P j p 3) (zap P j p 4) x).cmul (zcf P (c/2) j 0*zoc (zco c) (min q 2) t)) (fun y => ?_) ?_).2
    --> y : Space
    --> ⊢ Ob f (zco c) q y * Ay (PF f P (c / 2)) ![x, y] = ∑ i ∈ range (znT P), ∑ i_1 ∈ range 2, ∑ i_2 ∈ range n, zcf P (c / 2) i 0 * zoc (zco c) (min q 2) i_2 * (mn f (zox q) (zoy q) y * g1 (zoe (zco c) (min q 2) i_2) y * (pf f (zkd P) (zap P i i_1 3) (zap P i i_1 4) ![x, y] * gs (A2 (zap P i i_1 0) (zap P i i_1 1) (zap P i i_1 2)) ![x, y]))
    · simp only [ay_PF H hP,cf_z P _ (show c/2 < 3 by omega),mul_sum]; simp only [Ob,Rd,LC,sum_mul]
      refine sum_congr rfl fun _ _ => sum_congr rfl fun _ _ => sum_congr rfl fun _ _ => ?_
      --> x✝⁴ : x✝⁵ ∈ range (znT P);  x✝² : x✝³ ∈ range 2;  x✝ : x✝¹ ∈ range n  ⊢ (long)
      simp [ga,zw2,zwT,AP]; ring
    --> ⊢ … = ∑ i ∈ range (znT P), ∑ i_1 ∈ range 2, ∑ i_2 ∈ range n, zcf P (c / 2) i 0 * zoc (zco c) (min q 2) i_2 * ∑ d ∈ range 2, ↑(zneed (zkd P) q d) * (zcc (zkd P) q d (zap P i i_1 1) (zap P i i_1 2) (zap P i i_1 3) (zap P i i_1 4) (zoe (zco c) (min q 2) i_2) * (mn f (zex (zkd P) q d) (zey (zkd P) q d) x * g1 (zce (zap P i i_1 0) (zap P i i_1 1) (zap P i i_1 2) (zoe (zco c) (min q 2) i_2)) x))
    have S (g : ℕ → ℕ → ℕ → ℝ) : ∑ h∈range (znC P), ∑ i∈range (8*2*n), g (h*8+i/n/2) (i/n%2) (i%n) = ∑ j∈range (znT P), ∑ p∈range 2, ∑ t∈range n, g j p t := by
      trans ∑ h∈range (znC P), ∑ k∈range 8, ∑ p∈range 2, ∑ t∈range n, g (h*8+k) p t
      --> ⊢ … = ∑ h ∈ range (znC P), ∑ k ∈ range 8, ∑ p ∈ range 2, ∑ t ∈ range n, g (h * 8 + k) p t
      · exact sum_congr rfl fun h _ => (sum_mul_rg _ _ fun i t => g (h*8+i/2) (i%2) t).trans (sum_mul_rg _ _ fun k p => ∑ t∈range n, g (h*8+k) p t)
      --> ⊢ ∑ h ∈ range (znC P), ∑ k ∈ range 8, ∑ p ∈ range 2, ∑ t ∈ range n, g (h * 8 + k) p t = …
      rw [← sum_mul_rg,H.nc P hP]; /-> ⊢ ∑ i ∈ range (znC P * 8), ∑ p ∈ range 2, ∑ t ∈ range n, g (i / 8 * 8 + i % 8) p t = ∑ j ∈ range (znC P * 8), … -/ simp only [Nat.div_add_mod']
    simp only [R,Rd,LC,fun d => S fun j p t => zlc c P q d j p t*(mn f (zex (zkd P) q d) (zey (zkd P) q d) x*g1 (zle c P q j p t) x)]
    simp only [mul_sum]
    iterate 3 (rw [sum_comm]; refine sum_congr rfl fun _ _ => ?_)
    --> x✝⁴ : x✝⁵ ∈ range (znT P);  x✝² : x✝³ ∈ range 2;  x✝ : x✝¹ ∈ range n  ⊢ (long)
    exact sum_congr rfl fun _ _ => by simp only [zlc,zle]; /-> x✝⁶ : x✝⁷ ∈ range (znT P);  x✝⁴ : x✝⁵ ∈ range 2;  x✝² : x✝³ ∈ range n;  x✝ : x✝¹ ∈ range 2  ⊢ (long) -/ ring
  rw [E,tL_sum _ fun d _ => (Sq.sum' _ (sR d)).cmul _,← sum_sub_distrib,zeta]
  --> ⊢ ‖∑ x ∈ range 2, ((tL fun x_1 => ↑(zneed (zkd P) q x) * ∑ i ∈ range (znC P), R x i x_1) - ↑(zneed (zkd P) q x) • tL (Sf f c P q x))‖ ≤ ∑ d ∈ range 2, if zneed (zkd P) q d = 0 then 0 else ∑ h ∈ range (znC P), zr1 c P q d h + zr2 c P q d
  refine norm_sum_le_of_le _ fun d l => ?_
  --> d : ℕ;  l : d ∈ range 2
  --> ⊢ ‖(tL fun x => ↑(zneed (zkd P) q d) * ∑ i ∈ range (znC P), R d i x) - ↑(zneed (zkd P) q d) • tL (Sf f c P q d)‖ ≤ …
  rw [tL_cmul (Sq.sum' _ (sR d)),tL_sum _ (sR d)]
  --> ⊢ ‖↑(zneed (zkd P) q d) • ∑ i ∈ range (znC P), tL (R d i) - …‖ ≤ …
  split_ifs with z
  --> z : zneed (zkd P) q d = 0
  --> ⊢ ‖↑(zneed (zkd P) q d) • ∑ i ∈ range (znC P), tL (R d i) - ↑(zneed (zkd P) q d) • tL (Sf f c P q d)‖ ≤ 0
  · simp [z]
  --> z : ¬zneed (zkd P) q d = 0
  --> ⊢ ‖↑(zneed (zkd P) q d) • ∑ i ∈ range (znC P), tL (R d i) - ↑(zneed (zkd P) q d) • tL (Sf f c P q d)‖ ≤ ∑ h ∈ range (znC P), zr1 c P q d h + zr2 c P q d
  obtain ⟨e,L⟩ := need_d _ (kd3 hP) q hq d (mem_range.1 l) z
  --> e : zneed (zkd P) q d = 1;  L : zex (zkd P) q d + zey (zkd P) q d ≤ 2
  have f0 := H.fe 0 (by simp)
  --> f0 : ∀ i < zm 0, 0 < zfe 0 i
  simp only [e,Nat.cast_one,one_smul]
  --> ⊢ ‖∑ i ∈ range (znC P), tL (R d i) - tL (Sf f c P q d)‖ ≤ ∑ h ∈ range (znC P), zr1 c P q d h + zr2 c P q d
  refine ntri ?_ ((rad2 f0 (H.fe (1+c/4) (by omega)) f (fun i => ∑ h∈range (znC P), zf1 c P q d h i) (zf2 c P q d) L).trans_eq (by rw [zr2,radN]))
  --> ⊢ ‖∑ i ∈ range (znC P), tL (R d i) - tL (Rd f (zex (zkd P) q d) (zey (zkd P) q d) (zm 0) (fun i => ∑ h ∈ range (znC P), zf1 c P q d h i) (zfe 0))‖ ≤ ∑ h ∈ range (znC P), zr1 c P q d h
  rw [show Rd f _ _ (zm 0) _ _ = fun x => ∑ h∈range (znC P), Rd f (zex (zkd P) q d) (zey (zkd P) q d) (zm 0) (zf1 c P q d h) (zfe 0) x by ext x; simp only [Rd,LC,sum_mul]; exact sum_comm,tL_sum _ fun _ _ => (nRd f0 _ _ _ _).sq,← sum_sub_distrib]
  --> ⊢ ‖∑ x ∈ range (znC P), (tL (R d x) - tL (Rd f (zex (zkd P) q d) (zey (zkd P) q d) (zm 0) (zf1 c P q d x) (zfe 0)))‖ ≤ ∑ h ∈ range (znC P), zr1 c P q d h
  exact norm_sum_le_of_le _ fun h l => (rad2 (ps h l) f0 f _ _ L).trans_eq (by rw [zr1,radN])
lemma Rd_fl (f g e k N c a) (l : f < 2) (o : g < 2) : Rd f e k N c a = Rd g (if f = g then e else k) (if f = g then k else e) N c a := by
  unfold Rd; congr 1; ext i x; congr 1; /-> i : ℕ;  x : Space  ⊢ mn f e k x = mn g (if f = g then e else k) (if f = g then k else e) x -/ interval_cases f <;> interval_cases g <;> simp [mn,cx,cy,mul_comm]
lemma fl2 (s) : zfl s < 2 := by unfold zfl; /-> ⊢ (if s = 2 ∨ s = 4 then 1 else 0) < 2 -/ grind
lemma Ob_fl (s o) {q} (l : q < 4) : Ob 0 o q = Ob (zfl s) o (zfo (zfl s) q) := by
  have := fl2 s; generalize zfl s = f at *
  --> f : ℕ;  this : f < 2  ⊢ Ob 0 o q = Ob f o (zfo f q)
  rw [Ob,Rd_fl 0 f _ _ _ _ _ (by simp) this,Ob]; /-> ⊢ Rd f (if 0 = f then zox q else zoy q) (if 0 = f then zoy q else zox q) (zon o (min q 2)) (zoc o (min q 2)) (zoe o (min q 2)) = Rd f (zox (zfo f q)) (zoy (zfo f q)) (zon o (min (zfo f q) 2)) (zoc o (min (zfo f q) 2)) (zoe o (min (zfo f q) 2)) -/ interval_cases f <;> interval_cases q <;> simp [zfo,zox,zoy]
def PS (l s : ℕ) := PF (zfl s) (zP s) l
lemma P4 {s} (l : s < 6) : zP s < 4 := by unfold zP; /-> ⊢ (s + 1) / 2 < 4 -/ omega
lemma sPS (H : Fx) (l) {s} (k : s < 6) : Sq (PS l s) := sPF H (P4 k) _ _
lemma PF_lin {l a b} (r s : ℝ) (h : ∀ t < 5, zal l t = r*zal a t+s*zal b t) (f P x) : PF f P l x = r*PF f P a x+s*PF f P b x := by
  have e (j t) : zcf P l j t = r*zcf P a j t+s*zcf P b j t := by simp (disch := omega) only [zcf,zcf0,h]; split_ifs <;> ring
  simp only [PF,OL,zco2,c4_sum,e,mul_sum,← sum_add_distrib]; exact sum_congr rfl fun _ _ => by ring
macro "zal" : tactic => `(tactic| (intro t l; interval_cases t <;> norm_num [zal]))
lemma np_ok (H : Fx) {l s} (o : l < 8) (k : s < 6) : ‖Λ (PS l s)‖ ≤ znp (zP s) l := by
  have p := P4 k; have S := sPF H p (zfl s)
  --> p : zP s < 4;  S : ∀ (l : ℕ), Sq (PF (zfl s) (zP s) l)
  by_cases z : l < 6
  --> z : l < 6
  · rw [znp,if_pos z]; /-> ⊢ ‖Λ (PS l s)‖ ≤ zn2 (zP s) l -/ exact n2_ok H p _ _ z
  --> z : ¬l < 6
  rw [znp,if_neg z,PS,funext (PF_lin (l := l) (a := 3) (b := 4) (if l = 6 then 2 else 1:ℕ) (-1) (by interval_cases l <;> zal) _ _),Λ_add ((S _).cmul _) ((S _).cmul _),Λ_cmul (S _),Λ_cmul (S _)]
  --> ⊢ ‖↑(if l = 6 then 2 else 1) • Λ (PF (zfl s) (zP s) 3) + -1 • Λ (PF (zfl s) (zP s) 4)‖ ≤ ↑(if l = 6 then 2 else 1) * zn2 (zP s) 3 + zn2 (zP s) 4
  refine norm_add_le_of_le ?_ (by simpa using n2_ok H p _ 4 (by simp))
  --> ⊢ ‖↑(if l = 6 then 2 else 1) • Λ (PF (zfl s) (zP s) 3)‖ ≤ ↑(if l = 6 then 2 else 1) * zn2 (zP s) 3
  rw [norm_smul,Real.norm_natCast]; /-> ⊢ ↑(if l = 6 then 2 else 1) * ‖Λ (PF (zfl s) (zP s) 3)‖ ≤ ↑(if l = 6 then 2 else 1) * zn2 (zP s) 3 -/ exact mle le_rfl (n2_ok H p _ 3 (by simp))
instance (n i j k l) : Decidable (Dg n i j k l) := by unfold Dg; /-> ⊢ Decidable (n < 3 ∧ i + j + min n 1 ≤ 2 ∧ k + l + n / 2 ≤ 2) -/ infer_instance
lemma fo4 (f) {q} (l : q < 4) : zfo f q < 4 := by unfold zfo; /-> ⊢ (if f = 0 ∨ q < 2 then q else 5 - q) < 4 -/ grind
lemma s4 (s) : zsa s < 4 ∧ zsb s < 4 ∧ zsc s < 4 ∧ zsd s < 4 := by unfold zsa zsb zsc zsd; grind
lemma cr_ok (H : Fx) {s a b} (k : s < 6) (l o p) (u : a < 4) (v : b < 4) (n : a ≠ b) : ⟪Λ (tp (Ob 0 o a) (Ob 0 p b)),Λ (PS l s)⟫ = zcr s l o a p b := by
  rw [Λ_in ((nOb H _ _ _).sq.tp (nOb H _ _ _).sq) (sPS H l k),Ob_fl s o u,Ob_fl s p v]
  --> ⊢ ⟪tL (tp (Ob (zfl s) o (zfo (zfl s) a)) (Ob (zfl s) p (zfo (zfl s) b))), tL (Ay (PS l s))⟫ = zcr s l o a p b
  exact to_ok H (P4 k) _ _ (oe0 H _ _) _ _ ((by decide +kernel : ∀ s < 6, ∀ a < 4, ∀ b < 4, a ≠ b → Dg (zkd (zP s)) (zox (zfo (zfl s) a)) (zox (zfo (zfl s) b)) (zoy (zfo (zfl s) a)) (zoy (zfo (zfl s) b))) s k a u b v n)
def RC (s t a b c d : ℕ) := a < 4 ∧ b < 4 ∧ c < 4 ∧ d < 4 ∧ (b-1 = d-1 → ∀ e < 2, zneed (zkd (zP s)) (zfo (zfl s) c) e ≠ 0 → zmx s t c e+zmy s t c e ≤ 2 ∧ Dg (zkd (zP t)) (zmx s t c e) (zox (zfo (zfl t) a)) (zmy s t c e) (zoy (zfo (zfl t) a)))
instance (s t a b c d) : Decidable (RC s t a b c d) := by unfold RC; /-> ⊢ Decidable (a < 4 ∧ b < 4 ∧ c < 4 ∧ d < 4 ∧ (b - 1 = d - 1 → ∀ e < 2, zneed (zkd (zP s)) (zfo (zfl s) c) e ≠ 0 → zmx s t c e + zmy s t c e ≤ 2 ∧ Dg (zkd (zP t)) (zmx s t c e) (zox (zfo (zfl t) a)) (zmy s t c e) (zoy (zfo (zfl t) a)))) -/ infer_instance
lemma rc : ∀ s < 6, ∀ t < 6, RC s t (zsc s) (zsd s) (zsc t) (zsd t) ∧ RC s t (zsc s) (zsd s) (zsd t) (zsc t) ∧ RC s t (zsd s) (zsc s) (zsc t) (zsd t) ∧ RC s t (zsd s) (zsc s) (zsd t) (zsc t) := by decide +kernel
lemma OBe {o} (h : o < 6) : OB o = Ob 0 o := by ext1; /-> ⊢ OB o x✝ = Ob 0 o x✝ -/ simp [OB,h]
lemma Rg_ok (H : Fx) {l r s t o1 a b o3 c d} (o2 o4) (hs : s < 6) (ht : t < 6) (R : RC s t a b c d) (k : l<2∧r<2∧o1<2∧o3<2 ∨ l=2∧r=2∧o1=2∧o3=2) : Ap (Rg (PS l s) (PS (zrr r) t) (Ob 0 o1 a) (Ob 0 o2 b) (Ob 0 o3 c) (Ob 0 o4 d)) (zRg l r s t o1 a o2 b o3 c o4 d) (zRe l r s t o1 a o2 b o3 c o4 d) := by
  obtain ⟨ha,hb,hc,hd,R⟩ := R
  --> ha : a < 4;  hb : b < 4;  hc : c < 4;  hd : d < 4
  --> R : b - 1 = d - 1 → ∀ e < 2, zneed (zkd (zP s)) (zfo (zfl s) c) e ≠ 0 → zmx s t c e + zmy s t c e ≤ 2 ∧ Dg (zkd (zP t)) (zmx s t c e) (zox (zfo (zfl t) a)) (zmy s t c e) (zoy (zfo (zfl t) a))
  rw [Rg,S_ok H _ _ hb hd,zRg,zRe]
  --> ⊢ Ap (⟪tL (Ct (Ay (PS l s)) (Ob 0 o3 c)), tL (Ct (Ay (PS (zrr r) t)) (Ob 0 o1 a))⟫ * zS o2 b o4 d) (zring (zci l o3) s c (zci r o1) t a * zS o2 b o4 d) (zeta (zci l o3) (zP s) (zfo (zfl s) c) * zno o1 a * (1.415 * znp (zP t) (zrr r)) * |zS o2 b o4 d|)
  by_cases z : b-1 = d-1
  swap
  --> z : ¬b - 1 = d - 1
  · simp [zS,z,Ap]
  --> z : b - 1 = d - 1
  refine (Ap.cmul ?_ _).cg (mul_comm _ _) (mul_comm _ _) (mul_comm _ _)
  --> ⊢ Ap … (zring (zci l o3) s c (zci r o1) t a) (… * (1.415 * znp (zP t) (zrr r)))
  obtain ⟨c5,i1,i2,i3,i4,i5⟩ : zci l o3 < 5 ∧ zci l o3/2 = l ∧ zco (zci l o3) = o3 ∧ zci r o1/2 = r ∧ zco (zci r o1) = o1 ∧ zci r o1/4 = zci l o3/4 := by unfold zco zci; /-> ⊢ 2 * l + o3 % 2 < 5 ∧ (2 * l + o3 % 2) / 2 = l ∧ (if 2 * l + o3 % 2 < 4 then (2 * l + o3 % 2) % 2 else 2) = o3 ∧ (2 * r + o1 % 2) / 2 = r ∧ (if 2 * r + o1 % 2 < 4 then (2 * r + o1 % 2) % 2 else 2) = o1 ∧ (2 * r + o1 % 2) / 4 = (2 * l + o3 % 2) / 4 -/ split_ifs <;> omega
  have E := eta_ok H (zfl s) c5 (P4 hs) (fo4 (zfl s) hc)
  --> E : ‖tL (Ct (Ay (PF (zfl s) (zP s) (zci l o3 / 2))) (Ob (zfl s) (zco (zci l o3)) (zfo (zfl s) c))) - ∑ d ∈ range 2, ↑(zneed (zkd (zP s)) (zfo (zfl s) c) d) • tL (Sf (zfl s) (zci l o3) (zP s) (zfo (zfl s) c) d)‖ ≤ zeta (zci l o3) (zP s) (zfo (zfl s) c)
  rw [i1,i2,← Ob_fl s _ hc] at E
  --> E : ‖tL (Ct (Ay (PF (zfl s) (zP s) l)) (Ob 0 o3 c)) - …‖ ≤ …
  have S := (sPS H (zrr r) ht).ay; have O := (nOb H 0 o1 a).sq
  --> S : Sq (Ay (PS (zrr r) t));  O : Sq (Ob 0 o1 a)
  have n := no_ok H (o := o1) (by omega) ha; rw [OBe (by omega)] at n
  --> n : ‖tL (Ob 0 o1 a)‖ ≤ zno o1 a
  have := cs E ((ct_n S O).trans (mle n ((ay_n _).trans (mle le_rfl (np_ok H (by unfold zrr; split_ifs <;> omega) ht)))))
  --> this : Ap ⟪tL (Ct (Ay (PF (zfl s) (zP s) l)) (Ob 0 o3 c)) - ∑ d ∈ range 2, ↑(zneed (zkd (zP s)) (zfo (zfl s) c) d) • tL (Sf (zfl s) (zci l o3) (zP s) (zfo (zfl s) c) d), tL (Ct (Ay (PS (zrr r) t)) (Ob 0 o1 a))⟫ 0 (zeta (zci l o3) (zP s) (zfo (zfl s) c) * (zno o1 a * (1.415 * znp (zP t) (zrr r))))
  rw [Ap,sub_zero,inner_sub_left,← mul_assoc,sum_inner] at this
  --> this : |⟪…, …⟫ - ∑ i ∈ range 2, ⟪↑(zneed (zkd (zP s)) (zfo (zfl s) c) i) • tL (Sf (zfl s) (zci l o3) (zP s) (zfo (zfl s) c) i), tL (Ct (Ay (PS (zrr r) t)) (Ob 0 o1 a))⟫| ≤ … * zno o1 a * (1.415 * znp (zP t) (zrr r))
  refine Ap.cg this rfl (sum_congr rfl fun e le => ?_) rfl
  --> e : ℕ;  le : e ∈ range 2
  --> ⊢ (if zneed (zkd (zP s)) (zfo (zfl s) c) e = 0 then 0 else ∑ i ∈ range (zm (1 + zci l o3 / 4)), zf2 (zci l o3) (zP s) (zfo (zfl s) c) e i * zTS i (zci r o1) (zP t) (zfo (zfl t) a) (zmx s t c e) (zmy s t c e)) = ⟪↑(zneed (zkd (zP s)) (zfo (zfl s) c) e) • tL (Sf (zfl s) (zci l o3) (zP s) (zfo (zfl s) c) e), …⟫
  rw [real_inner_smul_left]; rw [mem_range] at le
  --> le : e < 2
  --> ⊢ (if zneed (zkd (zP s)) (zfo (zfl s) c) e = 0 then 0 else ∑ i ∈ range (zm (1 + zci l o3 / 4)), zf2 (zci l o3) (zP s) (zfo (zfl s) c) e i * zTS i (zci r o1) (zP t) (zfo (zfl t) a) (zmx s t c e) (zmy s t c e)) = ↑(zneed (zkd (zP s)) (zfo (zfl s) c) e) * ⟪tL (Sf (zfl s) (zci l o3) (zP s) (zfo (zfl s) c) e), tL (Ct (Ay (PS (zrr r) t)) (Ob 0 o1 a))⟫
  split_ifs with y
  --> y : zneed (zkd (zP s)) (zfo (zfl s) c) e = 0
  --> ⊢ 0 = ↑(zneed (zkd (zP s)) (zfo (zfl s) c) e) * ⟪tL (Sf (zfl s) (zci l o3) (zP s) (zfo (zfl s) c) e), tL (Ct (Ay (PS (zrr r) t)) (Ob 0 o1 a))⟫
  · simp [y]
  --> y : ¬zneed (zkd (zP s)) (zfo (zfl s) c) e = 0
  --> ⊢ ∑ i ∈ range (zm (1 + zci l o3 / 4)), zf2 (zci l o3) (zP s) (zfo (zfl s) c) e i * zTS i (zci r o1) (zP t) (zfo (zfl t) a) (zmx s t c e) (zmy s t c e) = ↑(zneed (zkd (zP s)) (zfo (zfl s) c) e) * ⟪tL (Sf (zfl s) (zci l o3) (zP s) (zfo (zfl s) c) e), tL (Ct (Ay (PS (zrr r) t)) (Ob 0 o1 a))⟫
  obtain ⟨L,D⟩ := R z e le y
  --> L : zmx s t c e + zmy s t c e ≤ 2
  --> D : Dg (zkd (zP t)) (zmx s t c e) (zox (zfo (zfl t) a)) (zmy s t c e) (zoy (zfo (zfl t) a))
  rw [(need_d _ (kd3 (P4 hs)) _ (fo4 _ hc) e le y).1,Nat.cast_one,one_mul,ct_in S O (nSf H _ c5 _ _ _).sq,Sf,Rd_fl _ _ _ _ _ _ _ (fl2 s) (fl2 t),Ob_fl t _ ha]
  --> ⊢ … = ⟪tL (tp (Rd (zfl t) (if zfl s = zfl t then zex (zkd (zP s)) (zfo (zfl s) c) e else zey (zkd (zP s)) (zfo (zfl s) c) e) (if zfl s = zfl t then zey (zkd (zP s)) (zfo (zfl s) c) e else zex (zkd (zP s)) (zfo (zfl s) c) e) (zm (1 + zci l o3 / 4)) (zf2 (zci l o3) (zP s) (zfo (zfl s) c) e) (zfe (1 + zci l o3 / 4))) (Ob (zfl t) o1 (zfo (zfl t) a))), tL (Ay (PS (zrr r) t))⟫
  refine Eq.trans (sum_congr rfl fun i li => ?_) (to_ok H (P4 ht) _ _ (H.fe _ (by omega)) _ _ D).symm
  --> i : ℕ;  li : i ∈ range (zm (1 + zci l o3 / 4))
  --> ⊢ … = zf2 (zci l o3) (zP s) (zfo (zfl s) c) e i * zto (zP t) (zrr r) (zmx s t c e) (zmy s t c e) (zfe (1 + zci l o3 / 4) i) o1 (zfo (zfl t) a)
  rw [zTS,i3,i4,i5,if_pos ⟨mem_range.1 li,L⟩]
lemma SS_ok (H : Fx) (o1 o2 o3 o4 s t) : ⟪Λ (tp (Ob 0 o1 (zsc s)) (Ob 0 o2 (zsd s))),Λ (tp (Ob 0 o3 (zsc t)) (Ob 0 o4 (zsd t)))⟫ = zSS o1 o2 o3 o4 s t := by
  have S (o a) := (nOb H 0 o a).sq
  --> S : ∀ (o a : ℕ), Sq (Ob 0 o a)
  obtain ⟨_,_,a,b⟩ := s4 s; obtain ⟨_,_,c,d⟩ := s4 t
  --> left✝³ : zsa s < 4;  left✝² : zsb s < 4;  a : zsc s < 4;  b : zsd s < 4;  left✝¹ : zsa t < 4
  --> left✝ : zsb t < 4;  c : zsc t < 4;  d : zsd t < 4
  rw [tpΛ (S _ _) (S _ _) (S _ _) (S _ _),S_ok H _ _ a c,S_ok H _ _ b d,S_ok H _ _ a d,S_ok H _ _ b c,zSS]
lemma OV_ok (H : Fx) {l r s t} (o1 o2 o3 o4) (hs : s < 6) (ht : t < 6) (hl : l < 3) (e : l/2 = r/2) : ⟪Λ (PS l s),Λ (PS (zrr r) t)⟫*zSS o1 o2 o3 o4 s t = zOV l r (zP s) (zP t)*zSS o1 o2 o3 o4 s t := by
  obtain ⟨a,b⟩|⟨a,b⟩ := (by decide +kernel : ∀ s < 6, ∀ t < 6, zkd (zP s) = zkd (zP t) ∧ zfl s = zfl t ∨ (zsc s-1 ≠ zsc t-1 ∨ zsd s-1 ≠ zsd t-1) ∧ (zsc s-1 ≠ zsd t-1 ∨ zsd s-1 ≠ zsc t-1)) s hs t ht
  swap
  --> a : zsc s - 1 ≠ zsc t - 1 ∨ zsd s - 1 ≠ zsd t - 1;  b : zsc s - 1 ≠ zsd t - 1 ∨ zsd s - 1 ≠ zsc t - 1
  · obtain a|a := a <;> obtain b|b := b <;> simp [zSS,zS,a,b]
  --> a : zkd (zP s) = zkd (zP t);  b : zfl s = zfl t
  congr 1; rw [zOV,if_pos ⟨a,e⟩]
  --> ⊢ ⟪Λ (PS l s), Λ (PS (zrr r) t)⟫ = ∑ h ∈ range (znT (zP s)), zlf (zP s) l h (zP t) (zrr r)
  refine ((Λ_hi (sPS H _ hs) (sPS H _ ht)).eq (HI.sum (range (znT (zP s))) fun j k => (pf_ex (f := zfl t) (kd3 (P4 ht)) (zat (zP s) j 3) (zat (zP s) j 4) fun _ _ _ _ d => tst_ok H (P4 ht) (zfl t) (zrr r) (A2_pd (H.pd _ (P4 hs) j (mem_range.1 k)).1 (H.pd _ (P4 hs) j (mem_range.1 k)).2) d).cmul (zcf (zP s) l j 0)) fun x => ?_).trans (sum_congr rfl fun j _ => ?_)
  --> x : X 2
  --> ⊢ PS l s x * Ay (PS (zrr r) t) x = ∑ i ∈ range (znT (zP s)), zcf (zP s) l i 0 * (pf (zfl t) (zkd (zP t)) (zat (zP s) i 3) (zat (zP s) i 4) x * (gs (A2 (zat (zP s) i 0) (zat (zP s) i 1) (zat (zP s) i 2)) x * Ay (PF (zfl t) (zP t) (zrr r)) x))
  · rw [PS,PF,OL,sum_mul]; refine sum_congr rfl fun j k => ?_
    --> j : ℕ;  k : j ∈ range (znT (zP s))
    --> ⊢ (∑ u ∈ range 4, zco2 (zP s) l j u * O4 u (ga (zfl s) (zP s) 0 j) x) * Ay (PS (zrr r) t) x = zcf (zP s) l j 0 * (pf (zfl t) (zkd (zP t)) (zat (zP s) j 3) (zat (zP s) j 4) x * (gs (A2 (zat (zP s) j 0) (zat (zP s) j 1) (zat (zP s) j 2)) x * Ay (PF (zfl t) (zP t) (zrr r)) x))
    simp only [zco2,c4_sum,cf_z _ _ hl,ga0 (mem_range.1 k),gb,a,b,PS]; /-> ⊢ (zcf (zP s) l j 0 * (… * …) + 0 * H0 (gb (zfl t) (zkd (zP t)) (zat (zP s) j)) x + 0 * Ve (gb (zfl t) (zkd (zP t)) (zat (zP s) j)) x) * Ay (PF (zfl t) (zP t) (zrr r)) x = zcf (zP s) l j 0 * (pf (zfl t) (zkd (zP t)) (zat (zP s) j 3) (zat (zP s) j 4) x * (gs (A2 (zat (zP s) j 0) (zat (zP s) j 1) (zat (zP s) j 2)) x * Ay (PF (zfl t) (zP t) (zrr r)) x)) -/ ring
  --> j : ℕ;  x✝ : j ∈ range (znT (zP s))  ⊢ (long)
  by_cases z : zcf (zP s) l j 0 = 0 <;> simp only [zlf,a,z,if_true,if_false,zero_mul]
def GS (l o p : ℕ) (x : X 4) := ∑ s∈range 6, T3 (PS l s) (OB o (zsc s)) (OB p (zsd s)) x
lemma sT (H : Fx) (l o p s) (k : s∈range 6) : Sq (T3 (PS l s) (OB o (zsc s)) (OB p (zsd s))) := (sPS H l (mem_range.1 k)).t3 (sOB H _ _) (sOB H _ _)
lemma sGS (H : Fx) (l o p) : Sq (GS l o p) := Sq.sum' _ (sT H l o p)
lemma GSe (H : Fx) (l o p) : Λ (GS l o p) = ∑ s∈range 6, Λ (T3 (PS l s) (OB o (zsc s)) (OB p (zsd s))) := Λ_sum _ (sT H l o p)
lemma sne : ∀ s < 6, zsa s ≠ zsb s ∧ zsc s ≠ zsd s := by decide +kernel
lemma Ga_ok (H : Fx) {l r o1 o2 o3 o4} (k : l<2∧r<2∧o1<2∧o3<2∧o2<2∧o4<2 ∨ l=2∧r=2∧o1=2∧o3=2∧o2=2∧o4=2) : Ap ⟪Λ (GS l o1 o2),Λ (GS (zrr r) o3 o4)⟫ (zGa l o1 o2 r o3 o4) (zGe l o1 o2 r o3 o4) := by
  rw [GSe H,GSe H,sum_inner,zGa,zGe]; refine .sum _ fun s hs => ?_; rw [inner_sum]; refine .sum _ fun t ht => ?_
  --> s : ℕ;  hs : s < 6;  t : ℕ;  ht : t < 6  ⊢ (long)
  have S (o a) := (nOb H 0 o a).sq
  --> S : ∀ (o a : ℕ), Sq (Ob 0 o a)  ⊢ (long)
  obtain ⟨a,b,c,d⟩ := rc s hs t ht
  --> a : RC s t (zsc s) (zsd s) (zsc t) (zsd t);  b : RC s t (zsc s) (zsd s) (zsd t) (zsc t)
  --> c : RC s t (zsd s) (zsc s) (zsc t) (zsd t);  d : RC s t (zsd s) (zsc s) (zsd t) (zsc t)  ⊢ (long)
  rw [OBe (o := o1) (by omega),OBe (o := o2) (by omega),OBe (o := o3) (by omega),OBe (o := o4) (by omega),gam (sPS H _ hs) (sPS H _ ht) (S _ _) (S _ _) (S _ _) (S _ _),SS_ok H,cr_ok H hs _ _ _ a.2.2.1 a.2.2.2.1 (sne t ht).2,cr_ok H ht _ _ _ a.1 a.2.1 (sne s hs).2]
  exact ((((((Ap.of (OV_ok H o1 o2 o3 o4 hs ht (by omega) (by omega))).sub (Rg_ok H _ _ hs ht a (by omega))).add (Rg_ok H _ _ hs ht b (by omega))).add (Rg_ok H _ _ hs ht c (by omega))).sub (Rg_ok H _ _ hs ht d (by omega))).add (.of rfl)).cg rfl rfl (by ring)
lemma GN_ok (H : Fx) (l o p) (k : l<8∧o<8∧p<8 := by simp) : ‖Λ (GS l o p)‖ ≤ zGN l o p := by
  rw [GSe H,zGN]; refine norm_sum_le_of_le _ fun s h => ?_; rw [mem_range] at h
  --> s : ℕ;  h : s < 6
  --> ⊢ ‖Λ (T3 (PS l s) (OB o (zsc s)) (OB p (zsd s)))‖ ≤ znp (zP s) l * zno o (zsc s) * zno p (zsd s)
  exact (t3_n (sPS H _ h) (sOB H _ _) (sOB H _ _)).trans (mle (mle (np_ok H k.1 h) (no_ok H k.2.1 (s4 s).2.2.1)) (no_ok H k.2.2 (s4 s).2.2.2))
lemma GD_ok (H : Fx) (l o p q r) (k : l<8∧o<8∧p<8∧q<8∧r<8 := by simp) : ‖Λ (GS l o p)-Λ (GS l q r)‖ ≤ zGD l o p q r := by
  rw [GSe H,GSe H,← sum_sub_distrib,zGD]; refine norm_sum_le_of_le _ fun s h => ?_; rw [mem_range] at h
  --> s : ℕ;  h : s < 6
  --> ⊢ ‖Λ (T3 (PS l s) (OB o (zsc s)) (OB p (zsd s))) - Λ (T3 (PS l s) (OB q (zsc s)) (OB r (zsd s)))‖ ≤ znp (zP s) l * (zdo o q (zsc s) * zno p (zsd s) + zno q (zsc s) * zdo p r (zsd s))
  obtain ⟨k,ho,hp,hq,hr⟩ := k; obtain ⟨_,_,c,d⟩ := s4 s
  --> k : l < 8;  ho : o < 8;  hp : p < 8;  hq : q < 8;  hr : r < 8;  left✝¹ : zsa s < 4;  left✝ : zsb s < 4
  --> c : zsc s < 4;  d : zsd s < 4
  have S := sOB H; have f := sPS H l h
  --> S : ∀ (o a : ℕ), Sq (OB o a);  f : Sq (PS l s)
  rw [mul_add,← mul_assoc,← mul_assoc]
  --> ⊢ … ≤ znp (zP s) l * zdo o q (zsc s) * zno p (zsd s) + znp (zP s) l * zno q (zsc s) * zdo p r (zsd s)
  refine ntri (v := Λ (T3 (PS l s) (OB q (zsc s)) (OB p (zsd s)))) ?_ ?_ <;> rw [← Λ_sub (f.t3 (S _ _) (S _ _)) (f.t3 (S _ _) (S _ _))]
  --> ⊢ ‖Λ fun x => T3 (PS l s) (OB o (zsc s)) (OB p (zsd s)) x - T3 (PS l s) (OB q (zsc s)) (OB p (zsd s)) x‖ ≤ …
  · exact le_trans (le_of_eq (by congr 2; ext; simp only [T3]; ring)) ((t3_n f ((S _ _).sub (S _ _)) (S _ _)).trans (mle (mle (np_ok H k h) (do_ok H ho hq c)) (no_ok H hp d)))
  --> ⊢ ‖Λ fun x => T3 (PS l s) (OB q (zsc s)) (OB p (zsd s)) x - T3 (PS l s) (OB q (zsc s)) (OB r (zsd s)) x‖ ≤ …
  · exact le_trans (le_of_eq (by congr 2; ext; simp only [T3]; ring)) ((t3_n f (S _ _) ((S _ _).sub (S _ _))).trans (mle (mle (np_ok H k h) (no_ok H hq c)) (do_ok H hp hr d)))
lemma GS_lin (H : Fx) {l a b} (h : ∀ t < 5, zal l t = 1*zal a t+1*zal b t) (o p) : Λ (GS l o p) = Λ (GS a o p)+Λ (GS b o p) := by
  rw [← Λ_add (sGS H _ _ _) (sGS H _ _ _)]; congr 1; ext x; /-> x : X 4  ⊢ GS l o p x = GS a o p x + GS b o p x -/ simp only [GS,T3,PS,PF_lin _ _ h,one_mul,add_mul,sum_add_distrib]
def Fo (m o k : ℕ) := T3 (tp (OB (zos m o k 0) 0) (OB (zos m o k 1) 1)) (OB (zos m o k 2) 2) (OB (zos m o k 3) 3)
lemma sFo (H : Fx) (m o k) : Sq (Fo m o k) := ((sOB H _ _).tp (sOB H _ _)).t3 (sOB H _ _) (sOB H _ _)
lemma p4_n {a b c d : Space → ℝ} {p q r s} (ha : Sq a ∧ ‖tL a‖ ≤ p) (hb : Sq b ∧ ‖tL b‖ ≤ q) (hc : Sq c ∧ ‖tL c‖ ≤ r) (hd : Sq d ∧ ‖tL d‖ ≤ s) : Sq (T3 (tp a b) c d) ∧ ‖Λ (T3 (tp a b) c d)‖ ≤ p*q*r*s :=
  ⟨(ha.1.tp hb.1).t3 hc.1 hd.1,(t3_n (ha.1.tp hb.1) hc.1 hd.1).trans (mle (mle ((tp_n ha.1 hb.1).trans (mle ha.2 hb.2)) hc.2) hd.2)⟩
lemma os8 {o k} (a : o < 8) (b : k < 8) (m i) : zos m o k i < 8 := by unfold zos; /-> ⊢ (if i = m then k else o) < 8 -/ grind
lemma PN_ok (H : Fx) (m) : ‖Λ (Fo m 3 4)‖ ≤ zPN m 3 4 := by
  have N (i : ℕ) (l : i < 4 := by simp) := And.intro (sOB H (zos m 3 4 i) i) (no_ok H (os8 (o := 3) (k := 4) (by simp) (by simp) m i) l)
  --> N : ∀ (i : ℕ), autoParam (i < 4) PN_ok._auto_1_1 → Sq (OB (zos m 3 4 i) i) ∧ ‖tL (OB (zos m 3 4 i) i)‖ ≤ zno (zos m 3 4 i) i
  exact (p4_n (N 0) (N 1) (N 2) (N 3)).2
lemma PD_ok (H : Fx) (m o k p l) (h : o<8∧k<8∧p<8∧l<8 := by simp) : ‖Λ (Fo m o k)-Λ (Fo m p l)‖ ≤ zPD m o k p l := by
  have a := os8 h.1 h.2.1 m; have b := os8 h.2.2.1 h.2.2.2 m
  --> a : ∀ (i : ℕ), zos m o k i < 8;  b : ∀ (i : ℕ), zos m p l i < 8
  have N (i : ℕ) (z : i < 4 := by simp) := And.intro (sOB H (zos m o k i) i) (no_ok H (a i) z)
  --> N : ∀ (i : ℕ), autoParam (i < 4) PD_ok._auto_1_1 → Sq (OB (zos m o k i) i) ∧ ‖tL (OB (zos m o k i) i)‖ ≤ zno (zos m o k i) i
  have M (i : ℕ) (z : i < 4 := by simp) := And.intro (sOB H (zos m p l i) i) (no_ok H (b i) z)
  --> M : ∀ (i : ℕ), autoParam (i < 4) PD_ok._auto_1_3 → Sq (OB (zos m p l i) i) ∧ ‖tL (OB (zos m p l i) i)‖ ≤ zno (zos m p l i) i
  have D (i : ℕ) (z : i < 4 := by simp) := And.intro ((sOB H (zos m o k i) i).sub (sOB H (zos m p l i) i)) (do_ok H (a i) (b i) z)
  --> D : ∀ (i : ℕ), autoParam (i < 4) PD_ok._auto_1_5 → (Sq fun x => OB (zos m o k i) i x - OB (zos m p l i) i x) ∧ ‖tL fun x => OB (zos m o k i) i x - OB (zos m p l i) i x‖ ≤ zdo (zos m o k i) (zos m p l i) i
  have A {f g : X 4 → ℝ} {r s} (u : Sq f ∧ ‖Λ f‖ ≤ r) (v : Sq g ∧ ‖Λ g‖ ≤ s) : Sq (fun x => f x+g x) ∧ ‖Λ fun x => f x+g x‖ ≤ r+s := ⟨u.1.add v.1,by rw [Λ_add u.1 v.1]; /-> f g : X 4 → ℝ;  r s : ℝ;  u : Sq f ∧ ‖Λ f‖ ≤ r;  v : Sq g ∧ ‖Λ g‖ ≤ s  ⊢ ‖Λ f + Λ g‖ ≤ r + s -/ exact norm_add_le_of_le u.2 v.2⟩
  rw [← Λ_sub (sFo H _ _ _) (sFo H _ _ _)]
  --> ⊢ ‖Λ fun x => Fo m o k x - Fo m p l x‖ ≤ zPD m o k p l
  refine le_trans (le_of_eq ?_) (A (A (A (p4_n (D 0) (N 1) (N 2) (N 3)) (p4_n (M 0) (D 1) (N 2) (N 3))) (p4_n (M 0) (M 1) (D 2) (N 3))) (p4_n (M 0) (M 1) (M 2) (D 3))).2
  congr 2; ext; simp only [Fo,T3,tp]; /-> x✝ : X 4  ⊢ (long) -/ ring
lemma Fo4 (o) (h : o < 6 := by simp) : Fo 4 o o = T3 (tp (Ob 0 o 0) (Ob 0 o 1)) (Ob 0 o 2) (Ob 0 o 3) := by simp [Fo,zos,OBe h]
lemma E1_ok (H : Fx) : ⟪Λ (Fo 4 3 3),Λ (GS 7 3 3)⟫ = zE1 := by
  have S (a) := (nOb H 0 3 a).sq
  --> S : ∀ (a : ℕ), Sq (Ob 0 3 a)
  rw [GSe H,inner_sum,Fo4 3,OBe (by simp),zE1]; refine sum_congr rfl fun s l => ?_; rw [mem_range] at l
  --> s : ℕ;  l : s < 6
  --> ⊢ ⟪Λ (T3 (tp (Ob 0 3 0) (Ob 0 3 1)) (Ob 0 3 2) (Ob 0 3 3)), Λ (T3 (PS 7 s) (Ob 0 3 (zsc s)) (Ob 0 3 (zsd s)))⟫ = ∑ t ∈ range 6, zcr s 7 3 (zsa t) 3 (zsb t) * zSS 3 3 3 3 s t
  rw [gamP (sPS H _ l) (S _) (S _) S]; refine sum_congr rfl fun t k => ?_
  --> t : ℕ;  k : t ∈ range 6
  --> ⊢ ⟪Λ (tp (Ob 0 3 (zsa t)) (Ob 0 3 (zsb t))), Λ (PS 7 s)⟫ * ⟪Λ (tp (Ob 0 3 (zsc s)) (Ob 0 3 (zsd s))), Λ (tp (Ob 0 3 (zsc t)) (Ob 0 3 (zsd t)))⟫ = …
  rw [SS_ok H,cr_ok H l _ _ _ (s4 t).1 (s4 t).2.1 (sne t (mem_range.1 k)).1]
lemma FF_ok (H : Fx) : ‖Λ (Fo 4 3 3)‖ = zFF := by
  have S (a) := (nOb H 0 3 a).sq
  --> S : ∀ (a : ℕ), Sq (Ob 0 3 a)
  rw [norm_eq_sqrt_real_inner,Fo4 3,gamP ((S _).tp (S _)) (S _) (S _) S,zFF]; refine congrArg _ (sum_congr rfl fun t _ => congrArg₂ _ ?_ (SS_ok H 3 3 3 3 0 t))
  --> t : ℕ;  x✝ : t ∈ range 6
  --> ⊢ ⟪Λ (tp (Ob 0 3 (zsa t)) (Ob 0 3 (zsb t))), Λ (tp (Ob 0 3 0) (Ob 0 3 1))⟫ = zS 3 0 3 (zsa t) * zS 3 1 3 (zsb t) - zS 3 0 3 (zsb t) * zS 3 1 3 (zsa t)
  have := s4 t
  --> this : zsa t < 4 ∧ zsb t < 4 ∧ zsc t < 4 ∧ zsd t < 4
  rw [real_inner_comm,tpΛ (S _) (S _) (S _) (S _)]; /-> ⊢ ⟪tL (Ob 0 3 0), tL (Ob 0 3 (zsa t))⟫ * ⟪tL (Ob 0 3 1), tL (Ob 0 3 (zsb t))⟫ - ⟪tL (Ob 0 3 0), tL (Ob 0 3 (zsb t))⟫ * ⟪tL (Ob 0 3 1), tL (Ob 0 3 (zsa t))⟫ = … -/ simp (disch := omega) only [S_ok H]
lemma FU_ok (H : Fx) : ⟪Λ (Fo 4 3 3),Λ (GS 0 0 0)⟫ = zFU := by
  have S (a) := (nOb H 0 3 a).sq
  --> S : ∀ (a : ℕ), Sq (Ob 0 3 a)
  rw [GSe H,inner_sum,Fo4 3,OBe (by simp),zFU]; refine sum_congr rfl fun s l => ?_; rw [mem_range] at l
  --> s : ℕ;  l : s < 6
  --> ⊢ ⟪Λ (T3 (tp (Ob 0 3 0) (Ob 0 3 1)) (Ob 0 3 2) (Ob 0 3 3)), Λ (T3 (PS 0 s) (Ob 0 0 (zsc s)) (Ob 0 0 (zsd s)))⟫ = ∑ t ∈ range 6, zcr s 0 3 (zsa t) 3 (zsb t) * zSS 0 0 3 3 s t
  rw [gamP (sPS H _ l) (nOb H _ _ _).sq (nOb H _ _ _).sq S]; refine sum_congr rfl fun t k => ?_
  --> t : ℕ;  k : t ∈ range 6
  --> ⊢ ⟪Λ (tp (Ob 0 3 (zsa t)) (Ob 0 3 (zsb t))), Λ (PS 0 s)⟫ * ⟪Λ (tp (Ob 0 0 (zsc s)) (Ob 0 0 (zsd s))), Λ (tp (Ob 0 3 (zsc t)) (Ob 0 3 (zsd t)))⟫ = …
  rw [SS_ok H,cr_ok H l _ _ _ (s4 t).1 (s4 t).2.1 (sne t (mem_range.1 k)).1]
end
section

open Numerics
def Ra (o a : ℕ) (c : ℕ → ℝ) (y : Space) := ∑ i∈range (zon o a), c i*g1 (zoe o a i) y
lemma Ob_Ra (o a y) : Ob 0 o a y = y 0^zox a*y 1^zoy a*Ra o (min a 2) (zoc o (min a 2)) y := by
  simp only [Ob,Rd,LC,Ra,mul_sum]; /-> ⊢ ∑ x ∈ range (zon o (min a 2)), zoc o (min a 2) x * (mn 0 (zox a) (zoy a) y * g1 (zoe o (min a 2) x) y) = ∑ i ∈ range (zon o (min a 2)), y.ofLp 0 ^ zox a * y.ofLp 1 ^ zoy a * (zoc o (min a 2) i * g1 (zoe o (min a 2) i) y) -/ exact sum_congr rfl fun _ _ => by simp [mn,cx,cy]; /-> x✝ : x✝¹ ∈ range (zon o (min a 2))  ⊢ zoc o (min a 2) x✝¹ * (y.ofLp 0 ^ zox a * y.ofLp 1 ^ zoy a * g1 (zoe o (min a 2) x✝¹) y) = y.ofLp 0 ^ zox a * y.ofLp 1 ^ zoy a * (zoc o (min a 2) x✝¹ * g1 (zoe o (min a 2) x✝¹) y) -/ ring
def UU (f P : ℕ) := LC (znU P) (zcu P) fun j => ga f P 0 (znK P+j)
lemma nU' (H : Fx) {P} (h : P < 4) (f j) (l : j < znU P) : Nice (ga f P 0 (znK P+j)) := nga H h _ _ _ (by unfold znT; /-> ⊢ znK P + j < znK P + (znU P + zon 3 (zra P) * znb P) -/ omega)
lemma PF_blk (f P l x) : PF f P l x = (∑ j∈range (znK P), zcf P l j 0*gb f (zkd P) (zK P j) x)+((∑ j∈range (znU P), zcu P j*(zal l 2*ga f P 0 (znK P+j) x+zal l 3*Kk (zeps (zra P)+zeps (zrb P)) (ga f P 0 (znK P+j)) x))+zal l 4*pf f (zkd P) (if P = 3 then 0.5 else 1) 0 x*∑ i∈range (zon 3 (zra P)), ∑ j∈range (znb P), (zjk P i j+zoc 3 (zra P) i*zoc 3 (zrb P) j/‖x 1-x 0‖)*g1 (zoe 3 (zra P) i) (x 0)*g1 (zoe 3 (zrb P) j) (x 1)) := by
  rw [PF,OL,znT,sum_range_add,sum_range_add,← sum_mul_rg (zon 3 _) (znb P),mul_sum]
  refine congrArg₂ _ (sum_congr rfl fun j k => ?_) (congrArg₂ _ (sum_congr rfl fun j k => ?_) (sum_congr rfl fun j k => ?_)) <;> rw [mem_range] at k <;> simp only [zco2,c4_sum]
  --> j : ℕ;  k : j < znK P
  --> ⊢ zcf P l j 0 * ga f P 0 j x + zcf P l j 1 * H0 (ga f P 0 j) x + zcf P l j 2 * Ve (ga f P 0 j) x = …
  · have o : j < znT P := by unfold znT; /-> ⊢ j < znK P + (znU P + zon 3 (zra P) * znb P) -/ omega
    simp [ga0 o,zcf,zcf0,o,k,gb,zat]
  --> j : ℕ;  k : j < znU P
  --> ⊢ zcf P l (znK P + j) 0 * ga f P 0 (znK P + j) x + zcf P l (znK P + j) 1 * H0 (ga f P 0 (znK P + j)) x + zcf P l (znK P + j) 2 * Ve (ga f P 0 (znK P + j)) x = …
  · have o : znK P+j < znT P := by unfold znT; omega
    simp [zcf,zcf0,o,k,Kk]; /-> ⊢ (zal l 2 - zal l 3 * (zeps (zra P) + zeps (zrb P))) * zcu P j * ga f P 0 (znK P + j) x + zal l 3 * zcu P j * H0 (ga f P 0 (znK P + j)) x = zcu P j * (zal l 2 * ga f P 0 (znK P + j) x + zal l 3 * (H0 (ga f P 0 (znK P + j)) x - (zeps (zra P) + zeps (zrb P)) * ga f P 0 (znK P + j) x)) -/ ring
  --> j : ℕ;  k : j < zon 3 (zra P) * znb P
  --> ⊢ zcf P l (znK P + (znU P + j)) 0 * ga f P 0 (znK P + (znU P + j)) x + zcf P l (znK P + (znU P + j)) 1 * H0 (ga f P 0 (znK P + (znU P + j))) x + zcf P l (znK P + (znU P + j)) 2 * Ve (ga f P 0 (znK P + (znU P + j))) x = … * ((zjk P (j / znb P) (j % znb P) + zoc 3 (zra P) (j / znb P) * zoc 3 (zrb P) (j % znb P) / ‖x 1 - x 0‖) * g1 (zoe 3 (zra P) (j / znb P)) (x 0) * g1 (zoe 3 (zrb P) (j % znb P)) (x 1))
  · have o : znK P+(znU P+j) < znT P := by unfold znT; /-> ⊢ znK P + (znU P + j) < znK P + (znU P + zon 3 (zra P) * znb P) -/ omega
    simp [ga0 o,zcf,zcf0,o,Ve2,gb,zat,gs2,g1]; ring
lemma cfK {P j} (k : j∈range (znK P)) (l) : zcf P l j 0 = zal l 0*zcub P j+zal l 1*zcb P j := by
  rw [mem_range] at k; /-> k : j < znK P -/ simp [zcf,zcf0,k,show j < znT P by unfold znT; omega]
lemma PF2 (f P) : PF f P 2 = UU f P := by ext x; rw [PF_blk,sum_eq_zero fun j k => by simp [cfK k,zal]]; /-> x : X 2  ⊢ 0 + (∑ j ∈ range (znU P), zcu P j * (zal 2 2 * ga f P 0 (znK P + j) x + zal 2 3 * Kk (zeps (zra P) + zeps (zrb P)) (ga f P 0 (znK P + j)) x) + zal 2 4 * pf f (zkd P) (if P = 3 then 0.5 else 1) 0 x * ∑ i ∈ range (zon 3 (zra P)), ∑ j ∈ range (znb P), (zjk P i j + zoc 3 (zra P) i * zoc 3 (zrb P) j / ‖x 1 - x 0‖) * g1 (zoe 3 (zra P) i) (x 0) * g1 (zoe 3 (zrb P) j) (x 1)) = UU f P x -/ simp [zal,UU,LC]
lemma PF01 {l} (h : l < 2) (f P x) : PF f P l x = ∑ j∈range (znK P), zcf P l j 0*gb f (zkd P) (zK P j) x := by rw [PF_blk]; interval_cases l <;> simp [zal]
lemma K_PF (H : Fx) {P} (h : P < 4) (f x) : Kk (zeps (zra P)+zeps (zrb P)) (PF f P 2) x = PF f P 4 x+PF f P 1 x := by
  rw [PF2,UU,(opK _).lc (nU' H h f),PF01 one_lt_two,PF_blk,add_right_comm,← sum_add_distrib,sum_eq_zero (s := range (znK P)) fun j k => by simp [cfK k,zal]]; simp [zal]
lemma PF7 (f P x) : PF f P 7 x = pf f (zkd P) (if P = 3 then 0.5 else 1) 0 x*((‖x 1-x 0‖⁻¹-zcs P)*(Ra 3 (zra P) (zoc 3 (zra P)) (x 0)*Ra 3 (zrb P) (zoc 3 (zrb P)) (x 1))+Ra 3 (zra P) (zn (zra P) (zrb P)) (x 0)*Ra 3 (zrb P) (zoc 3 (zrb P)) (x 1)+Ra 3 (zra P) (zoc 3 (zra P)) (x 0)*Ra 3 (zrb P) (zn (zrb P) (zra P)) (x 1)+(if zkd P = 1 then 1 else 0)*(Ra 3 (zra P) (zpa P) (x 0)*Ra 3 (zrb P) (zoc 3 (1-zrb P)) (x 1))) := by
  rw [PF_blk,sum_eq_zero fun j k => by simp [cfK k,zal],sum_eq_zero fun j k => by simp [zal],show zal 7 4 = 1 by simp [zal],zero_add,zero_add,one_mul]; congr 1
  --> ⊢ ∑ i ∈ range (zon 3 (zra P)), ∑ j ∈ range (znb P), (zjk P i j + zoc 3 (zra P) i * zoc 3 (zrb P) j / ‖x 1 - x 0‖) * g1 (zoe 3 (zra P) i) (x 0) * g1 (zoe 3 (zrb P) j) (x 1) = … + …
  simp only [Ra,sum_mul_sum]; simp only [mul_sum,← sum_add_distrib]
  exact sum_congr rfl fun _ _ => sum_congr rfl fun _ _ => by unfold zjk; /-> x✝² : x✝³ ∈ range (zon 3 (zra P));  x✝ : x✝¹ ∈ range (zon 3 (zrb P))  ⊢ (long) -/ split_ifs <;> ring
macro "ix" : tactic => `(tactic| simp only [sum_range_succ,sum_range_zero,zsc,zsd,zfl,zP,zos,zox,zoy,zkd,zra,zrb,zrc,zre,OB,Nat.reduceAdd,Nat.reduceSub,Nat.reduceMul,Nat.reduceDiv,Nat.reduceLT,Nat.reduceEqDiff,↓reduceIte,or_self,or_true,true_or,zero_add,pow_zero,pow_one,one_mul,mul_one,show min 0 2 = 0 from rfl,show min 1 2 = 1 from rfl,show min 3 2 = 2 from rfl,min_self,pf,cx,cy,one_ne_zero,OfNat.ofNat_ne_zero])
def Ww (f : X 4 → ℝ) (x : X 4) := Ve f x-zc*f x
lemma opW : Op Ww := opE.lin op1 zc
lemma nFo (H : Fx) (o) (h : o < 6 := by simp) : Nice (Fo 4 o o) := by rw [Fo4 o h]; /-> ⊢ Nice (T3 (tp (Ob 0 o 0) (Ob 0 o 1)) (Ob 0 o 2) (Ob 0 o 3)) -/ exact ((nOb H _ _ _).tp (nOb H _ _ _)).t3 (nOb H _ _ _) (nOb H _ _ _)
set_option maxHeartbeats 2000000 in
lemma Y_eq (H : Fx) : Λ (GS 7 3 3) = ∑ m∈range 4, Λ (Fo m 3 4)+Λ (Ww (Fo 4 3 3)) := by
  rw [← Λ_sum _ fun m _ => sFo H m 3 4,← Λ_add (Sq.sum _ fun m => sFo H m 3 4) (opW.sq (nFo H 3))]
  --> ⊢ Λ (GS 7 3 3) = Λ fun x => ∑ i ∈ range 4, Fo i 3 4 x + Ww (Fo 4 3 3) x
  have r4 (a) : Ra 4 a = Ra 3 a := rfl
  have r1 : Ra 3 1 = Ra 3 0 := rfl
  have k0 (y) : Ra 3 0 (zoc 4 0) y = Ra 3 0 (zn 0 1) y+2*Ra 3 0 (zn 0 2) y := by simp [Ra,zoc,add_mul,sum_add_distrib,mul_sum,mul_assoc]
  have k1 (y) : Ra 3 0 (zoc 4 1) y = Ra 3 0 (zn 1 0) y+2*Ra 3 0 (zn 1 2) y := by simp [Ra,zoc,add_mul,sum_add_distrib,mul_sum,mul_assoc]
  have k2 (y) : Ra 3 2 (zoc 4 2) y = Ra 3 2 (zn 2 0) y+Ra 3 2 (zn 2 1) y+Ra 3 2 (zn 2 2) y := by simp [Ra,zoc,add_mul,sum_add_distrib]
  unfold GS; simp only [Ww,Ve4,Fo,PS,T3,tp,PF7]; ix; simp only [Ob_Ra]; ix; simp only [r4,r1,k0,k1,k2,zc]
  refine Λ_cg fun x => ?_
  --> x : X 4  ⊢ (long)
  have s (i j : Fin 4) := norm_sub_rev (x i) (x j)
  --> s : ∀ (i j : Fin 4), ‖x i - x j‖ = ‖x j - x i‖  ⊢ (long)
  simp only [ay4,Matrix.cons_val]; sy s; ring
lemma K_Fo (H : Fx) (t) (h : t < 2) : Λ (Kk zSE (Fo 4 (5-2*t) (5-2*t))) = ∑ m∈range 4, Λ (Fo m (5-2*t) (t+6)) := by
  rw [← Λ_sum _ fun m _ => sFo H m _ _]; congr 1; ext x
  --> x : X 4  ⊢ Kk zSE (Fo 4 (5 - 2 * t) (5 - 2 * t)) x = ∑ i ∈ range 4, Fo i (5 - 2 * t) (t + 6) x
  rw [Fo4 _ (by omega),show zSE = ep 0+ep 1+ep 2+ep 3 by simp [zSE,ep]; ring,k_t3]
  --> ⊢ T3 (Kk (ep 0 + ep 1) (tp (Ob 0 (5 - 2 * t) 0) (Ob 0 (5 - 2 * t) 1))) (Ob 0 (5 - 2 * t) 2) (Ob 0 (5 - 2 * t) 3) x + T3 (tp (Ob 0 (5 - 2 * t) 0) (Ob 0 (5 - 2 * t) 1)) (k1 (ep 2) (Ob 0 (5 - 2 * t) 2)) (Ob 0 (5 - 2 * t) 3) x + T3 (tp (Ob 0 (5 - 2 * t) 0) (Ob 0 (5 - 2 * t) 1)) (Ob 0 (5 - 2 * t) 2) (k1 (ep 3) (Ob 0 (5 - 2 * t) 3)) x = …
  simp only [Fo,T3,k_tp]; interval_cases t <;> ix <;> ring
lemma nT (H : Fx) (s) (k : s∈range 6) : Nice (T3 (PS 2 s) (OB 5 (zsc s)) (OB 5 (zsd s))) := by
  rw [PS,PF2,OBe (by simp)]; /-> ⊢ Nice (T3 (UU (zfl s) (zP s)) (Ob 0 5 (zsc s)) (Ob 0 5 (zsd s))) -/ exact (Nice.lc (nU' H (P4 (mem_range.1 k)) _) _).t3 (nOb H _ _ _) (nOb H _ _ _)
lemma nGS (H : Fx) : Nice (GS 2 5 5) := Nice.sum' _ (nT H)
lemma K_GS (H : Fx) : Λ (Kk zSE (GS 2 5 5)) = Λ (GS 4 5 5)+(Λ (GS 1 5 5)+Λ (GS 2 6 5)+Λ (GS 2 5 6)) := by
  have S := sGS H
  --> S : ∀ (l o p : ℕ), Sq (GS l o p)
  rw [← Λ_add (S _ _ _) (S _ _ _),← Λ_add ((S _ _ _).add (S _ _ _)) (S _ _ _),← Λ_add (S _ _ _) (((S _ _ _).add (S _ _ _)).add (S _ _ _))]; congr 1; ext x
  --> x : X 4  ⊢ Kk zSE (GS 2 5 5) x = GS 4 5 5 x + (GS 1 5 5 x + GS 2 6 5 x + GS 2 5 6 x)
  unfold GS; rw [(opK _).sum _ (nT H)]; simp only [← sum_add_distrib]; refine sum_congr rfl fun s k => ?_; rw [mem_range] at k
  --> s : ℕ;  k : s < 6
  --> ⊢ Kk zSE (T3 (PS 2 s) (OB 5 (zsc s)) (OB 5 (zsd s))) x = T3 (PS 4 s) (OB 5 (zsc s)) (OB 5 (zsd s)) x + (T3 (PS 1 s) (OB 5 (zsc s)) (OB 5 (zsd s)) x + T3 (PS 2 s) (OB 6 (zsc s)) (OB 5 (zsd s)) x + T3 (PS 2 s) (OB 5 (zsc s)) (OB 6 (zsd s)) x)
  rw [show zSE = zeps (zra (zP s))+zeps (zrb (zP s))+ep (zsc s)+ep (zsd s) by unfold ep zSE; interval_cases s <;> ix <;> ring,k_t3]
  --> ⊢ T3 (Kk (zeps (zra (zP s)) + zeps (zrb (zP s))) (PS 2 s)) (OB 5 (zsc s)) (OB 5 (zsd s)) x + T3 (PS 2 s) (k1 (ep (zsc s)) (OB 5 (zsc s))) (OB 5 (zsd s)) x + T3 (PS 2 s) (OB 5 (zsc s)) (k1 (ep (zsd s)) (OB 5 (zsd s))) x = …
  simp [T3,PS,K_PF H (P4 k),OB]; ring
def Om (P : ℕ) (u v : ℝ) : Mt 4 :=
  let a := if P = 0 then u/2 else 0; let e : ℝ := if P = 1 then 1 else if P = 2 then -1 else 0; let b := if P = 3 then u else 0
  !![0,a,-(e*v),0; -a,0,e*u,0; e*v,-(e*u),0,b; 0,0,-b,0]
def Bk (a b c r s : ℝ) : Mt 4 := !![a+c,-c,0,0; -c,b+c,0,0; 0,0,r,0; 0,0,0,s]
def wa (P : ℕ) (x : X 4) := if P = 0 then cx2 (x 2) (x 3)/2 else if P = 1 then x 3 1 else if P = 2 then -x 3 1 else 1
def wb (P : ℕ) (x : X 4) := if P = 1 then -x 3 0 else if P = 2 then x 3 0 else 0
def sve (j P k p t : ℕ) (x y : ℝ) :=
  let s (x y : ℕ) := zsv j P k p t x y
  s 0 0+x*(s 1 0-s 0 0)+y*(s 0 1+x*(s 1 1-s 0 1)-(s 0 0+x*(s 1 0-s 0 0)))
lemma st_at (H : Fx) {j P k p} (hj : j < zN 0) (hP : P < 4) (hk : k < znK P) (hp : p < 24) {r s} (r0 : 0 < r) (s0 : 0 < s) : HI (fun x => (gb 0 (zkd P) (zK P k) ![x 0,x 1]*wa P x+gb 1 (zkd P) (zK P k) ![x 0,x 1]*wb P x)*g1 r (x 2)*g1 s (x 3)*g4 p j x) (zbi (sve j P k p 0 r s) (sve j P k p 1 r s)*(zsp^4)^3) := by
  have d := H.pd P hP k (by unfold znT; omega); simp only [zat,hk,if_true] at d
  --> d : 0 < zK P k 0 + zK P k 2 ∧ 0 < zD (zK P k 0) (zK P k 1) (zK P k 2)
  have Q (a b c y) : q1 (Bk a b c r s) y = q1 (A2 a b c) ![y 0,y 1]+r*y 2^2+s*y 3^2 := by simp only [q1,Bk,A2]; m4s; simp; /-> ⊢ y 0 * ((a + c) * y 0 + -(c * y 1)) + y 1 * (-(c * y 0) + (b + c) * y 1) + y 2 * (r * y 2) + y 3 * (s * y 3) = y 0 * ((a + c) * y 0 + -(c * y 1)) + y 1 * (-(c * y 0) + (b + c) * y 1) + r * y 2 ^ 2 + s * y 3 ^ 2 -/ ring
  have A := A4_pd H (by simp) hj hp
  --> A : Matrix.PosDef (A4 0 j p)
  have B : (A4 0 j p+Bk (zK P k 0) (zK P k 1) (zK P k 2) r s).PosDef := A.add_posSemidef (.of_dotProduct_mulVec_nonneg (by ext a b; fin_cases a <;> fin_cases b <;> rfl) fun y => by
    --> y : Fin 4 → ℝ  ⊢ 0 ≤ star y ⬝ᵥ Bk (zK P k 0) (zK P k 1) (zK P k 2) r s *ᵥ y
    have : 0 ≤ q1 (A2 _ _ _) ![y 0,y 1] := (A2_pd d.1 d.2).posSemidef.dotProduct_mulVec_nonneg _
    --> this : 0 ≤ q1 (A2 (zK P k 0) (zK P k 1) (zK P k 2)) ![y 0, y 1]
    show 0 ≤ q1 _ y; rw [Q]; /-> ⊢ 0 ≤ q1 (A2 (zK P k 0) (zK P k 1) (zK P k 2)) ![y 0, y 1] + r * y 2 ^ 2 + s * y 3 ^ 2 -/ positivity)
  have O : An (Om P (zK P k 3) (zK P k 4)) := ⟨fun a b => by fin_cases a <;> fin_cases b <;> first | rfl | exact neg_zero.symm | exact (neg_neg _).symm,fun a => by fin_cases a <;> rfl⟩
  have w := anW j p 0
  --> w : An (m4 (zWt j p 0))
  refine (w2 B O w).cg (fun x => ?_) ?_
  --> x : X 4
  --> ⊢ … = P2 (Om P (zK P k 3) (zK P k 4)) x * P2 (m4 (zWt j p 0)) x * gs (A4 0 j p + Bk (zK P k 0) (zK P k 1) (zK P k 2) r s) x
  · have G (a b c) : gs (Bk a b c r s) x = gs (A2 a b c) ![x 0,x 1]*g1 r (x 2)*g1 s (x 3) := by simp only [gs,g1,← Real.exp_add,qf,Q]; congr 1; simp [q1,dotProduct,Matrix.mulVec,nsq,cl,Fin.sum_univ_three]; ring
    rw [gs_add,G,g4,P2e (Om _ _ _)]; simp only [gb,Om,wa,wb,cx2]; m4s; interval_cases P <;> ix <;> (try simp only [Matrix.cons_val]) <;> ring
  --> ⊢ … * (zsp ^ 4) ^ 3 = FF (Om P (zK P k 3) (zK P k 4)) (m4 (zWt j p 0)) (A4 0 j p + Bk (zK P k 0) (zK P k 1) (zK P k 2) r s) / Matrix.det (A4 0 j p + Bk (zK P k 0) (zK P k 1) (zK P k 2) r s) * (sp ^ 4 / √(Matrix.det (A4 0 j p + Bk (zK P k 0) (zK P k 1) (zK P k 2) r s))) ^ 3
  have D := B.det_pos
  --> D : 0 < Matrix.det (A4 0 j p + Bk (zK P k 0) (zK P k 1) (zK P k 2) r s)
  rw [show sve j P k p 0 r s = (A4 0 j p+Bk (zK P k 0) (zK P k 1) (zK P k 2) r s).det by rw [det4 (pds B)]; simp only [Bk]; m4s; simp [sve,zsv,zdet,A4]; ring,show sve j P k p 1 r s = FF (Om P (zK P k 3) (zK P k 4)) (m4 (zWt j p 0)) (A4 0 j p+Bk (zK P k 0) (zK P k 1) (zK P k 2) r s) by simp only [FF,Bk,Om]; m4s; sy (pds A); an w; interval_cases P <;> simp [sve,zsv,zFs,A4,zWt,-mul_eq_mul_right_iff] <;> ring,zbi,div_pow,pow_succ (√_),Real.sq_sqrt D.le,show zsp = sp from rfl]
  ring
def CT (P l o p : ℕ) (x : X 4) := (PF 0 P l ![x 0,x 1]*wa P x+PF 1 P l ![x 0,x 1]*wb P x)*Ra 0 (zrc P) (zoc o (zrc P)) (x 2)*Ra 0 (zre P) (zoc p (zre P)) (x 3)
def stv (j P l o p : ℕ) := (∑ k∈range (znK P), zcf P l k 0*∑ a∈range (zon 0 (zrc P)), zoc o (zrc P) a*∑ b∈range (zon 0 (zre P)), zoc p (zre P) b*∑ q∈range 24, zbi (sve j P k q 0 (zoe 0 (zrc P) a) (zoe 0 (zre P) b)) (sve j P k q 1 (zoe 0 (zrc P) a) (zoe 0 (zre P) b)))*(zsp^4)^3
lemma ste (j P) : zst j P = ∑ l∈range 4, zchk (12+P) j l (stv j P (zis l 1) (zis l 2) (zis l 3)) := by simp only [zst,stv,sve,zis]
lemma CT_ok (H : Fx) {j P l} (hj : j < zN 0) (hP : P < 4) (hl : l < 2) (o p) : HI (fun x => CT P l o p x*Ay (g4 0 j) x) (stv j P l o p) := by
  refine (HI.sum _ fun k hk => (HI.sum _ fun a ha => (HI.sum _ fun b hb => (HI.sum _ fun q hq => st_at H hj hP (mem_range.1 hk) (mem_range.1 hq) (oe0 H 0 (zrc P) (by unfold zrc; grind) a (mem_range.1 ha)) (oe0 H 0 (zre P) (by unfold zre; grind) b (mem_range.1 hb))).cmul (zoc p (zre P) b)).cmul (zoc o (zrc P) a)).cmul (zcf P l k 0)).cg (fun x => ?_) (by simp only [stv,sum_mul,mul_assoc])
  --> x : X 4
  --> ⊢ CT P l o p x * Ay (g4 0 j) x = ∑ i ∈ range (znK P), zcf P l i 0 * ∑ i_1 ∈ range (zon 0 (zrc P)), zoc o (zrc P) i_1 * ∑ i_2 ∈ range (zon 0 (zre P)), zoc p (zre P) i_2 * ∑ i_3 ∈ range 24, (gb 0 (zkd P) (zK P i) ![x 0, x 1] * wa P x + gb 1 (zkd P) (zK P i) ![x 0, x 1] * wb P x) * g1 (zoe 0 (zrc P) i_1) (x 2) * g1 (zoe 0 (zre P) i_2) (x 3) * g4 i_3 j x
  simp only [CT,PF01 hl,sum_mul,← sum_add_distrib]; refine sum_congr rfl fun k _ => ?_
  --> k : ℕ;  x✝ : k ∈ range (znK P)  ⊢ (long)
  simp only [← mul_sum,← ay_g4]
  iterate 2 (rw [Ra]; simp only [sum_mul,mul_sum]; refine sum_congr rfl fun _ _ => ?_)
  --> x✝² : x✝³ ∈ range (zon 0 (zrc P));  x✝ : x✝¹ ∈ range (zon 0 (zre P))  ⊢ (long)
  ring
lemma GS_st (H : Fx) {j l o p} (hj : j < zN 0) (hl : l < 2) (ho : o < 2) (hp : p < 2) : ⟪Λ (GS l o p),Λ (g4 0 j)⟫+⟪Λ (GS l p o),Λ (g4 0 j)⟫ = ∑ P∈range 4, stv j P l o p+∑ P∈range 4, stv j P l p o := by
  have a (o p) := Λ_hi (sGS H l o p) (ng4 H j hj).sq
  --> a : ∀ (o p : ℕ), HI (fun x => GS l o p x * Ay (g4 0 j) x) ⟪Λ (GS l o p), Λ (g4 0 j)⟫
  have b (o p) := HI.sum (range 4) fun P k => CT_ok H hj (mem_range.1 k) hl o p
  --> b : ∀ (o p : ℕ), HI (fun x => ∑ i ∈ range 4, CT i l o p x * Ay (g4 0 j) x) (∑ i ∈ range 4, stv j i l o p)
  have A := (a o p).add (a p o); have B := (b o p).add (b p o); have m := mp_perm (Equiv.swap (2:Fin 4) 3)
  --> A : HI (fun x => GS l o p x * Ay (g4 0 j) x + GS l p o x * Ay (g4 0 j) x) (⟪Λ (GS l o p), Λ (g4 0 j)⟫ + ⟪Λ (GS l p o), Λ (g4 0 j)⟫)
  --> B : HI (fun x => ∑ i ∈ range 4, CT i l o p x * Ay (g4 0 j) x + ∑ i ∈ range 4, CT i l p o x * Ay (g4 0 j) x) (∑ i ∈ range 4, stv j i l o p + ∑ i ∈ range 4, stv j i l p o)
  --> m : MeasurePreserving (fun x => x ∘ ⇑(Equiv.swap 2 3)) volume volume
  have r {o} (h : o < 2) (a) : Ra o a = Ra 0 a := by interval_cases o <;> rfl
  have := (A.add (A.mp m)).eq (B.add (B.mp m)) fun x => by
    --> x : X 4  ⊢ (long)
    simp only [as_ay _ _ x,sn_sw (show (2:Fin 4) ≠ 3 by decide),GS,OBe (show o < 6 by omega),OBe (show p < 6 by omega),T3,PS,Ob_Ra,r ho,r hp,CT,wa,wb,cx2]; ix; vs; ring
  --> this : ⟪Λ (GS l o p), Λ (g4 0 j)⟫ + ⟪Λ (GS l p o), Λ (g4 0 j)⟫ + (⟪Λ (GS l o p), Λ (g4 0 j)⟫ + ⟪Λ (GS l p o), Λ (g4 0 j)⟫) = ∑ i ∈ range 4, stv j i l o p + ∑ i ∈ range 4, stv j i l p o + (∑ i ∈ range 4, stv j i l o p + ∑ i ∈ range 4, stv j i l p o)
  linarith
def GX (t : ℕ) := LC (zN 0) (zx t) (g4 0)
lemma nGX (H : Fx) (t) : Nice (GX t) := Nice.lc (ng4 H) _
lemma ov_ok (H : Fx) (t) : Ap ⟪Λ (GS 0 0 0),Λ (GX t)⟫ (zov 0 t) (zoe4 t) ∧ Ap ⟪Λ (GS 1 0 0)+Λ (GS 0 1 0)+Λ (GS 0 0 1),Λ (GX t)⟫ (zov 1 t+zov 2 t+zov 3 t) (3*zoe4 t) := by
  have K (l) (k : l < 4) : Ap (∑ j∈range (zN 0), zx t j*∑ P∈range 4, stv j P (zis l 1) (zis l 2) (zis l 3)) (zov l t) (zoe4 t) :=
    .sum _ fun j o => ((Ap.sum 4 fun P p => chk_ok ((ste j P).ge.trans (H.st j o P p)) l k).cg rfl rfl (by simp)).cmul _
  have E : Λ (GX t) = ∑ j∈range (zN 0), zx t j•Λ (g4 0 j) := (Λ_sum _ fun j l => (ng4 H j (mem_range.1 l)).sq.cmul _).trans (sum_congr rfl fun j l => Λ_cmul (ng4 H j (mem_range.1 l)).sq _)
  have a : 0 < 2 := by simp
  have b : 1 < 2 := by simp
  refine ⟨(K 0 (by simp)).cg ?_ rfl rfl,(((K 1 (by simp)).add (K 2 (by simp))).add (K 3 (by simp))).cg ?_ rfl (by ring)⟩ <;> simp only [E,inner_sum,← sum_add_distrib (s := range (zN 0))] <;> refine sum_congr rfl fun j l => ?_ <;> rw [mem_range] at l <;> simp [zis,real_inner_smul_right,inner_add_left,-mul_eq_mul_left_iff]
  --> j : ℕ;  l : j < zN 0  ⊢ zx t j * ⟪Λ (GS 0 0 0), Λ (g4 0 j)⟫ = zx t j * ∑ x ∈ range 4, stv j x 0 0 0
  · linear_combination zx t j/2*GS_st H l a a a
  --> j : ℕ;  l : j < zN 0
  --> ⊢ zx t j * ⟪Λ (GS 1 0 0), Λ (g4 0 j)⟫ + zx t j * ⟪Λ (GS 0 1 0), Λ (g4 0 j)⟫ + zx t j * ⟪Λ (GS 0 0 1), Λ (g4 0 j)⟫ = zx t j * ∑ x ∈ range 4, stv j x 1 0 0 + zx t j * ∑ x ∈ range 4, stv j x 0 1 0 + zx t j * ∑ x ∈ range 4, stv j x 0 0 1
  linear_combination zx t j/2*GS_st H l b a a+zx t j*GS_st H l a b a
lemma OL4 (H : Fx) (l) : Λ (OL (zN 0) (zco4 l) (g4 0)) = zbe l 0•Λ (GX 0)+zbe l 1•Λ (GX 1)+zbe l 2•Λ (GX 2)+zbe l 3•Λ (GX 3)+zbe l 4•(Λ (Ww (GX 0))+Λ (Ww (GX 2)))+zbe l 5•Λ (Kk zSE (GX 2))+zbe l 6•Λ (Kk zSE (GX 0)) := by
  have a (t) := (nGX H t).sq; have b (t) := opW.sq (nGX H t); have c (t) := (nGX H t).kk zSE
  --> a : ∀ (t : ℕ), Sq (GX t);  b : ∀ (t : ℕ), Sq (Ww (GX t));  c : ∀ (t : ℕ), Sq (Kk zSE (GX t))
  rw [show OL (zN 0) (zco4 l) (g4 0) = fun x => zbe l 0*GX 0 x+zbe l 1*GX 1 x+zbe l 2*GX 2 x+zbe l 3*GX 3 x+zbe l 4*(Ww (GX 0) x+Ww (GX 2) x)+zbe l 5*Kk zSE (GX 2) x+zbe l 6*Kk zSE (GX 0) x by
    ext x; simp only [GX,opW.lc (ng4 H),(opK _).lc (ng4 H),OL,zco4,c4_sum,LC,mul_sum,← sum_add_distrib]; exact sum_congr rfl fun _ _ => by simp only [Ww,Kk]; /-> x : X 4;  x✝ : x✝¹ ∈ range (zN 0)  ⊢ (long) -/ ring]
  --> ⊢ (Λ fun x => zbe l 0 * GX 0 x + zbe l 1 * GX 1 x + zbe l 2 * GX 2 x + zbe l 3 * GX 3 x + zbe l 4 * (Ww (GX 0) x + Ww (GX 2) x) + zbe l 5 * Kk zSE (GX 2) x + zbe l 6 * Kk zSE (GX 0) x) = …
  have A {f g : X 4 → ℝ} {u v} (p : Sq f ∧ Λ f = u) (q : Sq g ∧ Λ g = v) : Sq (fun x => f x+g x) ∧ Λ (fun x => f x+g x) = u+v := ⟨p.1.add q.1,by rw [Λ_add p.1 q.1,p.2,q.2]⟩
  have C {f : X 4 → ℝ} (p : Sq f) (t) := And.intro (p.cmul (zbe l t)) (Λ_cmul p (zbe l t))
  --> C : ∀ {f : X 4 → ℝ}, Sq f → ∀ (t : ℕ), (Sq fun x => zbe l t * f x) ∧ (Λ fun x => zbe l t * f x) = zbe l t • Λ f
  rw [← Λ_add (b 0) (b 2)]
  --> ⊢ … = (… + zbe l 4 • Λ fun x => Ww (GX 0) x + Ww (GX 2) x) + zbe l 5 • Λ (Kk zSE (GX 2)) + zbe l 6 • Λ (Kk zSE (GX 0))
  exact (A (A (A (A (A (A (C (a 0) 0) (C (a 1) 1)) (C (a 2) 2)) (C (a 3) 3)) (C ((b 0).add (b 2)) 4)) (C (c 2) 5)) (C (c 0) 6)).2
def Aa (f : X 4 → ℝ) (x : X 4) := (√(Nat.factorial 4))⁻¹*Ay f x
section
variable {f g : X 4 → ℝ} {O : (X 4 → ℝ) → X 4 → ℝ} {p : (Fin 3 → Bool) → ℝ}
lemma Nice.aa (h : Nice f) : Nice (Aa f) := h.ay.cmul _
lemma Op.aa (o : Op O) (h : Nice f) : tL (O (Aa f)) = Λ (O f) := by unfold Aa; /-> ⊢ tL (O fun x => (√↑(Nat.factorial 4))⁻¹ * Ay f x) = Λ (O f) -/ rw [funext (o.cmul _ _),o.ay h,tL_cmul (o.sq h).ay,Λ]
lemma as_aa (f) : As (Aa f) := fun p x => by simp only [Aa,as_ay f p x]; /-> ⊢ (√↑(Nat.factorial 4))⁻¹ * (sn p * Ay f x) = sn p * ((√↑(Nat.factorial 4))⁻¹ * Ay f x) -/ ring
lemma Op.Λs (o : Op O) (h : Nice f) (k : Nice g) : ⟪Λ f,Λ (O g)⟫ = ⟪Λ g,Λ (O f)⟫ := by rw [← o.aa h,← o.aa k,← op1.aa h,← op1.aa k,o.sym h.aa k.aa]
lemma Op.Λa (o : Op O) (h : Nice f) (k : Nice g) : Λ (O fun x => f x+g x) = Λ (O f)+Λ (O g) := by rw [funext (o.add h k),Λ_add (o.sq h) (o.sq k)]
lemma Op.Λb (o : Op O) (h : Nice f) (k : Nice g) : Λ (O fun x => f x-g x) = Λ (O f)-Λ (O g) := by rw [funext (o.sub h k),Λ_sub (o.sq h) (o.sq k)]
lemma ΛK (h : Nice f) (E) : Λ (Kk E f) = Λ (H0 f)-E•Λ f := (Λ_sub h.h0 (h.sq.cmul _)).trans (by rw [Λ_cmul h.sq])
lemma ΛW (h : Nice f) : Λ (Ww f) = Λ (Ve f)-zc•Λ f := (Λ_sub h.ve (h.sq.cmul _)).trans (by rw [Λ_cmul h.sq])
lemma ΛV (h : Nice f) : 0 ≤ ⟪Λ f,Λ (Ve f)⟫ := by rw [← opE.aa h,← op1.aa h]; /-> ⊢ 0 ≤ ⟪tL (Aa f), tL (Ve (Aa f))⟫ -/ exact Ve_pos h.aa
lemma Λhardy (h : Nice f) (s : zSE ≤ 0) : ⟪Λ f,Λ (Ve f)⟫ ≤ (⟪Λ f,Λ (Kk zSE f)⟫+11520*‖Λ f‖^2)/675+562.5*‖Λ f‖^2 := by
  have k := h.aa
  --> k : Nice (Aa f)
  rw [← opE.aa h,← (opK _).aa h,← op1.aa h,tK k,← real_inner_self_eq_norm_sq]; unfold H0; rw [tL_sub k.tk (k.vn.cmul _),tL_cmul k.vn]
  --> ⊢ ⟪tL (Aa f), tL (Ve (Aa f))⟫ ≤ (⟪tL (Aa f), tL (Tk (Aa f)) - 24 • tL (Vn (Aa f)) - zSE • tL (Aa f)⟫ + 11520 * ⟪tL (Aa f), tL (Aa f)⟫) / 675 + 562.5 * ⟪tL (Aa f), tL (Aa f)⟫
  simp only [inner_sub_right,real_inner_smul_right]
  --> ⊢ ⟪tL (Aa f), tL (Ve (Aa f))⟫ ≤ (⟪tL (Aa f), tL (Tk (Aa f))⟫ - 24 * ⟪tL (Aa f), tL (Vn (Aa f))⟫ - zSE * ⟪tL (Aa f), tL (Aa f)⟫ + 11520 * ⟪tL (Aa f), tL (Aa f)⟫) / 675 + 562.5 * ⟪tL (Aa f), tL (Aa f)⟫
  linarith [odd4 k (as_aa f),hardyN k 240,mul_nonpos_of_nonpos_of_nonneg s (real_inner_self_nonneg (x := tL (Aa f)))]
lemma goodΛ {E} (h : Nice f) (k : Nice g) (a : Par p f) (b : Par p g) (c : Cond (-464-E) (Λ f) (Λ (Kk E f)) (Λ g) (Λ (Ve g))) : Good E p := by
  have S {f} (h : Nice f) (a : Par p f) : St p (Aa f) := ⟨h.aa,as_aa f,fun s x => by
    --> h✝ : Nice f✝;  a✝ : Par p f✝;  c : Cond (-464 - E) (Λ f✝) (Λ (Kk E f✝)) (Λ g) (Λ (Ve g))
    --> s : Fin 3 → Bool;  x : X 4  ⊢ Aa f ((tr 1 1 s) x) = p s * Aa f x
    simp only [Aa,Ay,mul_sum]; /-> ⊢ ∑ i, (√↑(Nat.factorial 4))⁻¹ * (sn i * f ((tr 1 1 s) x ∘ ⇑i)) = ∑ i, p s * ((√↑(Nat.factorial 4))⁻¹ * (sn i * f (x ∘ ⇑i))) -/ exact sum_congr rfl fun q _ => by rw [show f (tr 1 1 s x ∘ q) = _ from a s (x ∘ q)]; /-> q : Equiv.Perm (Fin 4);  x✝ : q ∈ univ  ⊢ (√↑(Nat.factorial 4))⁻¹ * (sn q * (p s * f (x ∘ ⇑q))) = p s * ((√↑(Nat.factorial 4))⁻¹ * (sn q * f (x ∘ ⇑q))) -/ ring⟩
  exact ⟨_,_,S h a,S k b,by rwa [(opK _).aa h,opE.aa k,op1.aa h,op1.aa k]⟩
lemma Par.add (a : Par p f) (b : Par p g) : Par p fun x => f x+g x := fun s x => by simp only [a s x,b s x]; /-> ⊢ p s * f x + p s * g x = p s * (f x + g x) -/ ring
end
lemma Par.lc {n p} {f : ℕ → X n → ℝ} (h : ∀ j, Par p (f j)) (N c) : Par p (LC N c f) := fun s x => by simp only [LC,h _ s x,mul_sum,mul_left_comm]
lemma gs_tr {n} (A : Mt n) (s x) : gs A (tr 1 1 s x) = gs A x := by
  unfold gs qf; congr 2; refine sum_congr rfl fun k _ => ?_
  --> k : Fin 3;  x✝ : k ∈ univ  ⊢ q1 A (cl k ((tr 1 1 s) x)) = q1 A (cl k x)
  cases h : s k <;> simp [q1,cl,dotProduct,Matrix.mulVec,sg,h]
lemma pGX (t) : Par pP (GX t) := .lc (fun j s x => by simp [g4,gs_tr,P2e,cx2,pP]; ring) _ _
lemma Ob_sc (o a s y) : Ob 0 o a (sc3 1 s y) = sg (s 0)^zox a*sg (s 1)^zoy a*Ob 0 o a y := by simp [Ob_Ra,Ra,g1]; /-> ⊢ (sg (s 0) * y.ofLp 0) ^ zox a * (sg (s 1) * y.ofLp 1) ^ zoy a * ∑ x ∈ range (zon o (min a 2)), zoc o (min a 2) x * Real.exp (-(zoe o (min a 2) x * ‖y‖ ^ 2)) = sg (s 0) ^ zox a * sg (s 1) ^ zoy a * (y.ofLp 0 ^ zox a * y.ofLp 1 ^ zoy a * ∑ i ∈ range (zon o (min a 2)), zoc o (min a 2) i * Real.exp (-(zoe o (min a 2) i * ‖y‖ ^ 2))) -/ ring
lemma pFo (o) (h : o < 6 := by simp) : Par pP (Fo 4 o o) := fun s x => by rw [Fo4 o h]; simp [T3,tp,Ob_sc,zox,zoy,pP]; /-> ⊢ Ob 0 o 0 (x 0) * Ob 0 o 1 (x 1) * (sg (s 0) * Ob 0 o 2 (x 2) * (sg (s 1) * Ob 0 o 3 (x 3))) = sg (s 0) * sg (s 1) * (Ob 0 o 0 (x 0) * Ob 0 o 1 (x 1) * (Ob 0 o 2 (x 2) * Ob 0 o 3 (x 3))) -/ ring
lemma pGS : Par pP (GS 2 5 5) := fun s x => by
  --> ⊢ GS 2 5 5 ((tr 1 1 s) x) = pP s * GS 2 5 5 x
  have K (f P) : Par (fun s => if zkd P = 0 then 1 else if zkd P = 1 then sg (s (cx f)) else sg (s (cx f))*sg (s (cy f))) (UU f P) := .lc (fun j s x => by simp only [ga,gs_tr,pf,tr_ap,sc3_ap,Equiv.Perm.one_apply]; split_ifs <;> ring) _ _
  have e : ![tr 1 1 s x 0,tr 1 1 s x 1] = tr 1 1 s ![x 0,x 1] := by ext1 i; /-> i : Fin (Nat.succ 0).succ  ⊢ ![(tr 1 1 s) x 0, (tr 1 1 s) x 1] i = (tr 1 1 s) ![x 0, x 1] i -/ fin_cases i <;> rfl
  simp only [GS,T3,e,PS,PF2,K _ _ s _]; simp only [OBe (show 5 < 6 by simp),tr_ap,Ob_sc,Equiv.Perm.one_apply,pP]; ix; ring
lemma good5 (H : Fx) {E} (a : zh5+464*zt5 0+466*ze5 < 0) (b : zt5 1+(464-E)*zh5-464*E*zt5 0+230000*ze5 < 0) (c : -480 < E) (d : E < -464) : Good E pS := by
  have N := Nice.lc (ng5 H) (zx 4)
  --> N : Nice (LC (zN 1) (zx 4) (g5 0))
  have P : Par pS (LC (zN 1) (zx 4) (g5 0)) := .lc (fun j s x => by simp [g5,gs_tr,P3,dx,zd3,pS]; ring) _ _
  have K (l) : OL (zN 1) (zco5 l) (g5 0) = fun x => ((l+1)%2:ℕ)*LC (zN 1) (zx 4) (g5 0) x+(min l 1:ℕ)*(H0 (LC (zN 1) (zx 4) (g5 0)) x+Ve (LC (zN 1) (zx 4) (g5 0)) x) := by
    ext x; simp only [opH.lc (ng5 H),opE.lc (ng5 H),OL,zco5,c4_sum,LC,mul_sum,← sum_add_distrib]; /-> x : X 4  ⊢ ∑ j ∈ range (zN 1), (↑((l + 1) % 2) * zx 4 j * g5 0 j x + ↑(min l 1) * zx 4 j * H0 (g5 0 j) x + ↑(min l 1) * zx 4 j * Ve (g5 0 j) x) = ∑ x_1 ∈ range (zN 1), (↑((l + 1) % 2) * (zx 4 x_1 * g5 0 x_1 x) + ↑(min l 1) * (zx 4 x_1 * H0 (g5 0 x_1) x + zx 4 x_1 * Ve (g5 0 x_1) x)) -/ exact sum_congr rfl fun _ _ => by ring
  generalize LC (zN 1) (zx 4) (g5 0) = f at N P K
  --> f : X 4 → ℝ;  N : Nice f;  P : Par pS f
  --> K : ∀ (l : ℕ), OL (zN 1) (zco5 l) (g5 0) = fun x => ↑((l + 1) % 2) * f x + ↑(min l 1) * (H0 f x + Ve f x)
  have R := nrm5 H
  --> R : ∀ l < 3, Ap (‖Λ (OL (zN 1) (zco5 l) (g5 0))‖ ^ 2) (zt5 l) ze5
  simp only [K,Λ_add (N.sq.cmul _) ((N.h0.add N.ve).cmul _),Λ_cmul N.sq,Λ_cmul (N.h0.add N.ve),Λ_add N.h0 N.ve] at R
  --> R : ∀ l < 3, Ap (‖↑((l + 1) % 2) • Λ f + ↑(min l 1) • (Λ (H0 f) + Λ (Ve f))‖ ^ 2) (zt5 l) ze5
  have r0 := R 0 (by simp); have r1 := R 1 (by simp); have r2 := R 2 (by simp); have v := ΛV N
  --> r0 : Ap (‖↑((0 + 1) % 2) • Λ f + ↑(min 0 1) • (Λ (H0 f) + Λ (Ve f))‖ ^ 2) (zt5 0) ze5
  --> r1 : Ap (‖↑((1 + 1) % 2) • Λ f + ↑(min 1 1) • (Λ (H0 f) + Λ (Ve f))‖ ^ 2) (zt5 1) ze5
  --> r2 : Ap (‖↑((2 + 1) % 2) • Λ f + ↑(min 2 1) • (Λ (H0 f) + Λ (Ve f))‖ ^ 2) (zt5 2) ze5
  --> v : 0 ≤ ⟪Λ f, Λ (Ve f)⟫
  simp at r0 r1 r2; rw [norm_add_sq_real] at r2
  --> r0 : Ap (‖Λ f‖ ^ 2) (zt5 0) ze5;  r1 : Ap (‖Λ (H0 f) + Λ (Ve f)‖ ^ 2) (zt5 1) ze5
  --> r2 : Ap (‖Λ f‖ ^ 2 + 2 * ⟪Λ f, Λ (H0 f) + Λ (Ve f)⟫ + ‖Λ (H0 f) + Λ (Ve f)‖ ^ 2) (zt5 2) ze5
  refine goodΛ N N P P ?_
  --> ⊢ Cond (-464 - E) (Λ f) (Λ (Kk E f)) (Λ f) (Λ (Ve f))
  rw [Cond,ΛK N,sub_add_eq_add_sub,real_inner_sub_sub_self,real_inner_comm (E•Λ f)]
  --> ⊢ ⟪Λ f, Λ (H0 f) - E • Λ f⟫ < (-464 - E) * ⟪Λ f, Λ f⟫ ∧ ⟪Λ (H0 f) + Λ (Ve f), Λ (H0 f) + Λ (Ve f)⟫ - 2 * ⟪E • Λ f, Λ (H0 f) + Λ (Ve f)⟫ + ⟪E • Λ f, E • Λ f⟫ ≤ (-464 - E + 8) * (⟪Λ f, Λ (H0 f) - E • Λ f⟫ + 2 * ⟪Λ f, Λ (Ve f)⟫ - ⟪Λ f, Λ (Ve f)⟫ - 300 * (⟪Λ f, Λ f⟫ - 2 * ⟪Λ f, Λ f⟫ + ⟪Λ f, Λ f⟫))
  simp only [inner_sub_right,real_inner_smul_left,real_inner_smul_right]; simp only [real_inner_self_eq_norm_sq]
  --> ⊢ ⟪Λ f, Λ (H0 f)⟫ - E * ‖Λ f‖ ^ 2 < (-464 - E) * ‖Λ f‖ ^ 2 ∧ ‖Λ (H0 f) + Λ (Ve f)‖ ^ 2 - 2 * (E * ⟪Λ f, Λ (H0 f) + Λ (Ve f)⟫) + E * (E * ‖Λ f‖ ^ 2) ≤ (-464 - E + 8) * (⟪Λ f, Λ (H0 f)⟫ - E * ‖Λ f‖ ^ 2 + 2 * ⟪Λ f, Λ (Ve f)⟫ - ⟪Λ f, Λ (Ve f)⟫ - 300 * (‖Λ f‖ ^ 2 - 2 * ‖Λ f‖ ^ 2 + ‖Λ f‖ ^ 2))
  simp only [inner_add_right] at r2 ⊢
  --> r2 : Ap (‖Λ f‖ ^ 2 + 2 * (⟪Λ f, Λ (H0 f)⟫ + ⟪Λ f, Λ (Ve f)⟫) + ‖Λ (H0 f) + Λ (Ve f)‖ ^ 2) (zt5 2) ze5
  --> ⊢ … ∧ ‖Λ (H0 f) + Λ (Ve f)‖ ^ 2 - 2 * (E * (⟪Λ f, Λ (H0 f)⟫ + ⟪Λ f, Λ (Ve f)⟫)) + E * (E * ‖Λ f‖ ^ 2) ≤ …
  have h : ⟪Λ f,Λ (H0 f)⟫+⟪Λ f,Λ (Ve f)⟫ ≤ zh5+1.5*ze5 := by rw [zh5]; /-> ⊢ ⟪Λ f, Λ (H0 f)⟫ + ⟪Λ f, Λ (Ve f)⟫ ≤ (zt5 2 - zt5 0 - zt5 1) / 2 + 1.5 * ze5 -/ linarith [r0.ge,r1.ge,r2.le]
  have e : 0 ≤ ze5 := by linarith [r0.ge,r0.le]
  have Z {a b G : ℝ} (g : 0 < G) (h : a ≤ G*b) (p : 0 ≤ a) : a ≤ (G+8)*b := by linarith [nonneg_of_mul_nonneg_right (p.trans h) g]
  refine ⟨by linarith [r0.le],Z (by linarith) ?_ (by
    --> ⊢ 0 ≤ ‖Λ (H0 f) + Λ (Ve f)‖ ^ 2 - 2 * (E * (⟪Λ f, Λ (H0 f)⟫ + ⟪Λ f, Λ (Ve f)⟫)) + E * (E * ‖Λ f‖ ^ 2)
    have := real_inner_self_nonneg (x := E•Λ f-(Λ (H0 f)+Λ (Ve f)))
    --> this : 0 ≤ ⟪E • Λ f - (Λ (H0 f) + Λ (Ve f)), E • Λ f - (Λ (H0 f) + Λ (Ve f))⟫
    rw [real_inner_sub_sub_self,real_inner_self_eq_norm_sq (_+_)] at this
    --> this : 0 ≤ ⟪E • Λ f, E • Λ f⟫ - 2 * ⟪E • Λ f, Λ (H0 f) + Λ (Ve f)⟫ + ‖Λ (H0 f) + Λ (Ve f)‖ ^ 2
    simp only [real_inner_smul_left,real_inner_smul_right,inner_add_right] at this; rw [real_inner_self_eq_norm_sq] at this; /-> this : 0 ≤ E * (E * ‖Λ f‖ ^ 2) - 2 * (E * ⟪Λ f, Λ (H0 f)⟫ + E * ⟪Λ f, Λ (Ve f)⟫) + ‖Λ (H0 f) + Λ (Ve f)‖ ^ 2 -/ linarith)⟩
  --> ⊢ … ≤ (-464 - E) * …
  linarith [mul_le_mul_of_nonneg_left h (show 0 ≤ 464-E by linarith),mul_le_mul_of_nonneg_left r0.le (show 0 ≤ -E by linarith),mul_le_mul_of_nonneg_left c.le e,r1.le]
end
section

open Numerics
lemma budget {V : Type} [NormedAddCommGroup V] [InnerProductSpace ℝ V] {F Fb KF KFb Kb wF U Um Ub Bx Bb Y Yb Ge Gz Gv Gm KU Ut Bt W La wX KW KUt : V}
    (eF : ‖F-Fb‖ ≤ zeF) (FF : ‖Fb‖ = zFF) (eK : ‖KF-Kb‖ ≤ zeK) (eL : ‖Kb-KFb‖ ≤ zeL) (nK : ‖Kb‖ ≤ ∑ m∈range 4, zPN m 3 4) (hY : Yb = Kb+wF) (nY : ‖Yb‖ ≤ zGN 7 3 3) (eY : ‖Yb-Y‖ ≤ zGD 7 3 3 5 5) (E1 : ⟪Fb,Yb⟫ = zE1) (FU : ⟪Fb,Ub⟫ = zFU)
    (eU : ‖U-Ub‖ ≤ zeU) (eB : ‖Bx-Bb‖ ≤ zeB) (ne : ‖Ge‖ ≤ zne) (nz : ‖Gz‖ ≤ zGN 4 5 5) (hU : KU = Gz+Bx) (he : Ge = Gz+Y) (hv : Gv = Ge+Y)
    (eM : ‖U-Um‖ ≤ zGD 2 5 5 2 2) (eV : ‖Gv-Gm‖ ≤ zGD 6 5 5 2 2) (nM : ‖Gm‖ ≤ zGN 6 2 2) (E2 : Ap ⟪Um,Gm⟫ zE2 zx2)
    (uu : ⟪Ub,Ub⟫ ≤ zuu) (bb : ⟪Bb,Bb⟫ ≤ zbb) (ub : Ap ⟪Ub,Bb⟫ (zgg 0 1+zgg 0 2+zgg 0 3) (zgr 0 1+zgr 0 2+zgr 0 3))
    (x : ℕ → V) (ov : ∀ t, Ap ⟪Ub,x t⟫ (zov 0 t) (zoe4 t) ∧ Ap ⟪Bb,x t⟫ (zov 1 t+zov 2 t+zov 3 t) (3*zoe4 t)) (x0 : x 0 = Ut) (x1 : x 1 = Bt) (x2 : x 2 = W) (x3 : x 3 = La)
    (n4 : ∀ l < 12, Ap (‖zbe l 0•Ut+zbe l 1•Bt+zbe l 2•W+zbe l 3•La+zbe l 4•wX+zbe l 5•KW+zbe l 6•KUt‖^2) (zt4 l) ze4)
    (s1 : ⟪F,KU⟫ = ⟪U,KF⟫) (s2 : ⟪F,KW⟫ = ⟪W,KF⟫) (s3 : ⟪U,KW⟫ = ⟪W,KU⟫) (s4 : ⟪Fb,wX⟫ = ⟪Ut+W,wF⟫) (s5 : ⟪U-Ut,KF-KFb⟫ = ⟪F-Fb,KU-KUt⟫) :
    ‖F+U+W-(Fb+(Ut+W))‖ ≤ zde ∧ ⟪F+U+W-(Fb+(Ut+W)),KF+KU+KW-(KFb+(KUt+KW))⟫ ≤ zKd ∧ ‖KF+KU+KW+(wF+wX)‖ ≤ zer+zne+zdB+zr4 ∧ (zn0 ≤ ‖F+U+W‖ ∧ ‖F+U+W‖ ≤ zn1) ∧
    Ap (⟪F+U+W,KF+KU+KW⟫+2*⟪F+U+W,wF+wX⟫-⟪Fb+(Ut+W),wF+wX⟫) zbeta zerr := by
  have a0 := n4 0 (by simp); have a1 := n4 1 (by simp); have a2 := n4 2 (by simp); have a3 := n4 3 (by simp); have a4 := n4 4 (by simp); have a5 := n4 5 (by simp)
  --> a0 : Ap (‖zbe 0 0 • Ut + zbe 0 1 • Bt + zbe 0 2 • W + zbe 0 3 • La + zbe 0 4 • wX + zbe 0 5 • KW + zbe 0 6 • KUt‖ ^ 2) (zt4 0) ze4
  --> a1 : Ap (‖zbe 1 0 • Ut + zbe 1 1 • Bt + zbe 1 2 • W + zbe 1 3 • La + zbe 1 4 • wX + zbe 1 5 • KW + zbe 1 6 • KUt‖ ^ 2) (zt4 1) ze4
  --> a2 : Ap (‖zbe 2 0 • Ut + zbe 2 1 • Bt + zbe 2 2 • W + zbe 2 3 • La + zbe 2 4 • wX + zbe 2 5 • KW + zbe 2 6 • KUt‖ ^ 2) (zt4 2) ze4
  --> a3 : Ap (‖zbe 3 0 • Ut + zbe 3 1 • Bt + zbe 3 2 • W + zbe 3 3 • La + zbe 3 4 • wX + zbe 3 5 • KW + zbe 3 6 • KUt‖ ^ 2) (zt4 3) ze4
  --> a4 : Ap (‖zbe 4 0 • Ut + zbe 4 1 • Bt + zbe 4 2 • W + zbe 4 3 • La + zbe 4 4 • wX + zbe 4 5 • KW + zbe 4 6 • KUt‖ ^ 2) (zt4 4) ze4
  --> a5 : Ap (‖zbe 5 0 • Ut + zbe 5 1 • Bt + zbe 5 2 • W + zbe 5 3 • La + zbe 5 4 • wX + zbe 5 5 • KW + zbe 5 6 • KUt‖ ^ 2) (zt4 5) ze4
  have a6 := n4 6 (by simp); have a7 := n4 7 (by simp); have a8 := n4 8 (by simp); have a9 := n4 9 (by simp); have aa := n4 10 (by simp); have ab := n4 11 (by simp)
  --> a6 : Ap (‖zbe 6 0 • Ut + zbe 6 1 • Bt + zbe 6 2 • W + zbe 6 3 • La + zbe 6 4 • wX + zbe 6 5 • KW + zbe 6 6 • KUt‖ ^ 2) (zt4 6) ze4
  --> a7 : Ap (‖zbe 7 0 • Ut + zbe 7 1 • Bt + zbe 7 2 • W + zbe 7 3 • La + zbe 7 4 • wX + zbe 7 5 • KW + zbe 7 6 • KUt‖ ^ 2) (zt4 7) ze4
  --> a8 : Ap (‖zbe 8 0 • Ut + zbe 8 1 • Bt + zbe 8 2 • W + zbe 8 3 • La + zbe 8 4 • wX + zbe 8 5 • KW + zbe 8 6 • KUt‖ ^ 2) (zt4 8) ze4
  --> a9 : Ap (‖zbe 9 0 • Ut + zbe 9 1 • Bt + zbe 9 2 • W + zbe 9 3 • La + zbe 9 4 • wX + zbe 9 5 • KW + zbe 9 6 • KUt‖ ^ 2) (zt4 9) ze4
  --> aa : Ap (‖zbe 10 0 • Ut + zbe 10 1 • Bt + zbe 10 2 • W + zbe 10 3 • La + zbe 10 4 • wX + zbe 10 5 • KW + zbe 10 6 • KUt‖ ^ 2) (zt4 10) ze4
  --> ab : Ap (‖zbe 11 0 • Ut + zbe 11 1 • Bt + zbe 11 2 • W + zbe 11 3 • La + zbe 11 4 • wX + zbe 11 5 • KW + zbe 11 6 • KUt‖ ^ 2) (zt4 11) ze4
  simp [zbe] at a0 a1 a2 a3 a4 a5 a6 a7 a8 a9 aa ab
  --> a0 : Ap (‖Bt + wX + KW‖ ^ 2) (zt4 0) ze4;  a1 : Ap (‖-La + wX‖ ^ 2) (zt4 1) ze4
  --> a2 : Ap (‖KUt‖ ^ 2) (zt4 2) ze4;  a3 : Ap (‖Ut‖ ^ 2) (zt4 3) ze4;  a4 : Ap (‖Bt‖ ^ 2) (zt4 4) ze4
  --> a5 : Ap (‖W‖ ^ 2) (zt4 5) ze4;  a6 : Ap (‖La‖ ^ 2) (zt4 6) ze4
  --> a7 : Ap (‖Ut + W + wX‖ ^ 2) (zt4 7) ze4;  a8 : Ap (‖Ut + W + -wX‖ ^ 2) (zt4 8) ze4
  --> a9 : Ap (‖W + KW‖ ^ 2) (zt4 9) ze4;  aa : Ap (‖W + -KW‖ ^ 2) (zt4 10) ze4
  --> ab : Ap (‖Ut + La‖ ^ 2) (zt4 11) ze4
  have N {v : V} {l} (h : Ap (‖v‖^2) (zt4 l) ze4) : ‖v‖ ≤ zn4 l := nle h.le
  have C {u v : V} {e} (h : ‖v‖ ≤ e) (k : u = v) : ‖u‖ ≤ e := k ▸ h
  have A {u v : V} {e f} (h : ‖u‖ ≤ e) (k : ‖v‖ ≤ f) := norm_add_le_of_le h k
  --> A : ∀ {u v : V} {e f : ℝ}, ‖u‖ ≤ e → ‖v‖ ≤ f → ‖u + v‖ ≤ e + f
  have o0 := (ov 0).1; have o1 := (ov 1).2; have o2 := (ov 2).2; obtain ⟨o3,o4⟩ := ov 3
  --> o0 : Ap ⟪Ub, x 0⟫ (zov 0 0) (zoe4 0);  o1 : Ap ⟪Bb, x 1⟫ (zov 1 1 + zov 2 1 + zov 3 1) (3 * zoe4 1)
  --> o2 : Ap ⟪Bb, x 2⟫ (zov 1 2 + zov 2 2 + zov 3 2) (3 * zoe4 2);  o3 : Ap ⟪Ub, x 3⟫ (zov 0 3) (zoe4 3)
  --> o4 : Ap ⟪Bb, x 3⟫ (zov 1 3 + zov 2 3 + zov 3 3) (3 * zoe4 3)
  simp only [x0,x1,x2,x3] at o0 o1 o2 o3 o4
  --> o0 : Ap ⟪Ub, Ut⟫ (zov 0 0) (zoe4 0);  o1 : Ap ⟪Bb, Bt⟫ (zov 1 1 + zov 2 1 + zov 3 1) (3 * zoe4 1)
  --> o2 : Ap ⟪Bb, W⟫ (zov 1 2 + zov 2 2 + zov 3 2) (3 * zoe4 2);  o3 : Ap ⟪Ub, La⟫ (zov 0 3) (zoe4 3)
  --> o4 : Ap ⟪Bb, La⟫ (zov 1 3 + zov 2 3 + zov 3 3) (3 * zoe4 3)
  rw [real_inner_self_eq_norm_sq] at uu bb
  --> uu : ‖Ub‖ ^ 2 ≤ zuu;  bb : ‖Bb‖ ^ 2 ≤ zbb
  have nu : ‖U‖ ≤ znu := nadd (nle uu) eU
  have dU : ‖U-Ut‖ ≤ zdU := ntri eU (nle (by rw [norm_sub_sq_real]; /-> ⊢ ‖Ub‖ ^ 2 - 2 * ⟪Ub, Ut⟫ + ‖Ut‖ ^ 2 ≤ zuu - 2 * (zov 0 0 - zoe4 0) + (zt4 3 + ze4) -/ linarith only [uu,o0.ge,a3.le]))
  have dB : ‖Bx-Bt‖ ≤ zdB := ntri eB (nle (by rw [norm_sub_sq_real]; /-> ⊢ ‖Bb‖ ^ 2 - 2 * ⟪Bb, Bt⟫ + ‖Bt‖ ^ 2 ≤ zbb - 2 * (zov 1 1 + zov 2 1 + zov 3 1 - 3 * zoe4 1) + (zt4 4 + ze4) -/ linarith only [bb,o1.ge,a4.le]))
  have BL : ‖Bb+(2:ℝ)•La‖ ≤ zBL := nle (by rw [norm_add_sq_real,real_inner_smul_right,norm_smul,Real.norm_two]; /-> ⊢ ‖Bb‖ ^ 2 + 2 * (2 * ⟪Bb, La⟫) + (2 * ‖La‖) ^ 2 ≤ zbb + 4 * (zov 1 3 + zov 2 3 + zov 3 3 + 3 * zoe4 3) + 4 * (zt4 6 + ze4) -/ linarith only [bb,o4.le,a6.le])
  have nn : zn0 ≤ ‖F+U+W‖ ∧ ‖F+U+W‖ ≤ zn1 := by
    have p : Ap ‖F+U+W‖ ‖Fb+Ub‖ (zeF+zeU+zn4 5) := (abs_norm_sub_norm_le _ _).trans (C (A (A eF eU) (N a5)) (by abel))
    have q := norm_add_sq_real Fb Ub
    --> q : ‖Fb + Ub‖ ^ 2 = ‖Fb‖ ^ 2 + 2 * ⟪Fb, Ub⟫ + ‖Ub‖ ^ 2
    rw [FF,FU] at q
    --> q : ‖Fb + Ub‖ ^ 2 = zFF ^ 2 + 2 * zFU + ‖Ub‖ ^ 2
    have r : ‖Fb+Ub‖ ≤ √(zFF^2+2*zFU+zuu) := nle (by linarith only [q,uu])
    have s : √(zFF^2+2*zFU) ≤ ‖Fb+Ub‖ := Real.sqrt_le_iff.2 ⟨norm_nonneg _,by linarith only [q,sq_nonneg ‖Ub‖]⟩
    rw [zn0,zn1]; /-> ⊢ √(zFF ^ 2 + 2 * zFU) - (zeF + zeU + zn4 5) ≤ ‖F + U + W‖ ∧ ‖F + U + W‖ ≤ √(zFF ^ 2 + 2 * zFU + zuu) + (zeF + zeU + zn4 5) -/ exact ⟨by linarith only [p.ge,s],by linarith only [p.le,r]⟩
  have er : ‖_‖ ≤ zer := A eK eY
  --> er : ‖KF - Kb + (Yb - Y)‖ ≤ zer
  have ku : ‖KU-KUt‖ ≤ zKu := C (norm_sub_le_of_le (A (A nz (nle bb)) eB) (N a2)) (by rw [hU]; /-> ⊢ Gz + Bx - KUt = Gz + Bb + (Bx - Bb) - KUt -/ abel)
  refine ⟨C (A eF dU) (by abel),by
    --> ⊢ ⟪F + U + W - (Fb + (Ut + W)), KF + KU + KW - (KFb + (KUt + KW))⟫ ≤ zKd
    rw [show F+U+W-(Fb+(Ut+W)) = (F-Fb)+(U-Ut) by abel,show KF+KU+KW-(KFb+(KUt+KW)) = (KF-KFb)+(KU-KUt) by abel,inner_add_left,inner_add_right,inner_add_right,zKd]
    --> ⊢ ⟪F - Fb, KF - KFb⟫ + ⟪F - Fb, KU - KUt⟫ + (⟪U - Ut, KF - KFb⟫ + ⟪U - Ut, KU - KUt⟫) ≤ zdU * zKu + zeF * (2 * zKu + (zeK + zeL))
    linarith only [s5,(cs dU ku).le,(cs eF ku).le,(cs eF (ntri eK eL)).le],C (A (A (A er ne) dB) (N a0)) (by rw [hU,he,hY]; abel),nn,?_⟩
  --> ⊢ Ap (⟪F + U + W, KF + KU + KW⟫ + 2 * ⟪F + U + W, wF + wX⟫ - ⟪Fb + (Ut + W), wF + wX⟫) zbeta zerr
  rw [norm_add_sq_real] at a7 a8 a9 aa ab
  --> a7 : Ap (‖Ut + W‖ ^ 2 + 2 * ⟪Ut + W, wX⟫ + ‖wX‖ ^ 2) (zt4 7) ze4
  --> a8 : Ap (‖Ut + W‖ ^ 2 + 2 * ⟪Ut + W, -wX⟫ + ‖-wX‖ ^ 2) (zt4 8) ze4
  --> a9 : Ap (‖W‖ ^ 2 + 2 * ⟪W, KW⟫ + ‖KW‖ ^ 2) (zt4 9) ze4
  --> aa : Ap (‖W‖ ^ 2 + 2 * ⟪W, -KW⟫ + ‖-KW‖ ^ 2) (zt4 10) ze4
  --> ab : Ap (‖Ut‖ ^ 2 + 2 * ⟪Ut, La⟫ + ‖La‖ ^ 2) (zt4 11) ze4
  refine ((((((((((((((((Ap.of E1).add E2).add ub).add (o3.cmul 2)).add (o2.cmul 2)).add ((((a7.sub a8).add a9).sub aa).cmul (1/4))).sub ((ab.sub a3).sub a6)).add (cs eF nY)).add (cs (nadd FF.le eF) eK)).add (cs eF (norm_sub_le_of_le nY nK))).add ((cs eF (A (N a1) (N a6))).cmul 2)).add ((cs (A nu (N a5)) er).cmul 2)).add ((cs eM nM).add (cs nu eV))).add ((cs eU BL).add (cs nu eB))).add ((cs (N a5) (A ne eB)).cmul 2)).add ((cs dU (N a1)).cmul 2)).cg ?_ (by rw [zbeta]; ring) (by rw [zerr,zx1,zx3,zx4,zx5,zx6,abs_two,abs_of_pos (by norm_num : (0:ℝ) < 1/4)]; ring)
  simp only [hv,he,hU,hY,inner_add_left,inner_add_right,inner_sub_left,inner_sub_right,inner_neg_right,real_inner_smul_right,norm_neg,real_inner_comm W Bb] at s1 s3 s4 ⊢
  --> s1 : ⟪F, Gz⟫ + ⟪F, Bx⟫ = ⟪U, KF⟫;  s3 : ⟪U, KW⟫ = ⟪W, Gz⟫ + ⟪W, Bx⟫
  --> s4 : ⟪Fb, wX⟫ = ⟪Ut, wF⟫ + ⟪W, wF⟫  ⊢ (long)
  linear_combination s1+s2+s3+s4
lemma gg_ok (H : Fx) (g h) : Ap ⟪Λ (GS (zis g 1) (zis g 2) (zis g 3)),Λ (GS (zis h 1) (zis h 2) (zis h 3))⟫ (zgg g h) (zgr g h) := by
  have k (a b) : zis a b < 2 := by unfold zis; /-> ⊢ (if a = b then 1 else 0) < 2 -/ grind
  have := Ga_ok H (.inl ⟨k g 1,k h 1,k g 2,k h 2,k g 3,k h 3⟩)
  --> this : Ap ⟪Λ (GS (zis g 1) (zis g 2) (zis g 3)), Λ (GS (zrr (zis h 1)) (zis h 2) (zis h 3))⟫ (zGa (zis g 1) (zis g 2) (zis g 3) (zis h 1) (zis h 2) (zis h 3)) (zGe (zis g 1) (zis g 2) (zis g 3) (zis h 1) (zis h 2) (zis h 3))
  rw [zrr,if_pos (k h 1)] at this; /-> this : Ap ⟪…, Λ (GS (zis h 1) (zis h 2) (zis h 3))⟫ … … -/ rwa [zgg,zgr]
lemma trial (H : Fx) : ∃ f g : X 4 → ℝ, Nice f ∧ Nice g ∧ Par pP f ∧ Par pP g ∧ ‖Λ f-Λ g‖ ≤ zde ∧ ⟪Λ f-Λ g,Λ (Kk zSE f)-Λ (Kk zSE g)⟫ ≤ zKd ∧ ‖Λ (Kk zSE f)+Λ (Ww g)‖ ≤ zer+zne+zdB+zr4 ∧ (zn0 ≤ ‖Λ f‖ ∧ ‖Λ f‖ ≤ zn1) ∧ Ap (⟪Λ f,Λ (Kk zSE f)⟫+2*⟪Λ f,Λ (Ww g)⟫-⟪Λ g,Λ (Ww g)⟫) zbeta zerr := by
  have F := nFo H 5; have B := nFo H 3; have U := nGS H; have W := nGX H 2; have T := nGX H 0; have k := opK (n := 4) zSE
  --> F : Nice (Fo 4 5 5);  B : Nice (Fo 4 3 3);  U : Nice (GS 2 5 5);  W : Nice (GX 2);  T : Nice (GX 0)
  --> k : Op (Kk zSE)
  refine ⟨_,_,(F.add U).add W,B.add (T.add W),((pFo 5).add pGS).add (pGX 2),(pFo 3).add ((pGX 0).add (pGX 2)),?_⟩
  rw [k.Λa (F.add U) W,k.Λa F U,k.Λa B (T.add W),k.Λa T W,opW.Λa B (T.add W),opW.Λa T W,op1.Λa (F.add U) W,op1.Λa F U,op1.Λa B (T.add W),op1.Λa T W]
  have d (o p q r) (h : o<8∧p<8∧q<8∧r<8) : ‖Λ (GS 2 o p)-Λ (GS 0 q r)‖ ≤ zGD 2 o p q r+zGN 5 q r := ntri (GD_ok H 2 o p q r (by omega)) (by rw [GS_lin H (l := 2) (a := 5) (b := 0) (by zal),add_sub_cancel_right]; /-> o p q r : ℕ;  h : o < 8 ∧ p < 8 ∧ q < 8 ∧ r < 8  ⊢ ‖Λ (GS 5 q r)‖ ≤ zGN 5 q r -/ exact GN_ok H _ _ _ (by omega))
  have g := gg_ok H
  --> g : ∀ (g h : ℕ), Ap ⟪Λ (GS (zis g 1) (zis g 2) (zis g 3)), Λ (GS (zis h 1) (zis h 2) (zis h 3))⟫ (zgg g h) (zgr g h)
  --> ⊢ (long)
  have k0 := K_Fo H 0 (by simp); have k1 := K_Fo H 1 (by simp); simp only [Nat.reduceMul,Nat.reduceSub,Nat.reduceAdd] at k0 k1
  --> k0 : Λ (Kk zSE (Fo 4 5 5)) = ∑ x ∈ range 4, Λ (Fo x 5 6)
  --> k1 : Λ (Kk zSE (Fo 4 3 3)) = ∑ x ∈ range 4, Λ (Fo x 3 7)  ⊢ (long)
  have n := nrm4 H; simp only [OL4 H] at n
  --> n : ∀ l < 12, Ap (‖zbe l 0 • Λ (GX 0) + zbe l 1 • Λ (GX 1) + zbe l 2 • Λ (GX 2) + zbe l 3 • Λ (GX 3) + zbe l 4 • (Λ (Ww (GX 0)) + Λ (Ww (GX 2))) + zbe l 5 • Λ (Kk zSE (GX 2)) + zbe l 6 • Λ (Kk zSE (GX 0))‖ ^ 2) (zt4 l) ze4
  --> ⊢ (long)
  refine budget (PD_ok H 4 5 5 3 3) (FF_ok H) ?_ ?_ (norm_sum_le_of_le _ fun m _ => PN_ok H m) (Y_eq H) (GN_ok H 7 3 3) (GD_ok H 7 3 3 5 5) (E1_ok H) (FU_ok H) (d 5 5 0 0 (by simp)) ?_ (GN_ok H 3 5 5) (GN_ok H 4 5 5) (K_GS H) (GS_lin H (by zal) 5 5) (GS_lin H (by zal) 5 5) (GD_ok H 2 5 5 2 2) (GD_ok H 6 5 5 2 2) (GN_ok H 6 2 2) (by rw [zE2,zx2]; exact Ga_ok H (r := 2) (by simp)) (by simpa [zis,zuu] using (g 0 0).le) ?_ ?_ (fun t => Λ (GX t)) (ov_ok H) rfl rfl rfl rfl n (k.Λs F U) (k.Λs F W) (k.Λs U W) (by rw [inner_add_left,inner_add_right,opW.Λs B T,opW.Λs B W]) (by rw [← k.Λb F B,← k.Λb U T,← op1.Λb F B,← op1.Λb U T]; /-> ⊢ ⟪Λ fun x => GS 2 5 5 x - GX 0 x, Λ (Kk zSE fun x => Fo 4 5 5 x - Fo 4 3 3 x)⟫ = ⟪Λ fun x => Fo 4 5 5 x - Fo 4 3 3 x, Λ (Kk zSE fun x => GS 2 5 5 x - GX 0 x)⟫ -/ exact k.Λs (U.sub T) (F.sub B))
  --> ⊢ ‖Λ (Kk zSE (Fo 4 5 5)) - ∑ b ∈ range 4, Λ (Fo b 3 4)‖ ≤ zeK
  · rw [k0,← sum_sub_distrib,zeK]; /-> ⊢ ‖∑ x ∈ range 4, (Λ (Fo x 5 6) - Λ (Fo x 3 4))‖ ≤ ∑ m ∈ range 4, zPD m 5 6 3 4 -/ exact norm_sum_le_of_le _ fun m _ => PD_ok H m 5 6 3 4
  --> ⊢ ‖∑ b ∈ range 4, Λ (Fo b 3 4) - Λ (Kk zSE (Fo 4 3 3))‖ ≤ zeL
  · rw [k1,← sum_sub_distrib,zeL]; /-> ⊢ ‖∑ x ∈ range 4, (Λ (Fo x 3 4) - Λ (Fo x 3 7))‖ ≤ ∑ m ∈ range 4, zPD m 3 4 3 7 -/ exact norm_sum_le_of_le _ fun m _ => PD_ok H m 3 4 3 7
  --> ⊢ ‖Λ (GS 1 5 5) + Λ (GS 2 6 5) + Λ (GS 2 5 6) - (Λ (GS 1 0 0) + Λ (GS 0 1 0) + Λ (GS 0 0 1))‖ ≤ zeB
  · rw [add_sub_add_comm,add_sub_add_comm,zeB]; /-> ⊢ ‖Λ (GS 1 5 5) - Λ (GS 1 0 0) + (Λ (GS 2 6 5) - Λ (GS 0 1 0)) + (Λ (GS 2 5 6) - Λ (GS 0 0 1))‖ ≤ zGD 1 5 5 0 0 + (zGD 2 6 5 1 0 + zGN 5 1 0) + (zGD 2 5 6 0 1 + zGN 5 0 1) -/ exact norm_add_le_of_le (norm_add_le_of_le (GD_ok H 1 5 5 0 0) (d 6 5 1 0 (by simp))) (d 5 6 0 1 (by simp))
  --> ⊢ ⟪Λ (GS 1 0 0) + Λ (GS 0 1 0) + Λ (GS 0 0 1), Λ (GS 1 0 0) + Λ (GS 0 1 0) + Λ (GS 0 0 1)⟫ ≤ zbb
  · rw [zbb]; refine le_trans ?_ (sum_le_sum fun a _ => sum_le_sum fun b _ => (g (a+1) (b+1)).le)
    --> ⊢ … ≤ ∑ i ∈ range 3, ∑ i_1 ∈ range 3, ⟪Λ (GS (zis (i + 1) 1) (zis (i + 1) 2) (zis (i + 1) 3)), Λ (GS (zis (i_1 + 1) 1) (zis (i_1 + 1) 2) (zis (i_1 + 1) 3))⟫
    simp only [← inner_sum,← sum_inner]; /-> ⊢ … ≤ ⟪∑ i ∈ range 3, …, ∑ i ∈ range 3, Λ (GS (zis (i + 1) 1) (zis (i + 1) 2) (zis (i + 1) 3))⟫ -/ simp [sum_range_succ,zis]
  --> ⊢ Ap ⟪Λ (GS 0 0 0), Λ (GS 1 0 0) + Λ (GS 0 1 0) + Λ (GS 0 0 1)⟫ (zgg 0 1 + zgg 0 2 + zgg 0 3) (zgr 0 1 + zgr 0 2 + zgr 0 3)
  · simpa [zis,inner_add_right] using ((g 0 1).add (g 0 2)).add (g 0 3)
theorem fin (h : Facts) : Claim zLB ∧ ¬Claim zUB := by
  obtain ⟨h1,h2,h3,h4,h5,h6,h7,h8,h9,ha,⟨c0,se,n0,ub⟩,⟨q1,q2,q3,lu⟩,lo,up,_⟩ := h
  --> h1 : ∀ g < 11, ∀ i < zgn g, 0 < zge g i
  --> h2 : ∀ t < 2, ∀ a < 3, ∀ i < zon (5 - 2 * t) a + zon 4 a, zrow1 (5 - 2 * t) a i ≤ ztol / 1000
  --> h3 : ∀ P < 4, ∀ j < znT P, 0 < zat P j 0 + zat P j 2 ∧ 0 < zat P j 0 * zat P j 1 + (zat P j 0 + zat P j 1) * zat P j 2
  --> h4 : ∀ P < 4, znT P = znC P * 8;  h5 : ∀ P < 4, ∀ i < znT P, zrow2 P i ≤ ztol
  --> h6 : ∀ f < 2, ∀ j < zN f, psd 4 fun a b => zA f j a b - if a = b then 1e-3 else 0
  --> h7 : ∀ i < zN 0, zrow4 i ≤ ztol;  h8 : ∀ i < zN 1, zrow5 i ≤ ztol * 1000000
  --> h9 : ∀ j < zN 0, ∀ P < 4, zst j P ≤ ztol / 100000;  ha : ∀ f < 3, ∀ i < zm f, 0 < zfe f i
  --> c0 : 0 ≤ zc;  se : zSE ≤ 0;  n0 : 0 < zn0;  ub : zUB < -464;  q1 : zh5 + 464 * zt5 0 + 466 * ze5 < 0
  --> q2 : zt5 1 + (464 - zLB) * zh5 - 464 * zLB * zt5 0 + 230000 * ze5 < 0;  q3 : -480 < zLB
  --> lu : zLB ≤ zUB
  --> lo : (zrho + |zLB - zE0| * zn1) ^ 2 ≤ (-464 - zLB + 8) * (zbeta - zerr - (zc + 300) * zde ^ 2 - max ((zLB - zE0) * zn0 ^ 2) ((zLB - zE0) * zn1 ^ 2))
  --> up : zbeta + zerr + zVd < min ((zUB - zE0) * zn0 ^ 2) ((zUB - zE0) * zn1 ^ 2);  right✝ : True
  have H : Fx := ⟨h1,h2,h3,h4,h5,h6,h7,h8,h9,ha⟩
  obtain ⟨f,g,F,G,pf,pg,d,kd,r,n,b⟩ := trial H
  --> f g : X 4 → ℝ;  F : Nice f;  G : Nice g;  pf : Par pP f;  pg : Par pP g;  d : ‖Λ f - Λ g‖ ≤ zde
  --> kd : ⟪Λ f - Λ g, Λ (Kk zSE f) - Λ (Kk zSE g)⟫ ≤ zKd
  --> r : ‖Λ (Kk zSE f) + Λ (Ww g)‖ ≤ zer + zne + zdB + zr4;  n : zn0 ≤ ‖Λ f‖ ∧ ‖Λ f‖ ≤ zn1
  --> b : Ap (⟪Λ f, Λ (Kk zSE f)⟫ + 2 * ⟪Λ f, Λ (Ww g)⟫ - ⟪Λ g, Λ (Ww g)⟫) zbeta zerr
  have lb := lu.trans_lt ub
  --> lb : zLB < -464
  have K (E) : Λ (Kk E f) = Λ (Kk zSE f)-(zc+(E-zE0))•Λ f := by rw [ΛK F,ΛK F,zE0]; /-> ⊢ Λ (H0 f) - E • Λ f = Λ (H0 f) - zSE • Λ f - (zc + (E - (zSE + zc))) • Λ f -/ module
  have V : Λ (Ve g) = Λ (Ww g)+zc•Λ g := by rw [ΛW G]; /-> ⊢ Λ (Ve g) = Λ (Ve g) - zc • Λ g + zc • Λ g -/ abel
  have Q (E) : ⟪Λ f,Λ (Kk E f)⟫+2*⟪Λ f,Λ (Ve g)⟫-⟪Λ g,Λ (Ve g)⟫ = ⟪Λ f,Λ (Kk zSE f)⟫+2*⟪Λ f,Λ (Ww g)⟫-⟪Λ g,Λ (Ww g)⟫-zc*‖Λ f-Λ g‖^2-(E-zE0)*‖Λ f‖^2 := by
    rw [K E,V,norm_sub_sq_real]; simp only [inner_add_right,inner_sub_right,real_inner_smul_right,real_inner_self_eq_norm_sq]; /-> ⊢ ⟪Λ f, Λ (Kk zSE f)⟫ - (zc + (E - zE0)) * ‖Λ f‖ ^ 2 + 2 * (⟪Λ f, Λ (Ww g)⟫ + zc * ⟪Λ f, Λ g⟫) - (⟪Λ g, Λ (Ww g)⟫ + zc * ‖Λ g‖ ^ 2) = … - zc * (‖Λ f‖ ^ 2 - 2 * ⟪Λ f, Λ g⟫ + ‖Λ g‖ ^ 2) - (E - zE0) * ‖Λ f‖ ^ 2 -/ ring
  have d2 := pow_le_pow_left₀ (norm_nonneg _) d 2
  --> d2 : ‖Λ f - Λ g‖ ^ 2 ≤ zde ^ 2
  have nl : zn0^2 ≤ ‖Λ f‖^2 := pow_le_pow_left₀ n0.le n.1 2
  have n1 : ‖Λ f‖ ≤ zn1 := n.2
  have nu := pow_le_pow_left₀ (norm_nonneg _) n1 2
  --> nu : ‖Λ f‖ ^ 2 ≤ zn1 ^ 2
  have M (t : ℝ) : min (t*zn0^2) (t*zn1^2) ≤ t*‖Λ f‖^2 ∧ t*‖Λ f‖^2 ≤ max (t*zn0^2) (t*zn1^2) := by
    rcases le_total 0 t with p|p
    --> p : 0 ≤ t
    · exact ⟨min_le_of_left_le (mul_le_mul_of_nonneg_left nl p),le_max_of_le_right (mul_le_mul_of_nonneg_left nu p)⟩
    --> p : t ≤ 0
    exact ⟨min_le_of_right_le (mul_le_mul_of_nonpos_left nu p),le_max_of_le_left (mul_le_mul_of_nonpos_left nl p)⟩
  have U : ⟪Λ f,Λ (Kk zUB f)⟫+⟪Λ f,Λ (Ve f)⟫ < 0 := by
    have y := Λhardy (F.sub G) se
    --> y : ⟪Λ fun x => f x - g x, Λ (Ve fun x => f x - g x)⟫ ≤ (⟪Λ fun x => f x - g x, Λ (Kk zSE fun x => f x - g x)⟫ + 11520 * ‖Λ fun x => f x - g x‖ ^ 2) / 675 + 562.5 * ‖Λ fun x => f x - g x‖ ^ 2
    rw [opE.Λb F G,(opK _).Λb F G,op1.Λb F G,inner_sub_left,inner_sub_right,inner_sub_right,opE.Λs G F] at y
    --> y : ⟪Λ f, Λ (Ve f)⟫ - ⟪Λ f, Λ (Ve g)⟫ - (⟪Λ f, Λ (Ve g)⟫ - ⟪Λ g, Λ (Ve g)⟫) ≤ (⟪Λ f - Λ g, Λ (Kk zSE f) - Λ (Kk zSE g)⟫ + 11520 * ‖Λ f - Λ g‖ ^ 2) / 675 + 562.5 * ‖Λ f - Λ g‖ ^ 2
    rw [zVd] at up
    --> up : zbeta + zerr + ((zKd + 11520 * zde ^ 2) / 675 + 562.5 * zde ^ 2) < …
    linarith only [y,up,kd,d2,Q zUB,b.le,(M (zUB-zE0)).1,mul_nonneg c0 (sq_nonneg ‖Λ f-Λ g‖)]
  refine both lb (goodΛ F G pf pg ⟨?_,?_⟩) (good5 H q1 q2 q3 lb) ⟨Aa f,F.aa,as_aa f,by rwa [(opK _).aa F,opE.aa F,op1.aa F]⟩
  --> ⊢ ⟪Λ f, Λ (Kk zLB f)⟫ < (-464 - zLB) * ⟪Λ f, Λ f⟫
  · rw [ΛK F,inner_sub_right,real_inner_smul_right] at U ⊢
    --> U : ⟪Λ f, Λ (H0 f)⟫ - zUB * ⟪Λ f, Λ f⟫ + ⟪Λ f, Λ (Ve f)⟫ < 0
    --> ⊢ ⟪Λ f, Λ (H0 f)⟫ - zLB * ⟪Λ f, Λ f⟫ < (-464 - zLB) * ⟪Λ f, Λ f⟫
    linarith only [U,ΛV F,mul_le_mul_of_nonneg_right ub.le (real_inner_self_nonneg (x := Λ f))]
  --> ⊢ ⟪Λ (Kk zLB f) + Λ (Ve g), Λ (Kk zLB f) + Λ (Ve g)⟫ ≤ (-464 - zLB + 8) * (⟪Λ f, Λ (Kk zLB f)⟫ + 2 * ⟪Λ f, Λ (Ve g)⟫ - ⟪Λ g, Λ (Ve g)⟫ - 300 * (⟪Λ f, Λ f⟫ - 2 * ⟪Λ f, Λ g⟫ + ⟪Λ g, Λ g⟫))
  rw [real_inner_self_eq_norm_sq,Q,← real_inner_sub_sub_self,real_inner_self_eq_norm_sq]
  --> ⊢ ‖Λ (Kk zLB f) + Λ (Ve g)‖ ^ 2 ≤ (-464 - zLB + 8) * (⟪Λ f, Λ (Kk zSE f)⟫ + 2 * ⟪Λ f, Λ (Ww g)⟫ - ⟪Λ g, Λ (Ww g)⟫ - zc * ‖Λ f - Λ g‖ ^ 2 - (zLB - zE0) * ‖Λ f‖ ^ 2 - 300 * ‖Λ f - Λ g‖ ^ 2)
  refine (pow_le_pow_left₀ (norm_nonneg _) ?_ 2).trans (lo.trans (mul_le_mul_of_nonneg_left (by linarith only [d2,b.ge,(M (zLB-zE0)).2,mul_le_mul_of_nonneg_left d2 c0]) (by linarith only [lb])))
  --> ⊢ ‖Λ (Kk zLB f) + Λ (Ve g)‖ ≤ zrho + |zLB - zE0| * zn1
  rw [show Λ (Kk zLB f)+Λ (Ve g) = Λ (Kk zSE f)+Λ (Ww g)-zc•(Λ f-Λ g)-(zLB-zE0)•Λ f by rw [K zLB,V]; module,zrho]
  --> ⊢ ‖Λ (Kk zSE f) + Λ (Ww g) - zc • (Λ f - Λ g) - (zLB - zE0) • Λ f‖ ≤ zer + zne + zdB + zr4 + zc * zde + |zLB - zE0| * zn1
  exact norm_sub_le_of_le (norm_sub_le_of_le r (by rw [norm_smul,Real.norm_of_nonneg c0]; exact mle le_rfl d)) (by rw [norm_smul,Real.norm_eq_abs]; /-> ⊢ |zLB - zE0| * ‖Λ f‖ ≤ |zLB - zE0| * zn1 -/ exact mle le_rfl n1)
end
end
theorem main : Facts → Claim (-479.010674069) ∧ ¬Claim (-479.010662609) :=
  fun h => by simpa only [Numerics.zLB,Numerics.zUB] using fin h
```
